# The largest charges that one electron can bind together: bounds proved in Lean

## Problem

I want a rigorous lower bound on 1/Z_c, where Z_c is the largest charge for which one electron can bind two equal nuclei into a stable molecule. The Hamiltonian is the nonrelativistic Coulomb one, with fixed point nuclei, and the energy includes their repulsion. With two nuclei of charge Z, the molecule is stable if at some distance its energy is below −Z²/2 hartree, that of a one-electron atom and a bare nucleus far apart. So I want a proof that no real charge Z ≥ 1/bound gives an energy below that, at any distance. H₂⁺ is stable, and a bound of 1/2 would show that He₂³⁺ is not. The known value, from my own solution of the separated equations, is 0.80862009332, for a critical charge of 1.236674686 and a bond of 2.183 bohr.

I'd like a proof by the Birman–Schwinger principle. Please find the tightest bound that this method can give.

## Result

The exact value is 0.808620093320088452556021324902508656380277728075523427373607826320689592850000… The proved lower and upper bounds agree to 168168 decimal places. The bounds differ by 5.0e-168169 of the upper one. The known value quoted above is only approximate. The proof may go beyond the method asked for, which alone could give a much weaker bound.

## The claim in Lean 4

```lean
import Mathlib

open MeasureTheory

abbrev Space := EuclideanSpace ℝ (Fin 3)

/-- The Coulomb energy of electrons at `x`, among nuclei given as (charge, position). -/
noncomputable def potential {N : ℕ} (nuclei : List (ℝ × Space)) (x : Fin N → Space) : ℝ :=
  ∑ i, ((∑ j ∈ Finset.Iio i, 1 / ‖x i - x j‖) - (nuclei.map fun n => n.1 / ‖x i - n.2‖).sum)

noncomputable def kinetic {N : ℕ} (ψ : (Fin N → Space) → ℝ) (x : Fin N → Space) : ℝ :=
  ∑ i, ∑ k, fderiv ℝ ψ x (Pi.single i (EuclideanSpace.single k 1)) ^ 2 / 2

/-- Every state of `N` electrons, of which the first `up` have spin up, has energy at least `E`. -/
def EnergyAtLeast (N up : ℕ) (nuclei : List (ℝ × Space)) (E : ℝ) : Prop :=
  ∀ ψ : (Fin N → Space) → ℝ, ContDiff ℝ (⊤ : ℕ∞) ψ → HasCompactSupport ψ →
    (∀ i j : Fin N, i ≠ j → (i.val < up ↔ j.val < up) → ∀ x, ψ (x ∘ Equiv.swap i j) = -ψ x) →
    E * ∫ x, ψ x ^ 2 ≤ ∫ x, (kinetic ψ x + potential nuclei x * ψ x ^ 2)

/-- The Coulomb repulsion of the nuclei, with each pair counted once. -/
noncomputable def nuclearRepulsion : List (ℝ × Space) → ℝ
  | [] => 0
  | n :: rest => (rest.map fun m => n.1 * m.1 / ‖n.2 - m.2‖).sum + nuclearRepulsion rest

/-- The electrons' energy plus the nuclei's repulsion is at least `E` in every state. -/
def TotalEnergyAtLeast (N up : ℕ) (nuclei : List (ℝ × Space)) (E : ℝ) : Prop :=
  EnergyAtLeast N up nuclei (E - nuclearRepulsion nuclei)

/-- If `1 / Z` is at most `bound`, then one electron and two nuclei of charge `Z` never have less
energy than an atom and a bare nucleus far apart. -/
def Claim (bound : ℝ) : Prop :=
  ∀ Z r : ℝ, 0 < Z → 1 / Z ≤ bound → 0 < r →
    TotalEnergyAtLeast 1 1 [(Z, !₂[0, 0, -r / 2]), (Z, !₂[0, 0, r / 2])] (-Z ^ 2 / 2)
```

## Numerical facts

These assertions were checked in ball arithmetic. The proof assumes them, as the proposition `Facts` about exact real numbers, with their definitions in the namespace `Numerics`. A body of `...` stands for an array in the certificate.

```python
# Written by solver/run.sh. See solver/README.md.
#
# A long number is a list of limbs, and stands for their exact sum. All limbs but the last are exact binary numbers that
# hold successive groups of bits. The last is whatever real number remains, so it alone is ever rounded.
bits = 16384

T = 13
A = 6
K = T * A
P = 2 * T - 1
F = 3 * K + 2
N = 223232
W = 82126
BIG = real(2) ** 7200
SMALL = 1 / BIG
TINY = 1 / real(2) ** 67108864
gap = 1 / real(2) ** 279465
eps = real(10) ** 30 * gap ** 2

def word(h: Nat, k: Nat, t: Nat) -> Nat: ...
def negative(h: Nat) -> Nat: ...
def hintexp(h: Nat) -> Nat: ...
def par(i: Nat, v: Nat) -> Nat: ...
def arg(r: Nat, v: Nat) -> Nat: ...
def row(r: Nat, s: Nat, c: Nat) -> Nat: ...
def errexp(r: Nat, s: Nat, c: Nat) -> Nat: ...
def cut(r: Nat, s: Nat) -> Nat: ...
def stages(r: Nat) -> Nat: ...
def rawexp(r: Nat, j: Nat, c: Nat) -> Nat: ...
def up(r: Nat, j: Nat, c: Nat) -> Nat: ...
def down(r: Nat, j: Nat, c: Nat) -> Nat: ...

# ---- Hints: the long numbers in the data.

one = 1
bound = 2

def pow2(e: Nat) -> Real:
    return real(2) ** e * TINY

@table(179, F + 1)
def limb(h: Nat, k: Nat) -> Real:
    return (1 - 2 * real(negative(h))) * pow2(hintexp(h) - 2400 * k) * sum(word(h, k, t) * real(2) ** (32 * t) for t in range(75))

@table(179)
def hint(h: Nat) -> Real:
    return sum(limb(h, k) for k in range(F + 1))

def coarse(h: Nat, k: Nat) -> Real:
    return sum(limb(h, 3 * k + t) for t in range(3))

def lastrow(r: Nat, c: Nat) -> Nat:
    return row(r, stages(r), c)

def err(r: Nat, s: Nat, c: Nat) -> Real:
    return 0 if errexp(r, s, c) == 0 else pow2(errexp(r, s, c))

def literal(k: Nat) -> Real:
    return (real(710761206644287286985702…(1445 characters)) if k == 0 else
            real(589527387292793283888398…(2167 characters)) if k == 1 else
            real(369492579320378457234843…(2167 characters)) if k == 2 else
            real(138974784378565452738963…(2167 characters)) if k == 3 else
            real(158464709172657418825723…(2168 characters)) if k == 4 else
            real(122071184518727902204935…(2168 characters)) if k == 5 else
            real(835731385423108033613454…(2167 characters)) if k == 6 else
            … (70 more lines like those above)
            real(492693741000993849523337…(2167 characters)) if k == 77 else
            real(531604827107857699377612…(2167 characters)))

… (the rest is unrolled code or a table)
assert hint(one) == 1
assert all(coarse(bound, k) * (real(2) ** 4800 * BIG ** k) == literal(k) for k in range(K + 1))

# ---- Monomials and polynomials in the hints, at each of the two points i.

def slot(i: Nat, v: Nat) -> Nat:
    return (one if v == 0 else
            bound if v == 1 else
            par(i, 0) if v == 2 else
            par(i, 1) if v == 3 else
            par(i, 2) if v == 4 else
            par(i, 3) if v == 5 else
            par(i, 4) if v == 6 else
            par(i, 5) if v == 7 else
            par(i, 6) if v == 8 else
            par(i, 7) if v == 9 else
            par(i, 8) if v == 10 else
            par(0, 0) if v == 11 else
            par(0, 1) if v == 12 else
            par(0, 2) if v == 13 else
            arg(4, 1) if v == 14 else
            arg(5, 0) if v == 15 else
            arg(5, 1) if v == 16 else
            arg(6, 0) if v == 17 else
            arg(6, 1) if v == 18 else
            row(5, 0, 1) if v == 19 else
            row(5, 0, 2) if v == 20 else
            row(6, 0, 1) if v == 21 else
            row(6, 0, 2) if v == 22 else
            row(i, 0, 4) if v == 23 else
            row(i, 0, 5) if v == 24 else
            lastrow(i, 12) if v == 25 else
            lastrow(i, 13))

def monomial(m: Nat) -> Nat:
    return ((0 if m % 10 == 0 else 4194304 if m % 10 == 1 else 5406720 if m % 10 == 2 else 5373952 if m % 10 == 3 else 5411840 if m % 10 == 4 else 5242880 if m % 10 == 5 else 3246144 if m % 10 == 6 else 5408832 if m % 10 == 7 else 2162688 if m % 10 == 8 else 5310464) if m // 10 == 0 else
            (3145728 if m % 10 == 0 else 5341184 if m % 10 == 1 else 25267266 if m % 10 == 2 else 25334850 if m % 10 == 3 else 24283200 if m % 10 == 4 else 25233408 if m % 10 == 5 else 7571520 if m % 10 == 6 else 8652864 if m % 10 == 7 else 3246112 if m % 10 == 8 else 2129920) if m // 10 == 1 else
            (3211264 if m % 10 == 0 else 12943360 if m % 10 == 1 else 11894784 if m % 10 == 2 else 13631488 if m % 10 == 3 else 6291456 if m % 10 == 4 else 15728640 if m % 10 == 5 else 14778368 if m % 10 == 6 else 6455296 if m % 10 == 7 else 16777216 if m % 10 == 8 else 14843904) if m // 10 == 2 else
            (17825792 if m % 10 == 0 else 18874368 if m % 10 == 1 else 21433344 if m % 10 == 2 else 21173248 if m % 10 == 3 else 20119552 if m % 10 == 4 else 7340032 if m % 10 == 5 else 20414464 if m % 10 == 6 else 21495808 if m % 10 == 7 else 19922944 if m % 10 == 8 else 20384768) if m // 10 == 3 else
            (20124672 if m % 10 == 0 else 21168128 if m % 10 == 1 else 8388608 if m % 10 == 2 else 21463040 if m % 10 == 3 else 20447232 if m % 10 == 4 else 20971520 if m % 10 == 5 else 23530496 if m % 10 == 6 else 22483968 if m % 10 == 7 else 9437184 if m % 10 == 8 else 22577152) if m // 10 == 4 else
            (23658496 if m % 10 == 0 else 22020096 if m % 10 == 1 else 22481920 if m % 10 == 2 else 23532544 if m % 10 == 3 else 10485760 if m % 10 == 4 else 23625728 if m % 10 == 5 else 22609920 if m % 10 == 6 else 23068672 if m % 10 == 7 else 26516480 if m % 10 == 8 else 27597824) if m // 10 == 5 else
            (26443776 if m % 10 == 0 else 27566080 if m % 10 == 1 else 26550272 if m % 10 == 2 else 27525120 if m % 10 == 3 else 27565056 if m % 10 == 4 else 26549248 if m % 10 == 5 else 27492352 if m % 10 == 6 else 26517504 if m % 10 == 7 else 27598848 if m % 10 == 8 else 26476544))

def pick(i: Nat, m: Nat, q: Nat) -> Nat:
    return slot(i, monomial(m) // 32 ** q % 32)

@table(2, 70, F + 1)
def m1(i: Nat, m: Nat, k: Nat) -> Real:
    return limb(pick(i, m, 0), k)

@table(2, 70, F + 1)
def m2(i: Nat, m: Nat, k: Nat) -> Real:
    h = pick(i, m, 1)
    return sum(m1(i, m, a) * limb(h, k - a) for a in range(k + 1)) if k < F else sum(
        m1(i, m, a) * sum(limb(h, F - b) for b in range(a + 1)) for a in range(F + 1))

@table(2, 70, F + 1)
def m3(i: Nat, m: Nat, k: Nat) -> Real:
    h = pick(i, m, 2)
    return sum(m2(i, m, a) * limb(h, k - a) for a in range(k + 1)) if k < F else sum(
        m2(i, m, a) * sum(limb(h, F - b) for b in range(a + 1)) for a in range(F + 1))

@table(2, 70, F + 1)
def m4(i: Nat, m: Nat, k: Nat) -> Real:
    h = pick(i, m, 3)
    return sum(m3(i, m, a) * limb(h, k - a) for a in range(k + 1)) if k < F else sum(
        m3(i, m, a) * sum(limb(h, F - b) for b in range(a + 1)) for a in range(F + 1))

@table(2, 70, F + 1)
def m5(i: Nat, m: Nat, k: Nat) -> Real:
    h = pick(i, m, 4)
    return sum(m4(i, m, a) * limb(h, k - a) for a in range(k + 1)) if k < F else sum(
        m4(i, m, a) * sum(limb(h, F - b) for b in range(a + 1)) for a in range(F + 1))

# The index u is unused. It gives each table eight entries, so that each sum runs in order, and cancels exactly.
@table(2, 4)
def floquet(i: Nat, u: Nat) -> Real:
    return sum((- real(2)) * m5(i, 12, k) + (- real(2)) * m5(i, 13, k) + (real(2)) * m5(i, 14, k) + (real(1) / 2) * m5(i, 15, k) + (real(1)) * m5(i, 3, k) + (- real(1)) * m5(i, 4, k) for k in range(F + 1))

@table(2, 4)
def modulus(i: Nat, u: Nat) -> Real:
    return sum((real(1)) * m5(i, 16, k) + (real(1)) * m5(i, 17, k) + (- real(6744679876)) * m5(i, 0, k) for k in range(F + 1))

@table(2, 4)
def parabola(i: Nat, u: Nat) -> Real:
    return sum((- real(1)) * m5(i, 18, k) + (real(4)) * m5(i, 19, k) + (- real(2)) * m5(i, 10, k) for k in range(F + 1))

@table(2, 4)
def stepR(i: Nat, u: Nat) -> Real:
    return sum((real(1)) * m5(i, 20, k) + (- real(1)) * m5(i, 21, k) for k in range(F + 1))

@table(2, 4)
def stepA(i: Nat, u: Nat) -> Real:
    return sum((real(1)) * m5(i, 8, k) + (real(1)) * m5(i, 1, k) + (- real(1)) * m5(i, 22, k) + (- real(1)) * m5(i, 23, k) for k in range(F + 1))

@table(2, 4)
def moved1re(i: Nat, u: Nat) -> Real:
    return sum((real(1)) * m5(i, 24, k) + (- real(1)) * m5(i, 25, k) for k in range(F + 1))

@table(2, 4)
def moved1im(i: Nat, u: Nat) -> Real:
    return sum((- real(1)) * m5(i, 26, k) + (real(1)) * m5(i, 27, k) + (- real(1)) * m5(i, 28, k) for k in range(F + 1))

@table(2, 4)
def moved2re(i: Nat, u: Nat) -> Real:
    return sum((real(2)) * m5(i, 29, k) + (- real(1)) * m5(i, 30, k) for k in range(F + 1))

@table(2, 4)
def moved2im(i: Nat, u: Nat) -> Real:
    return sum((real(2)) * m5(i, 26, k) + (- real(1)) * m5(i, 31, k) for k in range(F + 1))

@table(2, 4)
def miss1re(i: Nat, u: Nat) -> Real:
    return sum((- real(1)) * m5(i, 32, k) + (real(1)) * m5(i, 33, k) + (- real(1)) * m5(i, 34, k) + (real(1)) * m5(i, 35, k) + (real(1)) * m5(i, 36, k) + (- real(1)) * m5(i, 37, k) + (- real(1)) * m5(i, 38, k) for k in range(F + 1))

@table(2, 4)
def miss1im(i: Nat, u: Nat) -> Real:
    return sum((real(1)) * m5(i, 39, k) + (- real(1)) * m5(i, 40, k) + (- real(1)) * m5(i, 41, k) + (real(1)) * m5(i, 42, k) + (real(1)) * m5(i, 43, k) + (real(1)) * m5(i, 44, k) + (- real(1)) * m5(i, 45, k) for k in range(F + 1))

@table(2, 4)
def miss2re(i: Nat, u: Nat) -> Real:
    return sum((real(2)) * m5(i, 46, k) + (- real(2)) * m5(i, 47, k) + (real(1)) * m5(i, 48, k) + (real(1)) * m5(i, 49, k) + (- real(1)) * m5(i, 50, k) + (- real(1)) * m5(i, 51, k) for k in range(F + 1))

@table(2, 4)
def miss2im(i: Nat, u: Nat) -> Real:
    return sum((- real(2)) * m5(i, 52, k) + (- real(2)) * m5(i, 53, k) + (real(1)) * m5(i, 54, k) + (real(1)) * m5(i, 55, k) + (real(1)) * m5(i, 56, k) + (- real(1)) * m5(i, 57, k) for k in range(F + 1))

@table(2, 4)
def phasere(i: Nat, u: Nat) -> Real:
    return sum((real(1)) * m5(i, 58, k) + (- real(1)) * m5(i, 59, k) + (real(1)) * m5(i, 60, k) + (- real(1)) * m5(i, 61, k) + (- real(1)) * m5(i, 62, k) + (- real(1)) * m5(i, 63, k) for k in range(F + 1))

@table(2, 4)
def phaseim(i: Nat, u: Nat) -> Real:
    return sum((real(1)) * m5(i, 64, k) + (real(1)) * m5(i, 65, k) + (real(1)) * m5(i, 66, k) + (real(1)) * m5(i, 67, k) + (- real(1)) * m5(i, 68, k) + (real(1)) * m5(i, 69, k) for k in range(F + 1))

@table(179, 2)
def fromone(h: Nat, s: Nat) -> Real:
    return sum(limb(h, k) + (2 * real(s) - 1) * limb(one, k) for k in range(F + 1))

# ---- What the proof needs to know about the hints.

def first(r: Nat, c: Nat) -> Real:
    return hint(row(r, 0, c))

def last(r: Nat, c: Nat) -> Real:
    return hint(lastrow(r, c))

def terms(r: Nat) -> Nat:
    return 128 * cut(r, stages(r))

def size(a: Real, b: Real) -> Real:
    return sqrt(a * a + b * b)

def slack(r: Nat, c: Nat) -> Real:
    return err(r, 0, c) + err(r, 0, c + 1)

assert 1000 <= N and 1 <= W and W <= N and factorial(N) <= real(W) ** N and factorial(N) ** 2 * exp(pi * N / 2) <= real(N) ** (2 * N)
assert (0 < gap and gap <= 1 / real(10) ** 100 and gap / 2 <= stepR(1, 0) and stepR(1, 0) <= 2 * gap
        and abs(stepA(1, 0) / stepR(1, 0) - 0.8854) <= 0.0001 and abs(hint(bound) - 0.80862) <= 0.00001)
assert all(abs(hint(par(i, 0)) - 1.86854) <= 0.00001 and abs(hint(par(i, 1)) - 1.44482) <= 0.00001
           and abs(hint(par(i, 2)) + 2.38032) <= 0.00001 and abs(hint(par(i, 3)) - 1.07086) <= 0.00001
           and abs(floquet(i, 0)) <= eps and abs(parabola(i, 0)) <= eps for i in range(2))
assert all(abs(modulus(i, 0)) <= eps * real(W) ** 2 and abs(phaseim(i, 0)) < eps * abs(phasere(i, 0))
           and size(moved1re(i, 0), moved1im(i, 0)) ** 2 <= eps and size(moved2re(i, 0), moved2im(i, 0)) ** 2 <= eps
           and size(miss1re(i, 0), miss1im(i, 0)) <= eps * size(hint(par(i, 5)), hint(par(i, 6)))
           and size(miss2re(i, 0), miss2im(i, 0)) <= eps * size(hint(par(i, 7)), hint(par(i, 8)))
           and 2 <= size(hint(par(i, 7)), hint(par(i, 8))) for i in range(2))
# The radial products, runs 0 and 1.
assert all(terms(i) == N and size(last(i, 4), last(i, 5)) == 0 and size(last(i, 8), last(i, 9)) == 0
           and size(last(i, 10), last(i, 11)) == 0 and 0 < size(last(i, 0), last(i, 1))
           and size(last(i, 0), last(i, 1)) <= size(last(i, 6), last(i, 7))
           and size(last(i, 2), last(i, 3)) <= size(last(i, 6), last(i, 7))
           and 2 * real(N) ** 20 * size(last(i, 0), last(i, 1)) <= eps * size(last(i, 12), last(i, 13))
           and slack(i, 0) + size(fromone(row(i, 0, 0), 0), first(i, 1)) <= eps
           and slack(i, 2) + size(first(i, 2), first(i, 3)) <= eps and slack(i, 4) <= eps
           and slack(i, 6) + size(first(i, 6), first(i, 7)) <= eps and slack(i, 8) <= eps * size(first(i, 8), first(i, 9))
           and slack(i, 10) + size(first(i, 10), first(i, 11)) <= eps * size(first(i, 8), first(i, 9))
           and slack(i, 12) <= eps * size(first(i, 8), first(i, 9)) and size(first(i, 4), first(i, 5)) <= 1
           and row(i, 0, 12) == row(i, 0, 8) and row(i, 0, 13) == row(i, 0, 9) for i in range(2))
# The angular products, runs 2 and 3.
assert all(2 <= terms(2 + i) and 0 < last(2 + i, 0) and last(2 + i, 2) == 0 and real(4) ** terms(2 + i) * last(2 + i, 0) <= eps
           and abs(first(2 + i, 0)) + err(2 + i, 0, 0) <= eps and 0.5 <= first(2 + i, 2) - err(2 + i, 0, 2) for i in range(2))
# The exponentials, runs 4, 5 and 6. The first of them checks the hint for pi.
assert all(r < 4 or size(last(r, 1), last(r, 2)) == 0 and err(r, 0, 0) + abs(fromone(row(r, 0, 0), 0)) <= eps
           and slack(r, 1) <= eps * size(first(r, 1), first(r, 2))
           and 0 <= hint(arg(r, 0)) and 2 * size(hint(arg(r, 0)), hint(arg(r, 1))) <= terms(r)
           and size(hint(arg(r, 0)), hint(arg(r, 1))) ** terms(r) / factorial(terms(r)) * 2 <= eps for r in range(7))
assert hint(arg(4, 0)) == 0 and abs(hint(arg(4, 1)) - pi) <= 1 and size(fromone(row(4, 0, 1), 1), first(4, 2)) <= eps

# ---- The first Legendre coefficients g(n) / g(0). They show that the radial function isn't zero.

def times(a: Real, b: Real, c: Real, d: Real, part: Nat) -> Real:
    return a * c - b * d if part == 0 else a * d + b * c

def over(a: Real, b: Real, c: Real, d: Real, part: Nat) -> Real:
    return times(a, b, c, -d, part) / (c * c + d * d)

def advance(p: Real, kappa: Real, lam: Real, x: Real, y: Real, a: Real, b: Real, c: Real, d: Real, part: Nat) -> Real:
    def below(e: Nat) -> Real:
        return p * times(x - 1 / 2, y, x - 1 / 2 - kappa, y, e)
    def middle(e: Nat) -> Real:
        return times(x, y, x * x - y * y + lam, 2 * x * y, e)
    def above(e: Nat) -> Real:
        return p * times(x + 1 / 2, y, x + 1 / 2 + kappa, y, e)
    def rest(e: Nat) -> Real:
        return times(below(0), below(1), a, b, e) - times(middle(0), middle(1), c, d, e)
    return over(rest(0), rest(1), above(0), above(1), part)

def ratio(p: Real, kappa: Real, y: Real, c: Real, d: Real, part: Nat) -> Real:
    return over(p * times(1 / 2 - kappa, y, c, d, 0), p * times(1 / 2 - kappa, y, c, d, 1), 1 / 2, y, part)

@table(2, 11, 2)
def legendre(i: Nat, n: Nat, part: Nat) -> Real:
    return ((real(1) if part == 0 else 0) if n == 0 else
            ratio(hint(par(i, 0)), hint(par(i, 1)), hint(par(i, 3)), first(i, 4), first(i, 5), part) if n == 1 else
            advance(hint(par(i, 0)), hint(par(i, 1)), hint(par(i, 2)), n - 1, hint(par(i, 3)),
                    legendre(i, n - 2, 0), legendre(i, n - 2, 1), legendre(i, n - 1, 0), legendre(i, n - 1, 1), part))

assert all(abs(legendre(i, 10, 0)) + abs(legendre(i, 10, 1)) <= 0.001 and 1 <= abs(hint(par(i, 3)) + sum(
    2 * times(n + 1, hint(par(i, 3)), legendre(i, n + 1, 0), legendre(i, n + 1, 1), 1) for n in range(10))) for i in range(2))

# ---- Rounding to a multiple of a power of two. This only keeps limbs short: the proof uses nothing about it.

WORD = real(2) ** 64

@table(260)
def WORDS(i: Nat) -> Real:
    return WORD ** i

def floor64(x: Real) -> Nat:
    a0 = 0
    a1 = a0 if x < a0 + 9223372036854775808 else a0 + 9223372036854775808
    a2 = a1 if x < a1 + 4611686018427387904 else a1 + 4611686018427387904
    a3 = a2 if x < a2 + 2305843009213693952 else a2 + 2305843009213693952
    a4 = a3 if x < a3 + 1152921504606846976 else a3 + 1152921504606846976
    a5 = a4 if x < a4 + 576460752303423488 else a4 + 576460752303423488
    a6 = a5 if x < a5 + 288230376151711744 else a5 + 288230376151711744
    … (57 more lines like those above)
    a64 = a63 if x < a63 + 1 else a63 + 1
    return a64

def few(n: Nat, x: Real) -> Real:
    a = real(floor64(x))
    return a if n == 0 else a * WORDS(n) + few(n - 1, (x - a) * WORD)

def many(n: Nat, x0: Real) -> Real:
    a0 = real(floor64(x0))
    x1 = (x0 - a0) * WORD
    a1 = real(floor64(x1))
    x2 = (x1 - a1) * WORD
    a2 = real(floor64(x2))
    x3 = (x2 - a2) * WORD
    a3 = real(floor64(x3))
    x4 = (x3 - a3) * WORD
    a4 = real(floor64(x4))
    x5 = (x4 - a4) * WORD
    a5 = real(floor64(x5))
    x6 = (x5 - a5) * WORD
    a = ((((a0 * WORD + a1) * WORD + a2) * WORD + a3) * WORD + a4) * WORD + a5
    return a * WORDS(n - 5) + (few(n - 6, x6) if n < 12 else many(n - 6, x6))

def floor(x: Real) -> Real:
    n0 = 0
    n1 = n0 if x < WORDS(n0 + 128) else n0 + 128
    n2 = n1 if x < WORDS(n1 + 64) else n1 + 64
    n3 = n2 if x < WORDS(n2 + 32) else n2 + 32
    n4 = n3 if x < WORDS(n3 + 16) else n3 + 16
    n5 = n4 if x < WORDS(n4 + 8) else n4 + 8
    n6 = n5 if x < WORDS(n5 + 4) else n5 + 4
    n7 = n6 if x < WORDS(n6 + 2) else n6 + 2
    n8 = n7 if x < WORDS(n7 + 1) else n7 + 1
    return 0 if x < 1 else few(n8, x * (1 / WORDS(n8))) if n8 < 6 else many(n8, x * (1 / WORDS(n8)))

def nearest(x: Real, u: Real) -> Real:
    return floor(abs(x) * (1 / u) + 1 / 2) * (-u if x < 0 else u)

def unit(r: Nat, j: Nat, c: Nat, k: Nat) -> Real:
    return pow2(rawexp(r, j, c) - 7200 * k)

def place(i: Nat, o: Nat) -> Nat:
    return i - o if o <= i and i < o + K else K

# ---- Toom-Cook multiplication of chunks of T limbs.

def point(p: Nat) -> Real:
    return (real(p) - (T - 1)) * BIG

@table(P, T)
def EV(p: Nat, b: Nat) -> Real:
    return point(p) ** b

@table(P, P + 1, 2 * T)
def lagrange(p: Nat, q: Nat, b: Nat) -> Real:
    return (real(1 if b == 0 else 0) if q == 0 else lagrange(p, q - 1, b) if q == p + 1 else
            (0 if b == 0 else lagrange(p, q - 1, b - 1)) - (real(q) - T) * lagrange(p, q - 1, b))

@table(2 * T, P)
def IN(b: Nat, p: Nat) -> Real:
    return lagrange(p, P, b) * (-1) ** p * choose(P - 1, p) * SMALL ** b

TOOM = factorial(P - 1)
assert all(sum(IN(b, p) * point(p) ** e for p in range(P)) == (TOOM if b == e else 0) for b in range(2 * T) for e in range(P))

# ---- Newton's forward formula, in groups of 32 terms.

COMMON = real(257501913684382974476686…(214 characters))

@table(385, 385)
def NW(i: Nat, t: Nat) -> Real:
    return (-1) ** (i - t) * choose(i, t)

@table(385)
def NF(i: Nat) -> Real:
    return factorial(32 * (i // 32) + 31) / factorial(i)

@table(1744, 13)
def GW(j: Nat, g: Nat) -> Real:
    return COMMON * choose(j, 32 * g) * factorial(32 * g) / factorial(32 * g + 31)

def horner(e: Nat, c0: Real, c1: Real, c2: Real, c3: Real, c4: Real, c5: Real, c6: Real, c7: Real, c8: Real, c9: Real, c10: Real, c11: Real, c12: Real, c13: Real, c14: Real, c15: Real, c16: Real, c17: Real, c18: Real, c19: Real, c20: Real, c21: Real, c22: Real, c23: Real, c24: Real, c25: Real, c26: Real, c27: Real, c28: Real, c29: Real, c30: Real, c31: Real) -> Real:
    return c0 + (e - 0) * (c1 + (e - 1) * (c2 + (e - 2) * (c3 + (e - 3) * (c4 + (e - 4) * (c5 + (e - 5) * (c6 + (e - 6) * (c7 + (e - 7) * (c8 + (e - 8) * (c9 + (e - 9) * (c10 + (e - 10) * (c11 + (e - 11) * (c12 + (e - 12) * (c13 + (e - 13) * (c14 + (e - 14) * (c15 + (e - 15) * (c16 + (e - 16) * (c17 + (e - 17) * (c18 + (e - 18) * (c19 + (e - 19) * (c20 + (e - 20) * (c21 + (e - 21) * (c22 + (e - 22) * (c23 + (e - 23) * (c24 + (e - 24) * (c25 + (e - 25) * (c26 + (e - 26) * (c27 + (e - 27) * (c28 + (e - 28) * (c29 + (e - 29) * (c30 + (e - 30) * (c31)))))))))))))))))))))))))))))))

# ---- The matrices. Kind 0 is radial, 1 is angular and 2 is exponential. A matrix is a list of real entries, and entry c
# ---- of a product x y is the sum of sg * x[ia] * y[ib] over t < nt.

def kind(r: Nat) -> Nat:
    return min(r // 2, 2)

def degree(kd: Nat) -> Nat:
    return 3 - kd

def entries(kd: Nat) -> Nat:
    return 14 if kd == 0 else 4 if kd == 1 else 5

@table(3, 14)
def rule(kd: Nat, c: Nat) -> Nat:
    return ((364138008580 if c == 0 else 72112672900 if c == 1 else 398564987140 if c == 2 else 106539651460 if c == 3 else 368441380900 if c == 4 else 76416045220 if c == 5 else 402868359460 if c == 6 else 110843023780 if c == 7 else 116326503940198470 if c == 8 else 39773814342586566 if c == 9 else 125351329807962438 if c == 10 else 48798640210350534 if c == 11 else 1955426 if c == 12 else 841442 if c == 13 else 0) if kd == 0 else
            (135170 if c == 0 else 200834 if c == 1 else 143378 if c == 2 else 209042 if c == 3 else 0) if kd == 1 else
            (1 if c == 0 else 612446219 if c == 1 else 42086419 if c == 2 else 1327514 if c == 3 else 213530 if c == 4 else 0))

def nt(kd: Nat, c: Nat) -> Nat:
    return rule(kd, c) % 8 if c < entries(kd) else 0

@table(3, 14, 6)
def ia(kd: Nat, c: Nat, t: Nat) -> Nat:
    return rule(kd, c) // 8 // 512 ** t % 16

@table(3, 14, 6)
def ib(kd: Nat, c: Nat, t: Nat) -> Nat:
    return rule(kd, c) // 128 // 512 ** t % 16

@table(3, 14, 6)
def sg(kd: Nat, c: Nat, t: Nat) -> Real:
    return 1 if rule(kd, c) // 2048 // 512 ** t % 2 == 0 else -1

def identity(kd: Nat, c: Nat) -> Real:
    return 1 if c == 0 or (c == 6 or c == 12 if kd == 0 else c == 3) else real(0)

def radial(i: Nat, x: Real, c: Nat, k: Nat) -> Real:
    return ((real(1) * x + real(1)) * m5(i, 1, k) + (- real(3) * x - real(3)) * m5(i, 2, k) + (real(1) * x * x * x + real(3) * x * x + real(3) * x + real(1)) * m5(i, 0, k) if c == 0 else
            (real(1)) * m5(i, 3, k) + (- real(1)) * m5(i, 4, k) + (real(3) * x * x + real(6) * x + real(3)) * m5(i, 5, k) if c == 1 else
            (- real(1)) * m5(i, 6, k) + (- real(1)) * m5(i, 7, k) + (real(1) * x * x + real(3) * x + real(9) / 4) * m5(i, 8, k) if c == 2 else
            (real(2) * x + real(3)) * m5(i, 9, k) if c == 3 else
            (- real(1)) * m5(i, 2, k) + (real(1) * x * x + real(1) * x + real(1) / 4) * m5(i, 0, k) if c == 4 else
            (real(2) * x + real(1)) * m5(i, 5, k) if c == 5 else
            (real(0)) * m5(i, 0, k) if c == 6 else
            (real(0)) * m5(i, 0, k) if c == 7 else
            (real(1)) * m5(i, 0, k) if c == 8 else
            (real(0)) * m5(i, 0, k) if c == 9 else
            (real(0)) * m5(i, 0, k) if c == 10 else
            (real(0)) * m5(i, 0, k) if c == 11 else
            (- real(82126) * x + real(18333110169)) * m5(i, 10, k) + (- real(82126)) * m5(i, 2, k) + (real(82126) * x * x - real(36666220338) * x + real(8185055365382247) / 2) * m5(i, 0, k) if c == 12 else
            (- real(82126)) * m5(i, 11, k) + (real(164252) * x - real(36666220338)) * m5(i, 5, k) if c == 13 else
            0)

def angular(i: Nat, x: Real, c: Nat, k: Nat) -> Real:
    return ((real(1)) * m5(i, 8, k) + (real(1)) * m5(i, 1, k) + (real(4) * x * x + real(2) * x + real(1) / 4) * m5(i, 0, k) if c == 0 else
            (- real(4) * x * x - real(6) * x - real(2)) * m5(i, 8, k) if c == 1 else
            (real(1)) * m5(i, 0, k) if c == 2 else
            (real(0)) * m5(i, 0, k) if c == 3 else
            0)

def exponential(r: Nat, x: Real, c: Nat, k: Nat) -> Real:
    return (x + 1) * limb(one, k) if c < 2 else 0 if c == 2 else limb(arg(r, c - 3), k)

def factor(r: Nat, j: Nat, c: Nat, k: Nat) -> Real:
    return radial(r, j, c, k) if r < 2 else angular(r - 2, j, c, k) if r < 4 else exponential(r, j, c, k)

# ---- run(r) is 1 if each stage's factors carry hint row(r, s + 1) to hint row(r, s), within the error budget.

def run(r: Nat) -> Nat:
    kd = kind(r)
    d = degree(kd)
    m = entries(kd)
    @table(d + 1, m, K + 1)
    def zb0(j: Nat, c: Nat, k: Nat) -> Real:
        return sum(factor(r, j, c, 3 * k + t) for t in range(3))
    # Blocks of 1 factors.
    @table(d * 1 + 1, m, K + 1)
    def topb0(j: Nat, c: Nat, k: Nat) -> Real:
        return nearest(zb0(j, c, k), unit(r, 0 + j, c, k) * BIG * BIG) if k < K else 0
    @table(d * 1 + 1, m, K + 1)
    def midb0(j: Nat, c: Nat, k: Nat) -> Real:
        return nearest(zb0(j, c, k) - topb0(j, c, k), unit(r, 0 + j, c, k) * BIG) if k < K else 0
    def carriedb0(j: Nat, c: Nat, i: Nat, o: Nat) -> Real:
        k = place(i, o)
        low = zb0(j, c, k) - topb0(j, c, k) - midb0(j, c, k) if k < K else 0
        return low + midb0(j, c, place(i + 1, o)) + topb0(j, c, place(i + 2, o))
    def digitb0(j: Nat, c: Nat, k: Nat) -> Real:
        i = k + up(r, 0 + j, c)
        o = down(r, 0 + j, c)
        return carriedb0(j, c, i, o) + (carriedb0(j, c, i, o + 1) if k == 0 else 0)
    @table(d * 1 + 1, m, K + 1)
    def xb0(j: Nat, c: Nat, k: Nat) -> Real:
        u = up(r, 0 + j, c)
        o = down(r, 0 + j, c)
        return digitb0(j, c, k) if k < K else sum(
            (zb0(j, c, i - o) if o <= i and i < o + (K + 1) else 0) - (digitb0(j, c, i - u) if u <= i and i < u + K else 0)
            for i in range(K + 1 + u + o))
    @table(m, K + 1, 32 * (d * 1 // 32 + 1))
    def nwb0(c: Nat, k: Nat, i: Nat) -> Real:
        return NF(i) * sum(NW(i, t) * xb0(t, c, k) for t in range(i + 1)) if i <= d * 1 else 0
    def grpb0(c: Nat, k: Nat, e: Nat, b: Nat) -> Real:
        return horner(e, nwb0(c, k, b + 0), nwb0(c, k, b + 1), nwb0(c, k, b + 2), nwb0(c, k, b + 3), nwb0(c, k, b + 4), nwb0(c, k, b + 5), nwb0(c, k, b + 6), nwb0(c, k, b + 7), nwb0(c, k, b + 8), nwb0(c, k, b + 9), nwb0(c, k, b + 10), nwb0(c, k, b + 11), nwb0(c, k, b + 12), nwb0(c, k, b + 13), nwb0(c, k, b + 14), nwb0(c, k, b + 15), nwb0(c, k, b + 16), nwb0(c, k, b + 17), nwb0(c, k, b + 18), nwb0(c, k, b + 19), nwb0(c, k, b + 20), nwb0(c, k, b + 21), nwb0(c, k, b + 22), nwb0(c, k, b + 23), nwb0(c, k, b + 24), nwb0(c, k, b + 25), nwb0(c, k, b + 26), nwb0(c, k, b + 27), nwb0(c, k, b + 28), nwb0(c, k, b + 29), nwb0(c, k, b + 30), nwb0(c, k, b + 31))
    def extb0(c: Nat, k: Nat, j: Nat) -> Real:
        return xb0(j, c, k) if j <= d * 1 else sum(
            GW(j, g) * grpb0(c, k, j - 32 * g, 32 * g) for g in range(d * 1 // 32 + 1)) / COMMON
    # Blocks of 2 factors.
    @table(m, K + 1, 2 * (d * 2 + 1))
    def exb1(c: Nat, k: Nat, j: Nat) -> Real:
        return extb0(c, k, j)
    @table(2 * (d * 2 + 1), m, A, P)
    def evb1(j: Nat, c: Nat, a: Nat, p: Nat) -> Real:
        return sum(EV(p, b) * exb1(c, T * a + b, j) for b in range(T))
    @table(d * 2 + 1, m, A, P)
    def pwb1(j: Nat, c: Nat, a: Nat, p: Nat) -> Real:
        return sum(sg(kd, c, t) * sum(evb1(2 * j, ia(kd, c, t), b, p) * evb1(2 * j + 1, ib(kd, c, t), a - b, p)
                                      for b in range(a + 1)) for t in range(nt(kd, c)))
    def cob1(j: Nat, c: Nat, a: Nat, b: Nat) -> Real:
        return sum(IN(b, p) * pwb1(j, c, a, p) for p in range(P))
    def chb1(j: Nat, c: Nat, a: Nat) -> Real:
        return sum(exb1(c, T * a + b, j) for b in range(T)) if a < A else exb1(c, K, j)
    @table(d * 2 + 1, m, K + 1)
    def zb1(j: Nat, c: Nat, k: Nat) -> Real:
        return (cob1(j, c, k // T, k % T) + (cob1(j, c, k // T - 1, T + k % T) if 0 < k // T else 0)) / TOOM if k < K else (
            sum(cob1(j, c, A - 1, T + b) for b in range(T)) / TOOM
            + sum(sg(kd, c, t) * sum(chb1(2 * j, ia(kd, c, t), a) * sum(chb1(2 * j + 1, ib(kd, c, t), A - b) for b in range(a + 1))
                                     for a in range(A + 1)) for t in range(nt(kd, c))))
    @table(d * 2 + 1, m, K + 1)
    def topb1(j: Nat, c: Nat, k: Nat) -> Real:
        return nearest(zb1(j, c, k), unit(r, 4 + j, c, k) * BIG * BIG) if k < K else 0
    @table(d * 2 + 1, m, K + 1)
    def midb1(j: Nat, c: Nat, k: Nat) -> Real:
        return nearest(zb1(j, c, k) - topb1(j, c, k), unit(r, 4 + j, c, k) * BIG) if k < K else 0
    def carriedb1(j: Nat, c: Nat, i: Nat, o: Nat) -> Real:
        k = place(i, o)
        low = zb1(j, c, k) - topb1(j, c, k) - midb1(j, c, k) if k < K else 0
        return low + midb1(j, c, place(i + 1, o)) + topb1(j, c, place(i + 2, o))
    def digitb1(j: Nat, c: Nat, k: Nat) -> Real:
        i = k + up(r, 4 + j, c)
        o = down(r, 4 + j, c)
        return carriedb1(j, c, i, o) + (carriedb1(j, c, i, o + 1) if k == 0 else 0)
    @table(d * 2 + 1, m, K + 1)
    def xb1(j: Nat, c: Nat, k: Nat) -> Real:
        u = up(r, 4 + j, c)
        o = down(r, 4 + j, c)
        return digitb1(j, c, k) if k < K else sum(
            (zb1(j, c, i - o) if o <= i and i < o + (K + 1) else 0) - (digitb1(j, c, i - u) if u <= i and i < u + K else 0)
            for i in range(K + 1 + u + o))
    @table(m, K + 1, 32 * (d * 2 // 32 + 1))
    def nwb1(c: Nat, k: Nat, i: Nat) -> Real:
        return NF(i) * sum(NW(i, t) * xb1(t, c, k) for t in range(i + 1)) if i <= d * 2 else 0
    def grpb1(c: Nat, k: Nat, e: Nat, b: Nat) -> Real:
        return horner(e, nwb1(c, k, b + 0), nwb1(c, k, b + 1), nwb1(c, k, b + 2), nwb1(c, k, b + 3), nwb1(c, k, b + 4), nwb1(c, k, b + 5), nwb1(c, k, b + 6), nwb1(c, k, b + 7), nwb1(c, k, b + 8), nwb1(c, k, b + 9), nwb1(c, k, b + 10), nwb1(c, k, b + 11), nwb1(c, k, b + 12), nwb1(c, k, b + 13), nwb1(c, k, b + 14), nwb1(c, k, b + 15), nwb1(c, k, b + 16), nwb1(c, k, b + 17), nwb1(c, k, b + 18), nwb1(c, k, b + 19), nwb1(c, k, b + 20), nwb1(c, k, b + 21), nwb1(c, k, b + 22), nwb1(c, k, b + 23), nwb1(c, k, b + 24), nwb1(c, k, b + 25), nwb1(c, k, b + 26), nwb1(c, k, b + 27), nwb1(c, k, b + 28), nwb1(c, k, b + 29), nwb1(c, k, b + 30), nwb1(c, k, b + 31))
    def extb1(c: Nat, k: Nat, j: Nat) -> Real:
        return xb1(j, c, k) if j <= d * 2 else sum(
            GW(j, g) * grpb1(c, k, j - 32 * g, 32 * g) for g in range(d * 2 // 32 + 1)) / COMMON
    # Blocks of 4 factors.
    @table(m, K + 1, 2 * (d * 4 + 1))
    def exb2(c: Nat, k: Nat, j: Nat) -> Real:
        return extb1(c, k, j)
    @table(2 * (d * 4 + 1), m, A, P)
    def evb2(j: Nat, c: Nat, a: Nat, p: Nat) -> Real:
        return sum(EV(p, b) * exb2(c, T * a + b, j) for b in range(T))
    @table(d * 4 + 1, m, A, P)
    def pwb2(j: Nat, c: Nat, a: Nat, p: Nat) -> Real:
        return sum(sg(kd, c, t) * sum(evb2(2 * j, ia(kd, c, t), b, p) * evb2(2 * j + 1, ib(kd, c, t), a - b, p)
                                      for b in range(a + 1)) for t in range(nt(kd, c)))
    def cob2(j: Nat, c: Nat, a: Nat, b: Nat) -> Real:
        return sum(IN(b, p) * pwb2(j, c, a, p) for p in range(P))
    def chb2(j: Nat, c: Nat, a: Nat) -> Real:
        return sum(exb2(c, T * a + b, j) for b in range(T)) if a < A else exb2(c, K, j)
    @table(d * 4 + 1, m, K + 1)
    def zb2(j: Nat, c: Nat, k: Nat) -> Real:
        return (cob2(j, c, k // T, k % T) + (cob2(j, c, k // T - 1, T + k % T) if 0 < k // T else 0)) / TOOM if k < K else (
            sum(cob2(j, c, A - 1, T + b) for b in range(T)) / TOOM
            + sum(sg(kd, c, t) * sum(chb2(2 * j, ia(kd, c, t), a) * sum(chb2(2 * j + 1, ib(kd, c, t), A - b) for b in range(a + 1))
                                     for a in range(A + 1)) for t in range(nt(kd, c))))
    @table(d * 4 + 1, m, K + 1)
    def topb2(j: Nat, c: Nat, k: Nat) -> Real:
        return nearest(zb2(j, c, k), unit(r, 11 + j, c, k) * BIG * BIG) if k < K else 0
    @table(d * 4 + 1, m, K + 1)
    def midb2(j: Nat, c: Nat, k: Nat) -> Real:
        return nearest(zb2(j, c, k) - topb2(j, c, k), unit(r, 11 + j, c, k) * BIG) if k < K else 0
    def carriedb2(j: Nat, c: Nat, i: Nat, o: Nat) -> Real:
        k = place(i, o)
        low = zb2(j, c, k) - topb2(j, c, k) - midb2(j, c, k) if k < K else 0
        return low + midb2(j, c, place(i + 1, o)) + topb2(j, c, place(i + 2, o))
    def digitb2(j: Nat, c: Nat, k: Nat) -> Real:
        i = k + up(r, 11 + j, c)
        o = down(r, 11 + j, c)
        return carriedb2(j, c, i, o) + (carriedb2(j, c, i, o + 1) if k == 0 else 0)
    @table(d * 4 + 1, m, K + 1)
    def xb2(j: Nat, c: Nat, k: Nat) -> Real:
        u = up(r, 11 + j, c)
        o = down(r, 11 + j, c)
        return digitb2(j, c, k) if k < K else sum(
            (zb2(j, c, i - o) if o <= i and i < o + (K + 1) else 0) - (digitb2(j, c, i - u) if u <= i and i < u + K else 0)
            for i in range(K + 1 + u + o))
    @table(m, K + 1, 32 * (d * 4 // 32 + 1))
    def nwb2(c: Nat, k: Nat, i: Nat) -> Real:
        return NF(i) * sum(NW(i, t) * xb2(t, c, k) for t in range(i + 1)) if i <= d * 4 else 0
    def grpb2(c: Nat, k: Nat, e: Nat, b: Nat) -> Real:
        return horner(e, nwb2(c, k, b + 0), nwb2(c, k, b + 1), nwb2(c, k, b + 2), nwb2(c, k, b + 3), nwb2(c, k, b + 4), nwb2(c, k, b + 5), nwb2(c, k, b + 6), nwb2(c, k, b + 7), nwb2(c, k, b + 8), nwb2(c, k, b + 9), nwb2(c, k, b + 10), nwb2(c, k, b + 11), nwb2(c, k, b + 12), nwb2(c, k, b + 13), nwb2(c, k, b + 14), nwb2(c, k, b + 15), nwb2(c, k, b + 16), nwb2(c, k, b + 17), nwb2(c, k, b + 18), nwb2(c, k, b + 19), nwb2(c, k, b + 20), nwb2(c, k, b + 21), nwb2(c, k, b + 22), nwb2(c, k, b + 23), nwb2(c, k, b + 24), nwb2(c, k, b + 25), nwb2(c, k, b + 26), nwb2(c, k, b + 27), nwb2(c, k, b + 28), nwb2(c, k, b + 29), nwb2(c, k, b + 30), nwb2(c, k, b + 31))
    def extb2(c: Nat, k: Nat, j: Nat) -> Real:
        return xb2(j, c, k) if j <= d * 4 else sum(
            GW(j, g) * grpb2(c, k, j - 32 * g, 32 * g) for g in range(d * 4 // 32 + 1)) / COMMON
    # Blocks of 8 factors.
    @table(m, K + 1, 2 * (d * 8 + 1))
    def exb3(c: Nat, k: Nat, j: Nat) -> Real:
        return extb2(c, k, j)
    @table(2 * (d * 8 + 1), m, A, P)
    def evb3(j: Nat, c: Nat, a: Nat, p: Nat) -> Real:
        return sum(EV(p, b) * exb3(c, T * a + b, j) for b in range(T))
    @table(d * 8 + 1, m, A, P)
    def pwb3(j: Nat, c: Nat, a: Nat, p: Nat) -> Real:
        return sum(sg(kd, c, t) * sum(evb3(2 * j, ia(kd, c, t), b, p) * evb3(2 * j + 1, ib(kd, c, t), a - b, p)
                                      for b in range(a + 1)) for t in range(nt(kd, c)))
    def cob3(j: Nat, c: Nat, a: Nat, b: Nat) -> Real:
        return sum(IN(b, p) * pwb3(j, c, a, p) for p in range(P))
    def chb3(j: Nat, c: Nat, a: Nat) -> Real:
        return sum(exb3(c, T * a + b, j) for b in range(T)) if a < A else exb3(c, K, j)
    @table(d * 8 + 1, m, K + 1)
    def zb3(j: Nat, c: Nat, k: Nat) -> Real:
        return (cob3(j, c, k // T, k % T) + (cob3(j, c, k // T - 1, T + k % T) if 0 < k // T else 0)) / TOOM if k < K else (
            sum(cob3(j, c, A - 1, T + b) for b in range(T)) / TOOM
            + sum(sg(kd, c, t) * sum(chb3(2 * j, ia(kd, c, t), a) * sum(chb3(2 * j + 1, ib(kd, c, t), A - b) for b in range(a + 1))
                                     for a in range(A + 1)) for t in range(nt(kd, c))))
    @table(d * 8 + 1, m, K + 1)
    def topb3(j: Nat, c: Nat, k: Nat) -> Real:
        return nearest(zb3(j, c, k), unit(r, 24 + j, c, k) * BIG * BIG) if k < K else 0
    … (225 more lines like those above)
            GW(j, g) * grpb7(c, k, j - 32 * g, 32 * g) for g in range(d * 128 // 32 + 1)) / COMMON
    def stage(s: Nat) -> Nat:
        node = 773 + s * 513
        @table(m, K + 1, 256)
        def leaf(c: Nat, k: Nat, j: Nat) -> Real:
            return extb7(c, k, cut(r, s) + j) if cut(r, s) + j < cut(r, s + 1) else (identity(kd, c) if k == 0 else 0)
        # Products of 1 blocks.
        @table(256, m, K + 1)
        def topt0(j: Nat, c: Nat, k: Nat) -> Real:
            return nearest(leaf(c, k, j), unit(r, node + 0 + j, c, k) * BIG * BIG) if k < K else 0
        @table(256, m, K + 1)
        def midt0(j: Nat, c: Nat, k: Nat) -> Real:
            return nearest(leaf(c, k, j) - topt0(j, c, k), unit(r, node + 0 + j, c, k) * BIG) if k < K else 0
        def carriedt0(j: Nat, c: Nat, i: Nat, o: Nat) -> Real:
            k = place(i, o)
            low = leaf(c, k, j) - topt0(j, c, k) - midt0(j, c, k) if k < K else 0
            return low + midt0(j, c, place(i + 1, o)) + topt0(j, c, place(i + 2, o))
        def digitt0(j: Nat, c: Nat, k: Nat) -> Real:
            i = k + up(r, node + 0 + j, c)
            o = down(r, node + 0 + j, c)
            return carriedt0(j, c, i, o) + (carriedt0(j, c, i, o + 1) if k == 0 else 0)
        @table(256, m, K + 1)
        def xt0(j: Nat, c: Nat, k: Nat) -> Real:
            u = up(r, node + 0 + j, c)
            o = down(r, node + 0 + j, c)
            return digitt0(j, c, k) if k < K else sum(
                (leaf(c, i - o, j) if o <= i and i < o + (K + 1) else 0) - (digitt0(j, c, i - u) if u <= i and i < u + K else 0)
                for i in range(K + 1 + u + o))
        @table(2 * (128), m, A, P)
        def evt1(j: Nat, c: Nat, a: Nat, p: Nat) -> Real:
            return sum(EV(p, b) * xt0(j, c, T * a + b) for b in range(T))
        @table(128, m, A, P)
        def pwt1(j: Nat, c: Nat, a: Nat, p: Nat) -> Real:
            return sum(sg(kd, c, t) * sum(evt1(2 * j, ia(kd, c, t), b, p) * evt1(2 * j + 1, ib(kd, c, t), a - b, p)
                                          for b in range(a + 1)) for t in range(nt(kd, c)))
        def cot1(j: Nat, c: Nat, a: Nat, b: Nat) -> Real:
            return sum(IN(b, p) * pwt1(j, c, a, p) for p in range(P))
        def cht1(j: Nat, c: Nat, a: Nat) -> Real:
            return sum(xt0(j, c, T * a + b) for b in range(T)) if a < A else xt0(j, c, K)
        @table(128, m, K + 1)
        def zt1(j: Nat, c: Nat, k: Nat) -> Real:
            return (cot1(j, c, k // T, k % T) + (cot1(j, c, k // T - 1, T + k % T) if 0 < k // T else 0)) / TOOM if k < K else (
                sum(cot1(j, c, A - 1, T + b) for b in range(T)) / TOOM
                + sum(sg(kd, c, t) * sum(cht1(2 * j, ia(kd, c, t), a) * sum(cht1(2 * j + 1, ib(kd, c, t), A - b) for b in range(a + 1))
                                         for a in range(A + 1)) for t in range(nt(kd, c))))
        # Products of 2 blocks.
        @table(128, m, K + 1)
        def topt1(j: Nat, c: Nat, k: Nat) -> Real:
            return nearest(zt1(j, c, k), unit(r, node + 256 + j, c, k) * BIG * BIG) if k < K else 0
        @table(128, m, K + 1)
        def midt1(j: Nat, c: Nat, k: Nat) -> Real:
            return nearest(zt1(j, c, k) - topt1(j, c, k), unit(r, node + 256 + j, c, k) * BIG) if k < K else 0
        def carriedt1(j: Nat, c: Nat, i: Nat, o: Nat) -> Real:
            k = place(i, o)
            low = zt1(j, c, k) - topt1(j, c, k) - midt1(j, c, k) if k < K else 0
            return low + midt1(j, c, place(i + 1, o)) + topt1(j, c, place(i + 2, o))
        def digitt1(j: Nat, c: Nat, k: Nat) -> Real:
            i = k + up(r, node + 256 + j, c)
            o = down(r, node + 256 + j, c)
            return carriedt1(j, c, i, o) + (carriedt1(j, c, i, o + 1) if k == 0 else 0)
        @table(128, m, K + 1)
        def xt1(j: Nat, c: Nat, k: Nat) -> Real:
            u = up(r, node + 256 + j, c)
            o = down(r, node + 256 + j, c)
            return digitt1(j, c, k) if k < K else sum(
                (zt1(j, c, i - o) if o <= i and i < o + (K + 1) else 0) - (digitt1(j, c, i - u) if u <= i and i < u + K else 0)
                for i in range(K + 1 + u + o))
        @table(2 * (64), m, A, P)
        def evt2(j: Nat, c: Nat, a: Nat, p: Nat) -> Real:
            return sum(EV(p, b) * xt1(j, c, T * a + b) for b in range(T))
        @table(64, m, A, P)
        def pwt2(j: Nat, c: Nat, a: Nat, p: Nat) -> Real:
            return sum(sg(kd, c, t) * sum(evt2(2 * j, ia(kd, c, t), b, p) * evt2(2 * j + 1, ib(kd, c, t), a - b, p)
                                          for b in range(a + 1)) for t in range(nt(kd, c)))
        def cot2(j: Nat, c: Nat, a: Nat, b: Nat) -> Real:
            return sum(IN(b, p) * pwt2(j, c, a, p) for p in range(P))
        def cht2(j: Nat, c: Nat, a: Nat) -> Real:
            return sum(xt1(j, c, T * a + b) for b in range(T)) if a < A else xt1(j, c, K)
        @table(64, m, K + 1)
        def zt2(j: Nat, c: Nat, k: Nat) -> Real:
            return (cot2(j, c, k // T, k % T) + (cot2(j, c, k // T - 1, T + k % T) if 0 < k // T else 0)) / TOOM if k < K else (
                sum(cot2(j, c, A - 1, T + b) for b in range(T)) / TOOM
                + sum(sg(kd, c, t) * sum(cht2(2 * j, ia(kd, c, t), a) * sum(cht2(2 * j + 1, ib(kd, c, t), A - b) for b in range(a + 1))
                                         for a in range(A + 1)) for t in range(nt(kd, c))))
        # Products of 4 blocks.
        @table(64, m, K + 1)
        def topt2(j: Nat, c: Nat, k: Nat) -> Real:
            return nearest(zt2(j, c, k), unit(r, node + 384 + j, c, k) * BIG * BIG) if k < K else 0
        @table(64, m, K + 1)
        def midt2(j: Nat, c: Nat, k: Nat) -> Real:
            return nearest(zt2(j, c, k) - topt2(j, c, k), unit(r, node + 384 + j, c, k) * BIG) if k < K else 0
        def carriedt2(j: Nat, c: Nat, i: Nat, o: Nat) -> Real:
            k = place(i, o)
            low = zt2(j, c, k) - topt2(j, c, k) - midt2(j, c, k) if k < K else 0
            return low + midt2(j, c, place(i + 1, o)) + topt2(j, c, place(i + 2, o))
        def digitt2(j: Nat, c: Nat, k: Nat) -> Real:
            i = k + up(r, node + 384 + j, c)
            o = down(r, node + 384 + j, c)
            return carriedt2(j, c, i, o) + (carriedt2(j, c, i, o + 1) if k == 0 else 0)
        @table(64, m, K + 1)
        def xt2(j: Nat, c: Nat, k: Nat) -> Real:
            u = up(r, node + 384 + j, c)
            o = down(r, node + 384 + j, c)
            return digitt2(j, c, k) if k < K else sum(
                (zt2(j, c, i - o) if o <= i and i < o + (K + 1) else 0) - (digitt2(j, c, i - u) if u <= i and i < u + K else 0)
                for i in range(K + 1 + u + o))
        @table(2 * (32), m, A, P)
        def evt3(j: Nat, c: Nat, a: Nat, p: Nat) -> Real:
            return sum(EV(p, b) * xt2(j, c, T * a + b) for b in range(T))
        @table(32, m, A, P)
        def pwt3(j: Nat, c: Nat, a: Nat, p: Nat) -> Real:
            return sum(sg(kd, c, t) * sum(evt3(2 * j, ia(kd, c, t), b, p) * evt3(2 * j + 1, ib(kd, c, t), a - b, p)
                                          for b in range(a + 1)) for t in range(nt(kd, c)))
        def cot3(j: Nat, c: Nat, a: Nat, b: Nat) -> Real:
            return sum(IN(b, p) * pwt3(j, c, a, p) for p in range(P))
        def cht3(j: Nat, c: Nat, a: Nat) -> Real:
            return sum(xt2(j, c, T * a + b) for b in range(T)) if a < A else xt2(j, c, K)
        @table(32, m, K + 1)
        def zt3(j: Nat, c: Nat, k: Nat) -> Real:
            return (cot3(j, c, k // T, k % T) + (cot3(j, c, k // T - 1, T + k % T) if 0 < k // T else 0)) / TOOM if k < K else (
                sum(cot3(j, c, A - 1, T + b) for b in range(T)) / TOOM
                + sum(sg(kd, c, t) * sum(cht3(2 * j, ia(kd, c, t), a) * sum(cht3(2 * j + 1, ib(kd, c, t), A - b) for b in range(a + 1))
                                         for a in range(A + 1)) for t in range(nt(kd, c))))
        # Products of 8 blocks.
        @table(32, m, K + 1)
        def topt3(j: Nat, c: Nat, k: Nat) -> Real:
            return nearest(zt3(j, c, k), unit(r, node + 448 + j, c, k) * BIG * BIG) if k < K else 0
        @table(32, m, K + 1)
        def midt3(j: Nat, c: Nat, k: Nat) -> Real:
            return nearest(zt3(j, c, k) - topt3(j, c, k), unit(r, node + 448 + j, c, k) * BIG) if k < K else 0
        def carriedt3(j: Nat, c: Nat, i: Nat, o: Nat) -> Real:
            k = place(i, o)
            low = zt3(j, c, k) - topt3(j, c, k) - midt3(j, c, k) if k < K else 0
            return low + midt3(j, c, place(i + 1, o)) + topt3(j, c, place(i + 2, o))
        def digitt3(j: Nat, c: Nat, k: Nat) -> Real:
            i = k + up(r, node + 448 + j, c)
            o = down(r, node + 448 + j, c)
            return carriedt3(j, c, i, o) + (carriedt3(j, c, i, o + 1) if k == 0 else 0)
        @table(32, m, K + 1)
        def xt3(j: Nat, c: Nat, k: Nat) -> Real:
            u = up(r, node + 448 + j, c)
            o = down(r, node + 448 + j, c)
            return digitt3(j, c, k) if k < K else sum(
                (zt3(j, c, i - o) if o <= i and i < o + (K + 1) else 0) - (digitt3(j, c, i - u) if u <= i and i < u + K else 0)
                for i in range(K + 1 + u + o))
        @table(2 * (16), m, A, P)
        def evt4(j: Nat, c: Nat, a: Nat, p: Nat) -> Real:
            … (170 more lines like those above)
                                         for a in range(A + 1)) for t in range(nt(kd, c))))
        def both(j: Nat, c: Nat, k: Nat) -> Real:
            return zt8(0, c, k) if j == 0 else coarse(row(r, s + 1, c), k)
        # Products of 256 blocks.
        @table(2, m, K + 1)
        def topt8(j: Nat, c: Nat, k: Nat) -> Real:
            return nearest(both(j, c, k), unit(r, node + 510 + j, c, k) * BIG * BIG) if k < K else 0
        @table(2, m, K + 1)
        def midt8(j: Nat, c: Nat, k: Nat) -> Real:
            return nearest(both(j, c, k) - topt8(j, c, k), unit(r, node + 510 + j, c, k) * BIG) if k < K else 0
        def carriedt8(j: Nat, c: Nat, i: Nat, o: Nat) -> Real:
            k = place(i, o)
            low = both(j, c, k) - topt8(j, c, k) - midt8(j, c, k) if k < K else 0
            return low + midt8(j, c, place(i + 1, o)) + topt8(j, c, place(i + 2, o))
        def digitt8(j: Nat, c: Nat, k: Nat) -> Real:
            i = k + up(r, node + 510 + j, c)
            o = down(r, node + 510 + j, c)
            return carriedt8(j, c, i, o) + (carriedt8(j, c, i, o + 1) if k == 0 else 0)
        @table(2, m, K + 1)
        def xt8(j: Nat, c: Nat, k: Nat) -> Real:
            u = up(r, node + 510 + j, c)
            o = down(r, node + 510 + j, c)
            return digitt8(j, c, k) if k < K else sum(
                (both(j, c, i - o) if o <= i and i < o + (K + 1) else 0) - (digitt8(j, c, i - u) if u <= i and i < u + K else 0)
                for i in range(K + 1 + u + o))
        @table(2 * (1), m, A, P)
        def evt9(j: Nat, c: Nat, a: Nat, p: Nat) -> Real:
            … (14 more lines like those above)
                                         for a in range(A + 1)) for t in range(nt(kd, c))))
        def miss(c: Nat) -> Real:
            u = up(r, node + 512, c)
            o = down(r, node + 512, c)
            return sum((coarse(row(r, s, c), i - o) if o <= i and i < o + (K + 1) else 0)
                       - (zt9(0, c, i - u) if u <= i and i < u + (K + 1) else 0) for i in range(K + 1 + u + o))
        return 1 if all(m <= c or abs(miss(c)) + sum(
            abs(sum(xt8(0, ia(kd, c, t), k) for k in range(K + 1))) * err(r, s + 1, ib(kd, c, t))
            for t in range(nt(kd, c))) <= err(r, s, c) for c in range(14)) else 0
    return 1 if all(stages(r) <= 4 * a + b or stage(4 * a + b) == 1 for a in range(4) for b in range(4)) else 0

assert all(stages(r) <= 16 and cut(r, 0) == 0 and all(
    cut(r, s) <= cut(r, s + 1) and cut(r, s + 1) <= cut(r, s) + 256 for s in range(stages(r))) for r in range(7))
assert all(run(r) == 1 for r in range(7))
```

The certificate's arrays, by value or by size: row: 7 × 8 × 14; errexp: 7 × 8 × 14; cut: 7 × 8; arg = [[0, 0], [0, 0], [0, 0], [0, 0], [0, 153], [161, 162], [170, 171]]; rawexp: 7 × 4364 × 14; up: 7 × 4364 × 14; down: 7 × 4364 × 14; word: 179 × 237 × 75; negative: 179; hintexp: 179; par = [[3, 4, 5, 6, 7, 8, 9, 10, 11], [12, 13, 14, 15, 16, 17, 18, 19, 20]]; stages = [7, 7, 1, 1, 2, 2, 2].

## Proof

Comments that start with `-->` or `/->` are Lean's own output: what is new in the first goal and its hypotheses before the next tactic, apart from very long entries. In them, … is a subterm that hasn't changed since that goal or hypothesis was last shown.

```lean
/-! ## Prolate spheroidal coordinates, and the Birman–Schwinger bound -/
noncomputable section
namespace TwoCentre
open Set Filter Topology Real

abbrev Conf := Fin 1 → Space

def pt (x y z : ℝ) : Conf := fun _ => !₂[x, y, z]

/-- The distance from the point `(0, 0, c)`. -/
def dst (c : ℝ) (x : Conf) : ℝ := ‖x 0 - !₂[0, 0, c]‖

/-- The potential `V` of two unit charges at `(0, 0, ±a)`. -/
def coulomb (a : ℝ) (x : Conf) : ℝ := 1 / dst (-a) x + 1 / dst a x

/-- The Birman–Schwinger operator `(-a²Δ + s)^(-1/2) (a V) (-a²Δ + s)^(-1/2)` has norm at most `1 / R`.
This is that statement for its quadratic form, at the vectors `(-a²Δ + s)^(1/2) ψ`. -/
def BirmanSchwinger (R s : ℝ) : Prop :=
  ∀ a : ℝ, 0 < a → ∀ ψ : Conf → ℝ, ContDiff ℝ (⊤ : ℕ∞) ψ → HasCompactSupport ψ →
    R * (a * ∫ x, coulomb a x * ψ x ^ 2) ≤ 2 * a ^ 2 * (∫ x, kinetic ψ x) + s * ∫ x, ψ x ^ 2

def sph (a φ ξ η : ℝ) : Conf :=
  pt (a * √(ξ ^ 2 - 1) * √(1 - η ^ 2) * cos φ) (a * √(ξ ^ 2 - 1) * √(1 - η ^ 2) * sin φ) (a * ξ * η)

lemma dst_pt (c x y z : ℝ) : dst c (pt x y z) = √(x ^ 2 + y ^ 2 + (z - c) ^ 2) := by
  simp [dst, pt, EuclideanSpace.norm_eq, Fin.sum_univ_three]

lemma xi_pos {ξ : ℝ} (h : 1 < ξ) : 0 < ξ ^ 2 - 1 := by nlinarith
lemma eta_pos {η : ℝ} (h : η ∈ Ioo (-1 : ℝ) 1) : 0 < 1 - η ^ 2 := by nlinarith [h.1, h.2]

lemma dst_sph {a ξ η : ℝ} (φ : ℝ) (ha : 0 < a) (hξ : 1 < ξ) (hη : η ∈ Ioo (-1 : ℝ) 1) :
    dst (-a) (sph a φ ξ η) = a * (ξ + η) ∧ dst a (sph a φ ξ η) = a * (ξ - η) := by
  constructor <;>
  · rw [sph, dst_pt, sqrt_eq_iff_mul_self_eq (by positivity) (mul_nonneg ha.le (by linarith [hη.1, hη.2]))]
    simp only [mul_pow, sq_sqrt (xi_pos hξ).le, sq_sqrt (eta_pos hη).le, sin_sq]
    ring

lemma hasDeriv_xi {ξ : ℝ} (h : 1 < ξ) : HasDerivAt (fun t => √(t ^ 2 - 1)) (ξ / √(ξ ^ 2 - 1)) ξ := by
  refine (((hasDerivAt_pow 2 ξ).sub_const 1).sqrt (xi_pos h).ne').congr_deriv ?_
  norm_num; ring

lemma hasDeriv_eta {η : ℝ} (h : η ∈ Ioo (-1 : ℝ) 1) :
    HasDerivAt (fun t => √(1 - t ^ 2)) (-η / √(1 - η ^ 2)) η := by
  refine (((hasDerivAt_pow 2 η).const_sub 1).sqrt (eta_pos h).ne').congr_deriv ?_
  norm_num; ring

lemma sph_surj {a : ℝ} (ha : 0 < a) (x y z : ℝ) (hy : y ≠ 0) :
    ∃ φ ∈ Ioo (-π) π, ∃ ξ, 1 < ξ ∧ ∃ η ∈ Ioo (-1 : ℝ) 1, a * √(ξ ^ 2 - 1) * √(1 - η ^ 2) * cos φ = x ∧
      a * √(ξ ^ 2 - 1) * √(1 - η ^ 2) * sin φ = y ∧ a * ξ * η = z := by
  have root : ∀ c : ℝ, ∃ r, 0 < r ∧ (a * r) ^ 2 = x ^ 2 + y ^ 2 + (z + c) ^ 2 := fun c =>
    ⟨√(x ^ 2 + y ^ 2 + (z + c) ^ 2) / a, by positivity, by
      --> c : ℝ  ⊢ (a * (√(x ^ 2 + y ^ 2 + (z + c) ^ 2) / a)) ^ 2 = x ^ 2 + y ^ 2 + (z + c) ^ 2
      rw [mul_div_cancel₀ _ ha.ne', sq_sqrt (by positivity)]⟩
  obtain ⟨r, hr, h1⟩ := root a
  --> r : ℝ;  hr : 0 < r;  h1 : (a * r) ^ 2 = x ^ 2 + y ^ 2 + (z + a) ^ 2
  obtain ⟨t, ht, h2⟩ := root (-a)
  --> t : ℝ;  ht : 0 < t;  h2 : (a * t) ^ 2 = x ^ 2 + y ^ 2 + (z + -a) ^ 2
  obtain ⟨ξ, η, rfl, rfl⟩ : ∃ ξ η, r = ξ + η ∧ t = ξ - η := ⟨(r + t) / 2, (r - t) / 2, by ring, by ring⟩
  obtain rfl : a * ξ * η = z := mul_left_cancel₀ ha.ne' (by linear_combination (h1 - h2) / 4)
  --> ⊢ ∃ φ ∈ Ioo (-π) π, ∃ ξ_1, 1 < ξ_1 ∧ ∃ η_1 ∈ Ioo (-1) 1, a * √(ξ_1 ^ 2 - 1) * √(1 - η_1 ^ 2) * cos φ = x ∧ a * √(ξ_1 ^ 2 - 1) * √(1 - η_1 ^ 2) * sin φ = y ∧ a * ξ_1 * η_1 = a * ξ * η
  have h3 : a ^ 2 * ((ξ ^ 2 - 1) * (1 - η ^ 2)) = x ^ 2 + y ^ 2 := by linear_combination h1
  have h4 : 0 < (ξ ^ 2 - 1) * (1 - η ^ 2) :=
    (mul_pos_iff_of_pos_left (pow_pos ha 2)).1 (by rw [h3]; /-> ⊢ 0 < x ^ 2 + y ^ 2 -/ positivity)
  obtain ⟨h5, h6⟩ := (mul_pos_iff.1 h4).resolve_right fun h => by nlinarith [mul_pos hr ht, h.1, h.2]
  --> h5 : 0 < ξ ^ 2 - 1;  h6 : 0 < 1 - η ^ 2
  have h7 : a * √(ξ ^ 2 - 1) * √(1 - η ^ 2) = ‖(⟨x, y⟩ : ℂ)‖ := by
    rw [Complex.norm_eq_sqrt_sq_add_sq, ← h3, sqrt_mul (sq_nonneg a), sqrt_sq ha.le, sqrt_mul h5.le, mul_assoc]
  refine ⟨Complex.arg ⟨x, y⟩, ⟨Complex.neg_pi_lt_arg _, Complex.arg_lt_pi_iff.2 (Or.inr hy)⟩, ξ, ?_, η, ?_,
    by rw [h7, Complex.norm_mul_cos_arg], by rw [h7, Complex.norm_mul_sin_arg], rfl⟩
  --> ⊢ 1 < ξ
  · exact lt_of_pow_lt_pow_left₀ 2 (by linarith) (by linarith)
  --> ⊢ η ∈ Ioo (-1) 1
  · exact abs_lt.1 ((sq_lt_one_iff_abs_lt_one η).1 (by linarith))

lemma integral_sph {a : ℝ} (ha : 0 < a) (F : Conf → ℝ) :
    ∫ x, F x = ∫ q : ℝ × ℝ × ℝ in Ioo (-π) π ×ˢ Ioi 1 ×ˢ Ioo (-1) 1,
      a ^ 3 * (q.2.1 ^ 2 - q.2.2 ^ 2) * F (sph a q.1 q.2.1 q.2.2) := by
  have e1 : ∫ x, F x = ∫ v : Fin 3 → ℝ, F (pt (v 0) (v 1) (v 2)) := by
    refine ((volume_preserving_funUnique (Fin 1) Space).symm.integral_comp' F).symm.trans ?_
    --> ⊢ ∫ (x : Space), F ((MeasurableEquiv.funUnique (Fin 1) Space).symm x) = …
    rw [← (PiLp.volume_preserving_toLp (Fin 3)).integral_comp (MeasurableEquiv.toLp 2 _).measurableEmbedding]
    --> ⊢ ∫ (x : Fin 3 → ℝ), F (… (WithLp.toLp 2 x)) ∂volume = …
    congr 1; ext v; congr 1; ext i k; /-> v : Fin 3 → ℝ;  i : Fin 1;  k : Fin 3  ⊢ ((MeasurableEquiv.funUnique (Fin 1) Space).symm (WithLp.toLp 2 v) i).ofLp k = (pt (v 0) (v 1) (v 2) i).ofLp k -/ fin_cases k <;> rfl
  let S : Set (Fin 3 → ℝ) := {q | q 0 ∈ Ioo (-π) π ∧ 1 < q 1 ∧ q 2 ∈ Ioo (-1 : ℝ) 1}
  let Φ : (Fin 3 → ℝ) → Fin 3 → ℝ := fun q => ![a * √(q 1 ^ 2 - 1) * √(1 - q 2 ^ 2) * cos (q 0),
    a * √(q 1 ^ 2 - 1) * √(1 - q 2 ^ 2) * sin (q 0), a * q 1 * q 2]
  let M : ℝ → ℝ → ℝ → ℝ → ℝ → Matrix (Fin 3) (Fin 3) ℝ := fun φ ξ η A B =>
    !![-(a * A * B * sin φ), a * (ξ / A) * B * cos φ, a * A * (-η / B) * cos φ;
      a * A * B * cos φ, a * (ξ / A) * B * sin φ, a * A * (-η / B) * sin φ; 0, a * η, a * ξ]
  let Φ' := fun q : Fin 3 → ℝ =>
    (Matrix.toLin' (M (q 0) (q 1) (q 2) √(q 1 ^ 2 - 1) √(1 - q 2 ^ 2))).toContinuousLinearMap
  have hS : MeasurableSet S := (measurable_pi_apply 0 measurableSet_Ioo).inter
    ((measurable_pi_apply 1 measurableSet_Ioi).inter (measurable_pi_apply 2 measurableSet_Ioo))
  have hd : ∀ q ∈ S, HasFDerivWithinAt Φ (Φ' q) S q := by
    rintro q ⟨-, h1, h2⟩
    --> q : Fin 3 → ℝ;  h1 : 1 < q 1;  h2 : q 2 ∈ Ioo (-1) 1
    have c := fun i : Fin 3 => hasFDerivAt_apply (𝕜 := ℝ) i q
    --> c : ∀ (i : Fin 3), HasFDerivAt (fun f => f i) (ContinuousLinearMap.proj i) q
    have ρ := (((hasDeriv_xi h1).comp_hasFDerivAt q (c 1)).const_mul a).mul ((hasDeriv_eta h2).comp_hasFDerivAt q (c 2))
    --> ρ : HasFDerivAt ((fun y => a * ((fun t => √(t ^ 2 - 1)) ∘ fun f => f 1) y) * (fun t => √(1 - t ^ 2)) ∘ fun f => f 2) ((a * ((fun t => √(t ^ 2 - 1)) ∘ fun f => f 1) q) • (-q 2 / √(1 - q 2 ^ 2)) • ContinuousLinearMap.proj 2 + ((fun t => √(1 - t ^ 2)) ∘ fun f => f 2) q • a • (q 1 / √(q 1 ^ 2 - 1)) • ContinuousLinearMap.proj 1) q
    refine (hasFDerivAt_pi'' fun i => ?_).hasFDerivWithinAt
    --> i : Fin 3  ⊢ HasFDerivAt (fun x => Φ x i) (ContinuousLinearMap.proj i ∘SL Φ' q) q
    fin_cases i
    --> ⊢ HasFDerivAt (fun x => Φ x ((fun i => i) ⟨0, ⋯⟩)) (ContinuousLinearMap.proj ((fun i => i) ⟨0, ⋯⟩) ∘SL Φ' q) q
    · refine (ρ.mul (c 0).cos).congr_fderiv ?_
      --> ⊢ ((fun y => a * ((fun t => √(t ^ 2 - 1)) ∘ fun f => f 1) y) * (fun t => √(1 - t ^ 2)) ∘ fun f => f 2) q • -sin (q 0) • ContinuousLinearMap.proj 0 + cos (q 0) • ((a * ((fun t => √(t ^ 2 - 1)) ∘ fun f => f 1) q) • (-q 2 / √(1 - q 2 ^ 2)) • ContinuousLinearMap.proj 2 + ((fun t => √(1 - t ^ 2)) ∘ fun f => f 2) q • a • (q 1 / √(q 1 ^ 2 - 1)) • ContinuousLinearMap.proj 1) = … ∘SL Φ' q
      ext v; simp [Φ', M, dotProduct, Fin.sum_univ_three]; /-> v : Fin 3 → ℝ  ⊢ -(a * √(q 1 ^ 2 - 1) * √(1 - q 2 ^ 2) * (sin (q 0) * v 0)) + (cos (q 0) * (a * √(q 1 ^ 2 - 1) * (-q 2 / √(1 - q 2 ^ 2) * v 2)) + cos (q 0) * (√(1 - q 2 ^ 2) * (a * (q 1 / √(q 1 ^ 2 - 1) * v 1)))) = -(a * √(q 1 ^ 2 - 1) * √(1 - q 2 ^ 2) * sin (q 0) * v 0) + a * (q 1 / √(q 1 ^ 2 - 1)) * √(1 - q 2 ^ 2) * cos (q 0) * v 1 + a * √(q 1 ^ 2 - 1) * (-q 2 / √(1 - q 2 ^ 2)) * cos (q 0) * v 2 -/ ring
    --> ⊢ HasFDerivAt (fun x => Φ x ((fun i => i) ⟨1, ⋯⟩)) (ContinuousLinearMap.proj ((fun i => i) ⟨1, ⋯⟩) ∘SL Φ' q) q
    · refine (ρ.mul (c 0).sin).congr_fderiv ?_
      --> ⊢ ((fun y => a * ((fun t => √(t ^ 2 - 1)) ∘ fun f => f 1) y) * (fun t => √(1 - t ^ 2)) ∘ fun f => f 2) q • cos (q 0) • ContinuousLinearMap.proj 0 + sin (q 0) • ((a * ((fun t => √(t ^ 2 - 1)) ∘ fun f => f 1) q) • (-q 2 / √(1 - q 2 ^ 2)) • ContinuousLinearMap.proj 2 + ((fun t => √(1 - t ^ 2)) ∘ fun f => f 2) q • a • (q 1 / √(q 1 ^ 2 - 1)) • ContinuousLinearMap.proj 1) = … ∘SL Φ' q
      ext v; simp [Φ', M, dotProduct, Fin.sum_univ_three]; /-> v : Fin 3 → ℝ  ⊢ a * √(q 1 ^ 2 - 1) * √(1 - q 2 ^ 2) * (cos (q 0) * v 0) + (sin (q 0) * (a * √(q 1 ^ 2 - 1) * (-q 2 / √(1 - q 2 ^ 2) * v 2)) + sin (q 0) * (√(1 - q 2 ^ 2) * (a * (q 1 / √(q 1 ^ 2 - 1) * v 1)))) = a * √(q 1 ^ 2 - 1) * √(1 - q 2 ^ 2) * cos (q 0) * v 0 + a * (q 1 / √(q 1 ^ 2 - 1)) * √(1 - q 2 ^ 2) * sin (q 0) * v 1 + a * √(q 1 ^ 2 - 1) * (-q 2 / √(1 - q 2 ^ 2)) * sin (q 0) * v 2 -/ ring
    --> ⊢ HasFDerivAt (fun x => Φ x ((fun i => i) ⟨2, ⋯⟩)) (ContinuousLinearMap.proj ((fun i => i) ⟨2, ⋯⟩) ∘SL Φ' q) q
    · refine (((c 1).const_mul a).mul (c 2)).congr_fderiv ?_
      --> ⊢ (a * q 1) • ContinuousLinearMap.proj 2 + q 2 • a • ContinuousLinearMap.proj 1 = … ∘SL Φ' q
      ext v; simp [Φ', M, dotProduct, Fin.sum_univ_three]; /-> v : Fin 3 → ℝ  ⊢ a * q 1 * v 2 + q 2 * (a * v 1) = a * q 2 * v 1 + a * q 1 * v 2 -/ ring
  have hi : InjOn Φ S := by
    rintro q ⟨h0, h1, h2⟩ r ⟨k0, k1, k2⟩ h
    --> q : Fin 3 → ℝ;  h0 : q 0 ∈ Ioo (-π) π;  h1 : 1 < q 1;  h2 : q 2 ∈ Ioo (-1) 1;  r : Fin 3 → ℝ
    --> k0 : r 0 ∈ Ioo (-π) π;  k1 : 1 < r 1;  k2 : r 2 ∈ Ioo (-1) 1;  h : Φ q = Φ r  ⊢ q = r
    have e : sph a (q 0) (q 1) (q 2) = sph a (r 0) (r 1) (r 2) := congrArg (fun v : Fin 3 → ℝ => pt (v 0) (v 1) (v 2)) h
    have d := dst_sph (q 0) ha h1 h2
    --> d : dst (-a) (sph a (q 0) (q 1) (q 2)) = a * (q 1 + q 2) ∧ dst a (sph a (q 0) (q 1) (q 2)) = a * (q 1 - q 2)
    rw [e, (dst_sph (r 0) ha k1 k2).1, (dst_sph (r 0) ha k1 k2).2] at d
    --> d : a * (r 1 + r 2) = a * (q 1 + q 2) ∧ a * (r 1 - r 2) = a * (q 1 - q 2)
    have d1 := mul_left_cancel₀ ha.ne' d.1
    --> d1 : r 1 + r 2 = q 1 + q 2
    have d2 := mul_left_cancel₀ ha.ne' d.2
    --> d2 : r 1 - r 2 = q 1 - q 2
    have e1 : q 1 = r 1 := by linarith
    have e2 : q 2 = r 2 := by linarith
    have ρ : a * √(r 1 ^ 2 - 1) * √(1 - r 2 ^ 2) ≠ 0 := by have := xi_pos k1; have := eta_pos k2; /-> this✝ : 0 < r 1 ^ 2 - 1;  this : 0 < 1 - r 2 ^ 2 -/ positivity
    simp only [Φ, e1, e2] at h
    --> h : ![a * √(r 1 ^ 2 - 1) * √(1 - r 2 ^ 2) * cos (q 0), a * √(r 1 ^ 2 - 1) * √(1 - r 2 ^ 2) * sin (q 0), a * r 1 * r 2] = ![a * √(r 1 ^ 2 - 1) * √(1 - r 2 ^ 2) * cos (r 0), a * √(r 1 ^ 2 - 1) * √(1 - r 2 ^ 2) * sin (r 0), a * r 1 * r 2]
    have hc : cos (q 0) = cos (r 0) := mul_left_cancel₀ ρ (congrFun h 0)
    have hs : sin (q 0) = sin (r 0) := mul_left_cancel₀ ρ (congrFun h 1)
    have e0 : q 0 = r 0 := by
      rw [← Complex.arg_cos_add_sin_mul_I ⟨h0.1, h0.2.le⟩, ← Complex.ofReal_cos, ← Complex.ofReal_sin, hc, hs,
        Complex.ofReal_cos, Complex.ofReal_sin, Complex.arg_cos_add_sin_mul_I ⟨k0.1, k0.2.le⟩]
    ext i; /-> i : Fin 3  ⊢ q i = r i -/ fin_cases i <;> assumption
  have hs : ∀ᵐ v : Fin 3 → ℝ, v ∈ Φ '' S := by
    filter_upwards [Measure.ae_eval_ne (fun _ : Fin 3 => (volume : Measure ℝ)) 1 0] with v hv
    --> v : Fin 3 → ℝ;  hv : v 1 ≠ 0
    obtain ⟨φ, h0, ξ, h1, η, h2, hx, hy, hz⟩ := sph_surj ha (v 0) (v 1) (v 2) hv
    --> φ : ℝ;  h0 : φ ∈ Ioo (-π) π;  ξ : ℝ;  h1 : 1 < ξ;  η : ℝ;  h2 : η ∈ Ioo (-1) 1
    --> hx : a * √(ξ ^ 2 - 1) * √(1 - η ^ 2) * cos φ = v 0
    --> hy : a * √(ξ ^ 2 - 1) * √(1 - η ^ 2) * sin φ = v 1;  hz : a * ξ * η = v 2
    exact ⟨![φ, ξ, η], ⟨h0, h1, h2⟩, by ext i; /-> i : Fin 3  ⊢ Φ ![φ, ξ, η] i = v i -/ fin_cases i <;> assumption⟩
  let e : (Fin 3 → ℝ) ≃ᵐ ℝ × ℝ × ℝ := (MeasurableEquiv.piFinSuccAbove (fun _ => ℝ) 0).trans
    ((MeasurableEquiv.refl ℝ).prodCongr MeasurableEquiv.finTwoArrow)
  have he : MeasurePreserving e := ((MeasurePreserving.id volume).prod (volume_preserving_finTwoArrow ℝ)).comp
    (volume_preserving_piFinSuccAbove (fun _ : Fin 3 => ℝ) 0)
  rw [e1, integral_eq_setIntegral hs, integral_image_eq_integral_abs_det_fderiv_smul volume hS hd hi,
    ← he.setIntegral_preimage_emb e.measurableEmbedding]
  --> ⊢ ∫ (x : Fin 3 → ℝ) in S, |(Φ' x).det| • F (pt (Φ x 0) (Φ x 1) (Φ x 2)) = ∫ (x : Fin 3 → ℝ) in ⇑e ⁻¹' Ioo (-π) π ×ˢ Ioi 1 ×ˢ Ioo (-1) 1, a ^ 3 * ((e x).2.1 ^ 2 - (e x).2.2 ^ 2) * F (sph a (e x).1 (e x).2.1 (e x).2.2) ∂volume
  refine setIntegral_congr_fun hS fun q ⟨_, h1, h2⟩ => congrArg (· * F (sph a (q 0) (q 1) (q 2))) ?_
  --> q : Fin 3 → ℝ;  x✝ : q ∈ S;  left✝ : q 0 ∈ Ioo (-π) π;  h1 : 1 < q 1;  h2 : q 2 ∈ Ioo (-1) 1
  --> ⊢ |(Φ' q).det| = a ^ 3 * ((e q).2.1 ^ 2 - (e q).2.2 ^ 2)
  have det : ∀ φ ξ η A B, A ≠ 0 → B ≠ 0 → (M φ ξ η A B).det = -(a ^ 3 * (ξ ^ 2 * B ^ 2 + η ^ 2 * A ^ 2) * (sin φ ^ 2 + cos φ ^ 2)) := by
    intro φ ξ η A B hA hB
    --> φ ξ η A B : ℝ;  hA : A ≠ 0;  hB : B ≠ 0
    simp [M, Matrix.det_fin_three, -sin_sq_add_cos_sq]; field_simp; /-> ⊢ sin φ ^ 2 * (-(B ^ 2 * ξ ^ 2) + -(A ^ 2 * η ^ 2)) - B ^ 2 * ξ ^ 2 * cos φ ^ 2 + -(A ^ 2 * η ^ 2 * cos φ ^ 2) = -((B ^ 2 * ξ ^ 2 + A ^ 2 * η ^ 2) * (sin φ ^ 2 + cos φ ^ 2)) -/ ring
  change |LinearMap.det (Matrix.toLin' _)| = a ^ 3 * (q 1 ^ 2 - q 2 ^ 2)
  --> ⊢ |LinearMap.det (Matrix.toLin' (M (q 0) (q 1) (q 2) √(q 1 ^ 2 - 1) √(1 - q 2 ^ 2)))| = a ^ 3 * (q 1 ^ 2 - q 2 ^ 2)
  have := xi_pos h1; have := eta_pos h2
  --> this✝ : 0 < q 1 ^ 2 - 1;  this : 0 < 1 - q 2 ^ 2
  rw [LinearMap.det_toLin', det _ _ _ _ _ (by positivity) (by positivity), abs_neg, abs_of_nonneg (by positivity),
    sin_sq_add_cos_sq, sq_sqrt (by positivity), sq_sqrt (by positivity)]
  --> ⊢ a ^ 3 * (q 1 ^ 2 * (1 - q 2 ^ 2) + q 2 ^ 2 * (q 1 ^ 2 - 1)) * 1 = a ^ 3 * (q 1 ^ 2 - q 2 ^ 2)
  ring

def box (L : ℝ) : Measure (ℝ × ℝ × ℝ) :=
  (volume.restrict (Ioo (-π) π)).prod ((volume.restrict (Ioo 1 L)).prod (volume.restrict (Ioo (-1) 1)))

lemma box_eq (L : ℝ) : box L = volume.restrict (Ioo (-π) π ×ˢ Ioo 1 L ×ˢ Ioo (-1) 1) := by
  rw [box, Measure.prod_restrict, Measure.prod_restrict]; /-> ⊢ (volume.prod (volume.prod volume)).restrict … = volume.restrict (Ioo (-π) π ×ˢ Ioo 1 L ×ˢ Ioo (-1) 1) -/ rfl

lemma box_integrable {L : ℝ} {f : ℝ × ℝ × ℝ → ℝ} (h : Continuous f) : Integrable f (box L) := by
  rw [box_eq]
  --> ⊢ Integrable f (volume.restrict (Ioo (-π) π ×ˢ Ioo 1 L ×ˢ Ioo (-1) 1))
  exact (h.continuousOn.integrableOn_compact (isCompact_Icc.prod (isCompact_Icc.prod isCompact_Icc))).mono_set
    (Set.prod_mono Ioo_subset_Icc_self (Set.prod_mono Ioo_subset_Icc_self Ioo_subset_Icc_self))

lemma face_integrable {a b c d : ℝ} {f : ℝ × ℝ → ℝ} (h : Continuous f) :
    Integrable f ((volume.restrict (Ioo a b)).prod (volume.restrict (Ioo c d))) := by
  rw [Measure.prod_restrict]
  --> ⊢ Integrable f ((volume.prod volume).restrict (Ioo a b ×ˢ Ioo c d))
  exact (h.continuousOn.integrableOn_compact (isCompact_Icc.prod isCompact_Icc)).mono_set
    (Set.prod_mono Ioo_subset_Icc_self Ioo_subset_Icc_self)

lemma box_congr {L : ℝ} {f g : ℝ × ℝ × ℝ → ℝ}
    (h : ∀ φ ξ η, 1 < ξ → η ∈ Ioo (-1 : ℝ) 1 → f (φ, ξ, η) = g (φ, ξ, η)) : ∫ q, f q ∂box L = ∫ q, g q ∂box L := by
  rw [box_eq]
  --> ⊢ ∫ (q : ℝ × ℝ × ℝ) in Ioo (-π) π ×ˢ Ioo 1 L ×ˢ Ioo (-1) 1, f q ∂volume = ∫ (q : ℝ × ℝ × ℝ) in Ioo (-π) π ×ˢ Ioo 1 L ×ˢ Ioo (-1) 1, g q ∂volume
  exact setIntegral_congr_fun (by measurability) fun q hq => h _ _ _ hq.2.1.1 hq.2.2

def dir (k : Fin 3) : Conf := Pi.single 0 (EuclideanSpace.single k 1)

lemma pt_eq (x y z : ℝ) : pt x y z = x • dir 0 + y • dir 1 + z • dir 2 := by
  ext i k; fin_cases i; /-> k : Fin 3  ⊢ (pt x y z ((fun i => i) ⟨0, ⋯⟩)).ofLp k = ((x • dir 0 + y • dir 1 + z • dir 2) ((fun i => i) ⟨0, ⋯⟩)).ofLp k -/ fin_cases k <;> simp [pt, dir]

@[fun_prop] lemma continuous_sph {X : Type} [TopologicalSpace X] (a : ℝ) {f g h : X → ℝ} (hf : Continuous f)
    (hg : Continuous g) (hh : Continuous h) : Continuous fun x => sph a (f x) (g x) (h x) := by
  simp only [sph, pt_eq]; /-> ⊢ Continuous[inst✝, _] fun x => (a * √(g x ^ 2 - 1) * √(1 - h x ^ 2) * cos (f x)) • dir 0 + (a * √(g x ^ 2 - 1) * √(1 - h x ^ 2) * sin (f x)) • dir 1 + (a * g x * h x) • dir 2 -/ fun_prop

section
variable (a : ℝ) (ψ : Conf → ℝ) (φ ξ η : ℝ)
def grad (k : Fin 3) : ℝ := fderiv ℝ ψ (sph a φ ξ η) (dir k)
def gradRho : ℝ := cos φ * grad a ψ φ ξ η 0 + sin φ * grad a ψ φ ξ η 1
def gradPhi : ℝ := a * (cos φ * grad a ψ φ ξ η 1 - sin φ * grad a ψ φ ξ η 0)
def gradXi : ℝ := a * (ξ * √(1 - η ^ 2) * gradRho a ψ φ ξ η + √(ξ ^ 2 - 1) * η * grad a ψ φ ξ η 2)
def gradEta : ℝ := a * (√(1 - η ^ 2) * ξ * grad a ψ φ ξ η 2 - η * √(ξ ^ 2 - 1) * gradRho a ψ φ ξ η)
end

lemma sph_continuous (a : ℝ) {ψ : Conf → ℝ} (h : ContDiff ℝ (⊤ : ℕ∞) ψ) :
    (Continuous fun q : ℝ × ℝ × ℝ => ψ (sph a q.1 q.2.1 q.2.2)) ∧
    (Continuous fun q : ℝ × ℝ × ℝ => gradXi a ψ q.1 q.2.1 q.2.2) ∧
    (Continuous fun q : ℝ × ℝ × ℝ => gradEta a ψ q.1 q.2.1 q.2.2) ∧
    (Continuous fun q : ℝ × ℝ × ℝ => gradPhi a ψ q.1 q.2.1 q.2.2) := by
  have := h.continuous_fderiv (by simp)
  --> this : Continuous (fderiv ℝ ψ)
  have := h.continuous
  --> this : Continuous ψ
  simp only [gradXi, gradEta, gradPhi, gradRho, grad, sph, pt_eq]
  refine ⟨?_, ?_, ?_, ?_⟩ <;> fun_prop

lemma sph_derivs (a : ℝ) {ψ : Conf → ℝ} (h : ContDiff ℝ (⊤ : ℕ∞) ψ) (φ : ℝ) {ξ η : ℝ} (hξ : 1 < ξ)
    (hη : η ∈ Ioo (-1 : ℝ) 1) :
    HasDerivAt (fun t => ψ (sph a φ t η)) (gradXi a ψ φ ξ η / √(ξ ^ 2 - 1)) ξ ∧
    HasDerivAt (fun t => ψ (sph a φ ξ t)) (gradEta a ψ φ ξ η / √(1 - η ^ 2)) η ∧
    HasDerivAt (fun t => ψ (sph a t ξ η)) (√(ξ ^ 2 - 1) * √(1 - η ^ 2) * gradPhi a ψ φ ξ η) φ := by
  have key : ∀ {x y z : ℝ → ℝ} {x' y' z' t : ℝ}, HasDerivAt x x' t → HasDerivAt y y' t → HasDerivAt z z' t →
      HasDerivAt (fun t => ψ (pt (x t) (y t) (z t))) (fderiv ℝ ψ (pt (x t) (y t) (z t)) (x' • dir 0 + y' • dir 1 + z' • dir 2)) t := by
    intro x y z x' y' z' t hx hy hz
    --> x y z : ℝ → ℝ;  x' y' z' t : ℝ;  hx : HasDerivAt x x' t;  hy : HasDerivAt y y' t
    --> hz : HasDerivAt z z' t
    simp only [pt_eq]
    --> ⊢ HasDerivAt (fun t => ψ (x t • dir 0 + y t • dir 1 + z t • dir 2)) ((fderiv ℝ ψ (x t • dir 0 + y t • dir 1 + z t • dir 2)) …) t
    exact (h.differentiable (by simp) _).hasFDerivAt.comp_hasDerivAt t
      (((hx.smul_const _).add (hy.smul_const _)).add (hz.smul_const _))
  have := sqrt_pos.2 (xi_pos hξ); have := sqrt_pos.2 (eta_pos hη)
  --> this✝ : 0 < √(ξ ^ 2 - 1);  this : 0 < √(1 - η ^ 2)
  have r1 := ((hasDeriv_xi hξ).const_mul a).mul_const √(1 - η ^ 2)
  --> r1 : HasDerivAt (fun y => a * √(y ^ 2 - 1) * √(1 - η ^ 2)) (a * (ξ / √(ξ ^ 2 - 1)) * √(1 - η ^ 2)) ξ
  have r2 := (hasDeriv_eta hη).const_mul (a * √(ξ ^ 2 - 1))
  --> r2 : HasDerivAt (fun y => a * √(ξ ^ 2 - 1) * √(1 - y ^ 2)) (a * √(ξ ^ 2 - 1) * (-η / √(1 - η ^ 2))) η
  refine ⟨(key (r1.mul_const _) (r1.mul_const _) (((hasDerivAt_id' ξ).const_mul a).mul_const η)).congr_deriv ?_,
    (key (r2.mul_const _) (r2.mul_const _) ((hasDerivAt_id' η).const_mul (a * ξ))).congr_deriv ?_,
    (key ((hasDerivAt_cos φ).const_mul _) ((hasDerivAt_sin φ).const_mul _) (hasDerivAt_const φ _)).congr_deriv ?_⟩ <;>
  · simp only [gradXi, gradEta, gradPhi, gradRho, grad, sph, map_add, map_smul, smul_eq_mul]
    field_simp
    try ring

/-- The kinetic, potential and overlap integrals in spheroidal coordinates. -/
lemma form_sph {a L : ℝ} (ha : 0 < a) {ψ : Conf → ℝ}
    (hL : ∀ φ ξ η, 1 < ξ → η ∈ Ioo (-1 : ℝ) 1 → L ≤ ξ → ψ =ᶠ[𝓝 (sph a φ ξ η)] 0) (α β γ : ℝ) :
    ∫ x, α * kinetic ψ x + β * (coulomb a x * ψ x ^ 2) + γ * ψ x ^ 2 =
    ∫ q, α * (a / 2 * (gradXi a ψ q.1 q.2.1 q.2.2 ^ 2 + gradEta a ψ q.1 q.2.1 q.2.2 ^ 2 +
      (q.2.1 ^ 2 - q.2.2 ^ 2) * gradPhi a ψ q.1 q.2.1 q.2.2 ^ 2)) + β * (2 * a ^ 2 * q.2.1 * ψ (sph a q.1 q.2.1 q.2.2) ^ 2) +
      γ * (a ^ 3 * (q.2.1 ^ 2 - q.2.2 ^ 2) * ψ (sph a q.1 q.2.1 q.2.2) ^ 2) ∂box L := by
  rw [integral_sph ha, setIntegral_eq_of_subset_of_forall_diff_eq_zero (s := Ioo (-π) π ×ˢ Ioo 1 L ×ˢ Ioo (-1) 1)
    (by measurability) (Set.prod_mono le_rfl (Set.prod_mono Ioo_subset_Ioi_self le_rfl)), ← box_eq]
  --> ⊢ ∫ (x : ℝ × ℝ × ℝ), a ^ 3 * (x.2.1 ^ 2 - x.2.2 ^ 2) * (α * kinetic ψ (sph a x.1 x.2.1 x.2.2) + β * (coulomb a (sph a x.1 x.2.1 x.2.2) * ψ (sph a x.1 x.2.1 x.2.2) ^ 2) + γ * ψ (sph a x.1 x.2.1 x.2.2) ^ 2) ∂box L = …
  · refine box_congr fun φ ξ η hξ hη => ?_
    --> φ ξ η : ℝ;  hξ : 1 < ξ;  hη : η ∈ Ioo (-1) 1  ⊢ (long)
    have k : kinetic ψ (sph a φ ξ η) = (grad a ψ φ ξ η 0 ^ 2 + grad a ψ φ ξ η 1 ^ 2 + grad a ψ φ ξ η 2 ^ 2) / 2 := by
      simp only [kinetic, Fin.sum_univ_one, Fin.sum_univ_three, grad, dir]; ring
    have g : gradXi a ψ φ ξ η ^ 2 + gradEta a ψ φ ξ η ^ 2 + (ξ ^ 2 - η ^ 2) * gradPhi a ψ φ ξ η ^ 2 =
        2 * a ^ 2 * (ξ ^ 2 - η ^ 2) * kinetic ψ (sph a φ ξ η) := by
      have h1 := sq_sqrt (xi_pos hξ).le
      --> h1 : √(ξ ^ 2 - 1) ^ 2 = ξ ^ 2 - 1
      have h2 := sq_sqrt (eta_pos hη).le
      --> h2 : √(1 - η ^ 2) ^ 2 = 1 - η ^ 2
      have h3 := sin_sq_add_cos_sq φ
      --> h3 : sin φ ^ 2 + cos φ ^ 2 = 1
      simp only [k, gradXi, gradEta, gradPhi, gradRho]
      generalize √(ξ ^ 2 - 1) = A at *; generalize √(1 - η ^ 2) = B at *
      --> A : ℝ;  h1 : A ^ 2 = ξ ^ 2 - 1;  B : ℝ;  h2 : B ^ 2 = 1 - η ^ 2
      --> ⊢ (a * (ξ * B * (cos φ * grad a ψ φ ξ η 0 + sin φ * grad a ψ φ ξ η 1) + A * η * grad a ψ φ ξ η 2)) ^ 2 + (a * (B * ξ * grad a ψ φ ξ η 2 - η * A * (cos φ * grad a ψ φ ξ η 0 + sin φ * grad a ψ φ ξ η 1))) ^ 2 + (ξ ^ 2 - η ^ 2) * (a * (cos φ * grad a ψ φ ξ η 1 - sin φ * grad a ψ φ ξ η 0)) ^ 2 = 2 * a ^ 2 * (ξ ^ 2 - η ^ 2) * ((grad a ψ φ ξ η 0 ^ 2 + grad a ψ φ ξ η 1 ^ 2 + grad a ψ φ ξ η 2 ^ 2) / 2)
      grind
    have : ξ + η ≠ 0 := by linarith [hη.1]
    have : ξ - η ≠ 0 := by linarith [hη.2]
    simp only [g, coulomb, dst_sph φ ha hξ hη]
    --> ⊢ a ^ 3 * (ξ ^ 2 - η ^ 2) * (α * kinetic ψ (sph a φ ξ η) + β * ((1 / (a * (ξ + η)) + 1 / (a * (ξ - η))) * ψ (sph a φ ξ η) ^ 2) + γ * ψ (sph a φ ξ η) ^ 2) = α * (a / 2 * (2 * a ^ 2 * (ξ ^ 2 - η ^ 2) * kinetic ψ (sph a φ ξ η))) + β * (2 * a ^ 2 * ξ * ψ (sph a φ ξ η) ^ 2) + γ * (a ^ 3 * (ξ ^ 2 - η ^ 2) * ψ (sph a φ ξ η) ^ 2)
    field_simp; /-> ⊢ (ξ ^ 2 - η ^ 2) * (a * α * kinetic ψ (sph a φ ξ η) * (ξ + η) * (ξ - η) + β * (ξ - η + (ξ + η)) * ψ (sph a φ ξ η) ^ 2 + a * (ξ + η) * (ξ - η) * ψ (sph a φ ξ η) ^ 2 * γ) = (ξ + η) * (ξ - η) * (a * (ξ ^ 2 - η ^ 2) * α * kinetic ψ (sph a φ ξ η) + ξ * β * ψ (sph a φ ξ η) ^ 2 * 2 + a * (ξ ^ 2 - η ^ 2) * ψ (sph a φ ξ η) ^ 2 * γ) -/ ring
  --> ⊢ ∀ x ∈ Ioo (-π) π ×ˢ Ioi 1 ×ˢ Ioo (-1) 1 \ Ioo (-π) π ×ˢ Ioo 1 L ×ˢ Ioo (-1) 1, a ^ 3 * (x.2.1 ^ 2 - x.2.2 ^ 2) * (α * kinetic ψ (sph a x.1 x.2.1 x.2.2) + β * (coulomb a (sph a x.1 x.2.1 x.2.2) * ψ (sph a x.1 x.2.1 x.2.2) ^ 2) + γ * ψ (sph a x.1 x.2.1 x.2.2) ^ 2) = 0
  · rintro ⟨φ, ξ, η⟩ ⟨⟨h0, h1, h2⟩, h⟩
    --> φ ξ η : ℝ;  h : (φ, ξ, η) ∉ Ioo (-π) π ×ˢ Ioo 1 L ×ˢ Ioo (-1) 1;  h0 : (φ, ξ, η).1 ∈ Ioo (-π) π
    --> h1 : (φ, ξ, η).2.1 ∈ Ioi 1;  h2 : (φ, ξ, η).2.2 ∈ Ioo (-1) 1
    --> ⊢ a ^ 3 * ((φ, ξ, η).2.1 ^ 2 - (φ, ξ, η).2.2 ^ 2) * (α * kinetic ψ (sph a (φ, ξ, η).1 (φ, ξ, η).2.1 (φ, ξ, η).2.2) + β * (coulomb a (sph a (φ, ξ, η).1 (φ, ξ, η).2.1 (φ, ξ, η).2.2) * ψ (sph a (φ, ξ, η).1 (φ, ξ, η).2.1 (φ, ξ, η).2.2) ^ 2) + γ * ψ (sph a (φ, ξ, η).1 (φ, ξ, η).2.1 (φ, ξ, η).2.2) ^ 2) = 0
    have e := hL φ ξ η h1 h2 (not_lt.1 fun k => h ⟨h0, ⟨h1, k⟩, h2⟩)
    --> e : ψ =ᶠ[𝓝 (sph a φ ξ η)] 0
    simp [kinetic, e.fderiv_eq, e.eq_of_nhds]

lemma exists_cutoff {a : ℝ} (ha : 0 < a) {ψ : Conf → ℝ} (h : HasCompactSupport ψ) :
    ∃ L, 1 < L ∧ ∀ φ ξ η, 1 < ξ → η ∈ Ioo (-1 : ℝ) 1 → L ≤ ξ → ψ =ᶠ[𝓝 (sph a φ ξ η)] 0 := by
  obtain ⟨B, hB⟩ := h.bddAbove_image (f := fun x => (dst (-a) x + dst a x) / (2 * a)) (by unfold dst; /-> ⊢ ContinuousOn (fun x => (‖x 0 - !₂[0, 0, -a]‖ + ‖x 0 - !₂[0, 0, a]‖) / (2 * a)) (tsupport ψ) -/ fun_prop)
  --> B : ℝ;  hB : B ∈ upperBounds ((fun x => (dst (-a) x + dst a x) / (2 * a)) '' tsupport ψ)
  refine ⟨max 2 (B + 1), by simp, fun φ ξ η h1 h2 h3 => notMem_tsupport_iff_eventuallyEq.1 fun m => ?_⟩
  --> φ ξ η : ℝ;  h1 : 1 < ξ;  h2 : η ∈ Ioo (-1) 1;  h3 : max 2 (B + 1) ≤ ξ;  m : sph a φ ξ η ∈ tsupport ψ
  --> ⊢ False
  have := hB (mem_image_of_mem _ m)
  --> this : (dst (-a) (sph a φ ξ η) + dst a (sph a φ ξ η)) / (2 * a) ≤ B
  simp only [dst_sph φ ha h1 h2] at this
  --> this : (a * (ξ + η) + a * (ξ - η)) / (2 * a) ≤ B
  rw [div_le_iff₀ (by positivity)] at this
  --> this : a * (ξ + η) + a * (ξ - η) ≤ B * (2 * a)
  nlinarith [le_max_right 2 (B + 1)]

lemma form_linear {a : ℝ} (ha : 0 < a) {ψ : Conf → ℝ} (h : ContDiff ℝ (⊤ : ℕ∞) ψ) (hc : HasCompactSupport ψ) (α β γ : ℝ) :
    ∫ x, α * kinetic ψ x + β * (coulomb a x * ψ x ^ 2) + γ * ψ x ^ 2 =
      α * (∫ x, kinetic ψ x) + β * (∫ x, coulomb a x * ψ x ^ 2) + γ * ∫ x, ψ x ^ 2 := by
  obtain ⟨L, -, hL⟩ := exists_cutoff ha hc
  --> L : ℝ;  hL : ∀ (φ ξ η : ℝ), 1 < ξ → η ∈ Ioo (-1) 1 → L ≤ ξ → ψ =ᶠ[𝓝 (sph a φ ξ η)] 0
  obtain ⟨c0, c1, c2, c3⟩ := sph_continuous a h
  --> c0 : Continuous fun q => ψ (sph a q.1 q.2.1 q.2.2)
  --> c1 : Continuous fun q => gradXi a ψ q.1 q.2.1 q.2.2
  --> c2 : Continuous fun q => gradEta a ψ q.1 q.2.1 q.2.2
  --> c3 : Continuous fun q => gradPhi a ψ q.1 q.2.1 q.2.2
  have cψ := h.continuous
  --> cψ : Continuous ψ
  have h1 := form_sph ha hL 1 0 0
  --> h1 : ∫ (x : Fin 1 → Space), 1 * kinetic ψ x + 0 * (coulomb a x * ψ x ^ 2) + 0 * ψ x ^ 2 = ∫ (q : ℝ × ℝ × ℝ), 1 * (a / 2 * (gradXi a ψ q.1 q.2.1 q.2.2 ^ 2 + gradEta a ψ q.1 q.2.1 q.2.2 ^ 2 + (q.2.1 ^ 2 - q.2.2 ^ 2) * gradPhi a ψ q.1 q.2.1 q.2.2 ^ 2)) + 0 * (2 * a ^ 2 * q.2.1 * ψ (sph a q.1 q.2.1 q.2.2) ^ 2) + 0 * (a ^ 3 * (q.2.1 ^ 2 - q.2.2 ^ 2) * ψ (sph a q.1 q.2.1 q.2.2) ^ 2) ∂box L
  have h2 := form_sph ha hL 0 1 0
  --> h2 : ∫ (x : Fin 1 → Space), 0 * kinetic ψ x + 1 * (coulomb a x * ψ x ^ 2) + 0 * ψ x ^ 2 = ∫ (q : ℝ × ℝ × ℝ), 0 * (a / 2 * (gradXi a ψ q.1 q.2.1 q.2.2 ^ 2 + gradEta a ψ q.1 q.2.1 q.2.2 ^ 2 + (q.2.1 ^ 2 - q.2.2 ^ 2) * gradPhi a ψ q.1 q.2.1 q.2.2 ^ 2)) + 1 * (2 * a ^ 2 * q.2.1 * ψ (sph a q.1 q.2.1 q.2.2) ^ 2) + 0 * (a ^ 3 * (q.2.1 ^ 2 - q.2.2 ^ 2) * ψ (sph a q.1 q.2.1 q.2.2) ^ 2) ∂box L
  have h3 := form_sph ha hL 0 0 1
  --> h3 : ∫ (x : Fin 1 → Space), 0 * kinetic ψ x + 0 * (coulomb a x * ψ x ^ 2) + 1 * ψ x ^ 2 = ∫ (q : ℝ × ℝ × ℝ), 0 * (a / 2 * (gradXi a ψ q.1 q.2.1 q.2.2 ^ 2 + gradEta a ψ q.1 q.2.1 q.2.2 ^ 2 + (q.2.1 ^ 2 - q.2.2 ^ 2) * gradPhi a ψ q.1 q.2.1 q.2.2 ^ 2)) + 0 * (2 * a ^ 2 * q.2.1 * ψ (sph a q.1 q.2.1 q.2.2) ^ 2) + 1 * (a ^ 3 * (q.2.1 ^ 2 - q.2.2 ^ 2) * ψ (sph a q.1 q.2.1 q.2.2) ^ 2) ∂box L
  simp only [one_mul, zero_mul, add_zero, zero_add] at h1 h2 h3
  --> h1 : ∫ (x : Fin 1 → Space), kinetic ψ x = ∫ (q : ℝ × ℝ × ℝ), a / 2 * … ∂box L
  --> h2 : ∫ (x : Fin 1 → Space), coulomb a x * ψ x ^ 2 = ∫ (q : ℝ × ℝ × ℝ), 2 * a ^ 2 * q.2.1 * ψ (sph a q.1 q.2.1 q.2.2) ^ 2 ∂box L
  --> h3 : ∫ (x : Fin 1 → Space), ψ x ^ 2 = ∫ (q : ℝ × ℝ × ℝ), a ^ 3 * (q.2.1 ^ 2 - q.2.2 ^ 2) * ψ (sph a q.1 q.2.1 q.2.2) ^ 2 ∂box L
  rw [form_sph ha hL, h1, h2, h3, ← integral_const_mul, ← integral_const_mul, ← integral_const_mul,
    ← integral_add, ← integral_add] <;> apply box_integrable <;> fun_prop

/-- The Birman–Schwinger principle: there is no energy below the threshold exactly when the norm bound holds. -/
theorem birmanSchwinger_principle {Z r : ℝ} (hr : 0 < r) :
    TotalEnergyAtLeast 1 1 [(Z, !₂[0, 0, -r / 2]), (Z, !₂[0, 0, r / 2])] (-Z ^ 2 / 2) ↔
    ∀ ψ : Conf → ℝ, ContDiff ℝ (⊤ : ℕ∞) ψ → HasCompactSupport ψ →
      Z * r * (r / 2 * ∫ x, coulomb (r / 2) x * ψ x ^ 2) ≤
        2 * (r / 2) ^ 2 * (∫ x, kinetic ψ x) + ((Z * r) ^ 2 / 4 + Z * (Z * r) / 2) * ∫ x, ψ x ^ 2 := by
  have rep : nuclearRepulsion [(Z, !₂[0, 0, -r / 2]), (Z, !₂[0, 0, r / 2])] = Z * Z / r := by
    have : ‖(!₂[0, 0, -r / 2] : Space) - !₂[0, 0, r / 2]‖ = r :=
      (dst_pt (r / 2) 0 0 (-r / 2)).trans ((congrArg _ (by ring)).trans (sqrt_sq hr.le))
    simp [nuclearRepulsion, this]
  refine forall_congr' fun ψ => forall_congr' fun h => forall_congr' fun hc => ?_
  --> ψ : (Fin 1 → Space) → ℝ;  h : ContDiff ℝ (↑⊤) ψ;  hc : HasCompactSupport ψ
  --> ⊢ (∀ (i j : Fin 1), i ≠ j → (↑i < 1 ↔ ↑j < 1) → ∀ (x : Fin 1 → Space), ψ (x ∘ ⇑(Equiv.swap i j)) = -ψ x) → (-Z ^ 2 / 2 - nuclearRepulsion …) * ∫ (x : Fin 1 → Space), ψ x ^ 2 ≤ ∫ (x : Fin 1 → Space), kinetic ψ x + potential [(Z, !₂[0, 0, -r / 2]), (Z, !₂[0, 0, r / 2])] x * ψ x ^ 2 ↔ …
  rw [imp_iff_right fun i j hij => (hij (Subsingleton.elim i j)).elim, rep]
  --> ⊢ (-Z ^ 2 / 2 - Z * Z / r) * ∫ (x : Fin 1 → Space), ψ x ^ 2 ≤ … ↔ …
  have e : ∀ x, kinetic ψ x + potential [(Z, !₂[0, 0, -r / 2]), (Z, !₂[0, 0, r / 2])] x * ψ x ^ 2 =
      1 * kinetic ψ x + -Z * (coulomb (r / 2) x * ψ x ^ 2) + 0 * ψ x ^ 2 := fun x => by
    --> x : Fin 1 → Space  ⊢ … = 1 * kinetic ψ x + -Z * (coulomb (r / 2) x * ψ x ^ 2) + 0 * ψ x ^ 2
    have : Finset.Iio (0 : Fin 1) = ∅ := rfl
    simp [potential, coulomb, dst, neg_div, this]; /-> ⊢ (-(Z / ‖x 0 - !₂[0, 0, r / 2]‖) + -(Z / ‖x 0 - !₂[0, 0, -(r / 2)]‖)) * ψ x ^ 2 = -(Z * ((‖x 0 - !₂[0, 0, -(r / 2)]‖⁻¹ + ‖x 0 - !₂[0, 0, r / 2]‖⁻¹) * ψ x ^ 2)) -/ ring
  rw [integral_congr_ae (.of_forall e), form_linear (half_pos hr) h hc, ← sub_nonneg, ← sub_nonneg (b := Z * r * _),
    ← mul_nonneg_iff_of_pos_left (show 0 < r ^ 2 / 2 by positivity)]
  --> ⊢ 0 ≤ r ^ 2 / 2 * ((((1 * ∫ (x : Fin 1 → Space), kinetic ψ x) + -Z * …) + 0 * ∫ (x : Conf), ψ x ^ 2) - (-Z ^ 2 / 2 - Z * Z / r) * ∫ (x : Fin 1 → Space), ψ x ^ 2) ↔ 0 ≤ (… + …) - Z * r * (r / 2 * ∫ (x : Conf), coulomb (r / 2) x * ψ x ^ 2)
  refine iff_of_eq (congrArg _ ?_)
  --> ⊢ r ^ 2 / 2 * ((((1 * ∫ (x : Fin 1 → Space), kinetic ψ x) + -Z * ∫ (x : Conf), coulomb (r / 2) x * ψ x ^ 2) + 0 * ∫ (x : Conf), ψ x ^ 2) - (-Z ^ 2 / 2 - Z * Z / r) * ∫ (x : Fin 1 → Space), ψ x ^ 2) = ((2 * (r / 2) ^ 2 * ∫ (x : Fin 1 → Space), kinetic ψ x) + ((Z * r) ^ 2 / 4 + Z * (Z * r) / 2) * ∫ (x : Conf), ψ x ^ 2) - Z * r * (r / 2 * ∫ (x : Conf), coulomb (r / 2) x * ψ x ^ 2)
  field_simp; /-> ⊢ (r * 2 * ((∫ (x : Fin 1 → Space), kinetic ψ x) + -(Z * …) + 0 * ∫ (x : Conf), ψ x ^ 2) - (Z ^ 2 * ∫ (x : Conf), ψ x ^ 2) * (-r - 2)) * 4 = 2 * ((r * ∫ (x : Fin 1 → Space), kinetic ψ x) * 4 + (Z ^ 2 * ∫ (x : Conf), ψ x ^ 2) * (r * 2 + 4) - (r * Z * …) * 4) -/ ring

def Rad (R s A : ℝ) : Prop := ∀ L : ℝ, 1 < L → ∀ f G : ℝ → ℝ, Continuous f → Continuous G → f L = 0 →
  (∀ x, 1 < x → HasDerivAt f (G x / √(x ^ 2 - 1)) x) → 0 ≤ ∫ x in Ioo 1 L, G x ^ 2 + (s * x ^ 2 - 2 * R * x - A) * f x ^ 2

def Ang (s A : ℝ) : Prop := ∀ f G : ℝ → ℝ, Continuous f → Continuous G →
  (∀ x ∈ Ioo (-1 : ℝ) 1, HasDerivAt f (G x / √(1 - x ^ 2)) x) → 0 ≤ ∫ x in Ioo (-1) 1, G x ^ 2 + (A - s * x ^ 2) * f x ^ 2

/-- Separation of variables. -/
theorem separate {R s A : ℝ} (hR : Rad R s A) (hA : Ang s A) : BirmanSchwinger R s := by
  intro a ha ψ h hc
  --> a : ℝ;  ha : 0 < a;  ψ : Conf → ℝ;  h : ContDiff ℝ (↑⊤) ψ;  hc : HasCompactSupport ψ
  --> ⊢ R * (a * ∫ (x : Conf), coulomb a x * ψ x ^ 2) ≤ (2 * a ^ 2 * ∫ (x : Fin 1 → Space), kinetic ψ x) + s * ∫ (x : Conf), ψ x ^ 2
  obtain ⟨L, L1, hL⟩ := exists_cutoff ha hc
  --> L : ℝ;  L1 : 1 < L;  hL : ∀ (φ ξ η : ℝ), 1 < ξ → η ∈ Ioo (-1) 1 → L ≤ ξ → ψ =ᶠ[𝓝 (sph a φ ξ η)] 0
  obtain ⟨c0, c1, c2, c3⟩ := sph_continuous a h
  --> c0 : Continuous fun q => ψ (sph a q.1 q.2.1 q.2.2)
  --> c1 : Continuous fun q => gradXi a ψ q.1 q.2.1 q.2.2
  --> c2 : Continuous fun q => gradEta a ψ q.1 q.2.1 q.2.2
  --> c3 : Continuous fun q => gradPhi a ψ q.1 q.2.1 q.2.2
  have cψ := h.continuous
  --> cψ : Continuous ψ
  let U := fun q : ℝ × ℝ × ℝ => gradXi a ψ q.1 q.2.1 q.2.2 ^ 2 + (s * q.2.1 ^ 2 - 2 * R * q.2.1 - A) * ψ (sph a q.1 q.2.1 q.2.2) ^ 2
  let V := fun q : ℝ × ℝ × ℝ => gradEta a ψ q.1 q.2.1 q.2.2 ^ 2 + (A - s * q.2.2 ^ 2) * ψ (sph a q.1 q.2.1 q.2.2) ^ 2
  have cU : Continuous U := by fun_prop
  have cV : Continuous V := by fun_prop
  have hU : 0 ≤ ∫ q, U q ∂box L := by
    rw [box, integral_prod _ (box_integrable cU)]
    --> ⊢ 0 ≤ ∫ (x : ℝ) in Ioo (-π) π, ∫ (y : ℝ × ℝ), U (x, y) ∂(volume.restrict (Ioo 1 L)).prod (volume.restrict (Ioo (-1) 1))
    refine integral_nonneg fun φ => ?_
    --> φ : ℝ
    --> ⊢ 0 φ ≤ ∫ (y : ℝ × ℝ), U (φ, y) ∂(volume.restrict (Ioo 1 L)).prod (volume.restrict (Ioo (-1) 1))
    rw [Pi.zero_apply, integral_prod_symm _ (face_integrable (by fun_prop))]
    --> ⊢ 0 ≤ ∫ (y : ℝ) in Ioo (-1) 1, ∫ (x : ℝ) in Ioo 1 L, U (φ, x, y)
    refine setIntegral_nonneg measurableSet_Ioo fun η hη => ?_
    --> η : ℝ;  hη : η ∈ Ioo (-1) 1  ⊢ 0 ≤ ∫ (x : ℝ) in Ioo 1 L, U (φ, x, η)
    have l : Continuous fun t : ℝ => (φ, t, η) := by fun_prop
    exact hR L L1 _ _ (c0.comp l) (c1.comp l) (hL φ L η L1 hη le_rfl).eq_of_nhds fun ξ hξ => (sph_derivs a h φ hξ hη).1
  have hV : 0 ≤ ∫ q, V q ∂box L := by
    rw [box, integral_prod _ (box_integrable cV)]
    --> ⊢ 0 ≤ ∫ (x : ℝ) in Ioo (-π) π, ∫ (y : ℝ × ℝ), V (x, y) ∂(volume.restrict (Ioo 1 L)).prod (volume.restrict (Ioo (-1) 1))
    refine integral_nonneg fun φ => ?_
    --> φ : ℝ
    --> ⊢ 0 φ ≤ ∫ (y : ℝ × ℝ), V (φ, y) ∂(volume.restrict (Ioo 1 L)).prod (volume.restrict (Ioo (-1) 1))
    rw [Pi.zero_apply, integral_prod _ (face_integrable (by fun_prop))]
    --> ⊢ 0 ≤ ∫ (x : ℝ) in Ioo 1 L, ∫ (y : ℝ) in Ioo (-1) 1, V (φ, x, y)
    refine setIntegral_nonneg measurableSet_Ioo fun ξ hξ => ?_
    --> ξ : ℝ;  hξ : ξ ∈ Ioo 1 L  ⊢ 0 ≤ ∫ (y : ℝ) in Ioo (-1) 1, V (φ, ξ, y)
    have l : Continuous fun t : ℝ => (φ, ξ, t) := by fun_prop
    exact hA _ _ (c0.comp l) (c2.comp l) fun η hη => (sph_derivs a h φ hξ.1 hη).2.1
  have e := (form_linear ha h hc (2 * a ^ 2) (-(R * a)) s).symm.trans (form_sph ha hL _ _ _)
  have : a ^ 3 * (∫ q, U q ∂box L + ∫ q, V q ∂box L) ≤ _ := le_of_le_of_eq (by
    --> ⊢ a ^ 3 * (∫ (q : ℝ × ℝ × ℝ), U q ∂box L + ∫ (q : ℝ × ℝ × ℝ), V q ∂box L) ≤ ∫ (q : ℝ × ℝ × ℝ), 2 * a ^ 2 * (a / 2 * (gradXi a ψ q.1 q.2.1 q.2.2 ^ 2 + gradEta a ψ q.1 q.2.1 q.2.2 ^ 2 + (q.2.1 ^ 2 - q.2.2 ^ 2) * gradPhi a ψ q.1 q.2.1 q.2.2 ^ 2)) + -(R * a) * (2 * a ^ 2 * q.2.1 * ψ (sph a q.1 q.2.1 q.2.2) ^ 2) + s * (a ^ 3 * (q.2.1 ^ 2 - q.2.2 ^ 2) * ψ (sph a q.1 q.2.1 q.2.2) ^ 2) ∂box L
    rw [← integral_add (box_integrable cU) (box_integrable cV), ← integral_const_mul]
    --> ⊢ ∫ (a_1 : ℝ × ℝ × ℝ), a ^ 3 * (U a_1 + V a_1) ∂box L ≤ …
    refine integral_mono_ae (box_integrable (by fun_prop)) (box_integrable (by fun_prop)) ?_
    --> ⊢ (fun a_1 => a ^ 3 * (U a_1 + V a_1)) ≤ᵐ[box L] fun q => …
    rw [box_eq]
    --> ⊢ … ≤ᵐ[volume.restrict (Ioo (-π) π ×ˢ Ioo 1 L ×ˢ Ioo (-1) 1)] …
    refine ae_restrict_of_forall_mem (by measurability) fun q hq => ?_
    --> q : ℝ × ℝ × ℝ;  hq : q ∈ Ioo (-π) π ×ˢ Ioo 1 L ×ˢ Ioo (-1) 1  ⊢ … q ≤ (fun q => …) q
    have : 0 ≤ q.2.1 ^ 2 - q.2.2 ^ 2 := by linarith [xi_pos hq.2.1.1, eta_pos hq.2.2]
    have : 0 ≤ a ^ 3 * (q.2.1 ^ 2 - q.2.2 ^ 2) * gradPhi a ψ q.1 q.2.1 q.2.2 ^ 2 := by positivity
    simp only [U, V]; linarith) e.symm
  --> this : a ^ 3 * (∫ (q : ℝ × ℝ × ℝ), U q ∂box L + ∫ (q : ℝ × ℝ × ℝ), V q ∂box L) ≤ ((2 * a ^ 2 * ∫ (x : Fin 1 → Space), kinetic ψ x) + -(R * a) * ∫ (x : Conf), coulomb a x * ψ x ^ 2) + s * ∫ (x : Conf), ψ x ^ 2
  have : 0 ≤ a ^ 3 * (∫ q, U q ∂box L + ∫ q, V q ∂box L) := by positivity
  linarith

/-- A function with a negative form can be made smooth, and constant near the ends. -/
lemma smoothing {a b C : ℝ} {f f' P q : ℝ → ℝ} (hP : Continuous P) (hq : Continuous q) (hf : ContinuousOn f (Icc a b))
    (hd : ∀ x ∈ Ioo a b, HasDerivAt f (f' x) x ∧ ContinuousAt f' x ∧ |f' x| ≤ C) (hC : 0 ≤ C)
    (neg : ∫ x in Ioo a b, P x * f' x ^ 2 + q x * f x ^ 2 < 0) :
    ∃ g : ℝ → ℝ, ContDiff ℝ (⊤ : ℕ∞) g ∧ (g =ᶠ[𝓝 a] fun _ => g a) ∧ (∀ x, b ≤ x → g =ᶠ[𝓝 x] fun _ => f b) ∧
      ∫ x in Ioo a b, P x * deriv g x ^ 2 + q x * g x ^ 2 < 0 := by
  let m : ℕ → ℝ → ℝ := fun n x => n * min (x - a) (b - x)
  let χ : ℕ → ℝ → ℝ := fun n x => max 0 (min 1 (m n x - 1))
  have off : ∀ n, ∀ x ∉ Ioo a b, ∀ᶠ y in 𝓝 x, χ n y * f' y = 0 := fun n x hx => by
    --> n : ℕ;  x : ℝ;  hx : x ∉ Ioo a b  ⊢ ∀ᶠ (y : ℝ) in 𝓝 x, χ n y * f' y = 0
    have : m n x < 1 := (mul_nonpos_of_nonneg_of_nonpos n.cast_nonneg (not_lt.1 fun h => hx (by simpa using h))).trans_lt one_pos
    filter_upwards [(show Continuous (m n) by fun_prop).continuousAt.eventually_lt continuousAt_const this] with y hy
    --> y : ℝ;  hy : m n y < 1
    simp [χ, hy.le]
  have cont : ∀ n, Continuous fun x => χ n x * f' x := fun n => continuous_iff_continuousAt.2 fun x => by
    --> n : ℕ;  x : ℝ  ⊢ ContinuousAt (fun x => χ n x * f' x) x
    by_cases hx : x ∈ Ioo a b
    --> hx : x ∈ Ioo a b
    · exact (show Continuous (χ n) by fun_prop).continuousAt.mul (hd x hx).2.1
    --> hx : x ∉ Ioo a b
    · exact EventuallyEq.continuousAt (off n x hx)
  choose h hs hn hsupp using fun n : ℕ => (cont n).exists_contDiff_approx ⊤ (ε := fun _ => 1 / (n + 1 : ℝ))
    continuous_const fun _ => by positivity
  --> h : ℕ → ℝ → ℝ;  hs : ∀ (n : ℕ), ContDiff ℝ (↑⊤) (h n)
  --> hn : ∀ (n : ℕ) (x : ℝ), dist (h n x) (χ n x * f' x) < 1 / (↑n + 1)
  --> hsupp : ∀ (n : ℕ), Function.support (h n) ⊆ Function.support fun x => χ n x * f' x
  have hoff : ∀ n, ∀ x ∉ Ioo a b, ∀ᶠ y in 𝓝 x, h n y = 0 := fun n x hx =>
    (off n x hx).mono fun y hy => by_contra fun k => hsupp n k hy
  have hb : ∀ n x, ‖h n x‖ ≤ C + 1 := fun n x => by
    --> n : ℕ;  x : ℝ  ⊢ ‖h n x‖ ≤ C + 1
    by_cases hx : x ∈ Ioo a b
    --> hx : x ∈ Ioo a b
    · have h1 : |χ n x * f' x| ≤ 1 * C := by
        rw [abs_mul]; gcongr
        --> ⊢ |χ n x| ≤ 1
        · rw [abs_of_nonneg (le_max_left _ _)]; /-> ⊢ χ n x ≤ 1 -/ exact max_le zero_le_one (min_le_left _ _)
        --> ⊢ |f' x| ≤ C
        · exact (hd x hx).2.2
      have h2 := (hn n x).le.trans (div_le_one_of_le₀ (by simp) (by positivity))
      --> h2 : dist (h n x) (χ n x * f' x) ≤ 1
      rw [Real.dist_eq] at h2
      --> h2 : |h n x - χ n x * f' x| ≤ 1
      rw [Real.norm_eq_abs]; /-> ⊢ |h n x| ≤ C + 1 -/ linarith [abs_sub_abs_le_abs_sub (h n x) (χ n x * f' x)]
    --> hx : x ∉ Ioo a b
    · rw [(hoff n x hx).self_of_nhds, norm_zero]; /-> ⊢ 0 ≤ C + 1 -/ positivity
  have hl : ∀ x ∈ Ioo a b, Tendsto (h · x) atTop (𝓝 (f' x)) := fun x hx => by
    --> x : ℝ;  hx : x ∈ Ioo a b  ⊢ Tendsto (fun x_1 => h x_1 x) atTop (𝓝 (f' x))
    refine tendsto_iff_dist_tendsto_zero.2 (squeeze_zero' (.of_forall fun _ => dist_nonneg) ?_ tendsto_one_div_add_atTop_nhds_zero_nat)
    --> ⊢ ∀ᶠ (t : ℕ) in atTop, dist (h t x) (f' x) ≤ 1 / (↑t + 1)
    filter_upwards [(tendsto_natCast_atTop_atTop.atTop_mul_const
      (lt_min (sub_pos.2 hx.1) (sub_pos.2 hx.2))).eventually_ge_atTop 2] with n k
    --> n : ℕ;  k : 2 ≤ ↑n * min (x - a) (b - x)  ⊢ dist (h n x) (f' x) ≤ 1 / (↑n + 1)
    have : χ n x = 1 := by simp only [χ]; rw [min_eq_left (by simp only [m]; linarith)]; /-> ⊢ max 0 1 = 1 -/ simp
    simpa [this] using (hn n x).le
  let g : ℕ → ℝ → ℝ := fun n x => f b + ∫ t in b..x, h n t
  have gd : ∀ n x, HasDerivAt (g n) (h n x) x := fun n x => ((hs n).continuous.integral_hasStrictDerivAt b x).hasDerivAt.const_add _
  have gd' : ∀ n, deriv (g n) = h n := fun n => funext fun x => (gd n x).deriv
  have gs : ∀ n, ContDiff ℝ (⊤ : ℕ∞) (g n) := fun n =>
    contDiff_infty_iff_deriv.2 ⟨fun x => (gd n x).differentiableAt, gd' n ▸ hs n⟩
  have gc : ∀ n, ∀ x ∉ Ioo a b, g n =ᶠ[𝓝 x] fun _ => g n x := fun n x hx => by
    --> n : ℕ;  x : ℝ;  hx : x ∉ Ioo a b  ⊢ g n =ᶠ[𝓝 x] fun x_1 => g n x
    obtain ⟨ε, hε, k⟩ := Metric.eventually_nhds_iff_ball.1 (hoff n x hx)
    --> ε : ℝ;  hε : ε > 0;  k : ∀ y ∈ Metric.ball x ε, h n y = 0
    filter_upwards [Metric.ball_mem_nhds x hε] with y hy
    --> y : ℝ;  hy : y ∈ Metric.ball x ε  ⊢ g n y = g n x
    exact Metric.isOpen_ball.is_const_of_deriv_eq_zero (convex_ball x ε).isPreconnected
      (fun t _ => (gd n t).differentiableAt.differentiableWithinAt) (fun t ht => by rw [gd', k t ht]; rfl) hy (Metric.mem_ball_self hε)
  --> gc : ∀ (n : ℕ), ∀ x ∉ Ioo a b, g n =ᶠ[𝓝 x] fun x_1 => g n x
  have gl : ∀ x ∈ Ioo a b, Tendsto (g · x) atTop (𝓝 (f x)) := fun x hx => by
    --> x : ℝ;  hx : x ∈ Ioo a b  ⊢ Tendsto (fun x_1 => g x_1 x) atTop (𝓝 (f x))
    have sub : Ioo x b ⊆ Ioo a b := Ioo_subset_Ioo_left hx.1.le
    have i : IntegrableOn f' (Ioo x b) := IntegrableOn.of_bound (by simp) (ContinuousOn.aestronglyMeasurable
      (fun t ht => (hd t (sub ht)).2.1.continuousWithinAt) measurableSet_Ioo) C
      (ae_restrict_of_forall_mem measurableSet_Ioo fun t ht => (hd t (sub ht)).2.2)
    have e := intervalIntegral.integral_eq_sub_of_hasDerivAt_of_le hx.2.le (hf.mono (Icc_subset_Icc_left hx.1.le))
      (fun t ht => (hd t (sub ht)).1) ((intervalIntegrable_iff_integrableOn_Ioo_of_le hx.2.le).2 i)
    --> e : ∫ (y : ℝ) in x..b, f' y = f b - f x
    rw [show f x = f b + -∫ t in x..b, f' t by linarith]
    --> ⊢ Tendsto (fun x_1 => g x_1 x) atTop (𝓝 (f b + -∫ (t : ℝ) in x..b, f' t))
    simp only [g, intervalIntegral.integral_symm x b, intervalIntegral.integral_of_le hx.2.le, integral_Ioc_eq_integral_Ioo]
    --> ⊢ Tendsto (fun x_1 => f b + -∫ (t : ℝ) in Ioo x b, h x_1 t ∂volume) atTop (𝓝 (f b + -∫ (t : ℝ) in Ioo x b, f' t ∂volume))
    exact (tendsto_integral_of_dominated_convergence (fun _ => C + 1) (fun n => (hs n).continuous.aestronglyMeasurable)
      (integrableOn_const (by simp)) (fun n => .of_forall (hb n))
      (ae_restrict_of_forall_mem measurableSet_Ioo fun t ht => hl t (sub ht))).neg.const_add _
  have lim : Tendsto (fun n => ∫ x in Ioo a b, P x * h n x ^ 2 + q x * g n x ^ 2) atTop
      (𝓝 (∫ x in Ioo a b, P x * f' x ^ 2 + q x * f x ^ 2)) := by
    refine tendsto_integral_of_dominated_convergence (fun x => ‖P x‖ * (C + 1) ^ 2 + ‖q x‖ * (‖f b‖ + (C + 1) * |x - b|) ^ 2)
      (fun n => ?_) ((Continuous.integrableOn_Icc (by fun_prop)).mono_set Ioo_subset_Icc_self) (fun n => .of_forall fun x => ?_)
      (ae_restrict_of_forall_mem measurableSet_Ioo fun x hx => (((hl x hx).pow 2).const_mul _).add (((gl x hx).pow 2).const_mul _))
    --> n : ℕ
    --> ⊢ AEStronglyMeasurable (fun x => P x * h n x ^ 2 + q x * g n x ^ 2) (volume.restrict (Ioo a b))
    · exact ((hP.mul ((hs n).continuous.pow 2)).add (hq.mul ((gs n).continuous.pow 2))).aestronglyMeasurable
    --> n : ℕ;  x : ℝ
    --> ⊢ ‖P x * h n x ^ 2 + q x * g n x ^ 2‖ ≤ ‖P x‖ * (C + 1) ^ 2 + ‖q x‖ * (‖f b‖ + (C + 1) * |x - b|) ^ 2
    · refine (norm_add_le _ _).trans ?_
      --> ⊢ ‖P x * h n x ^ 2‖ + ‖q x * g n x ^ 2‖ ≤ ‖P x‖ * (C + 1) ^ 2 + ‖q x‖ * (‖f b‖ + (C + 1) * |x - b|) ^ 2
      simp only [norm_mul, norm_pow]
      --> ⊢ ‖P x‖ * ‖h n x‖ ^ 2 + ‖q x‖ * ‖g n x‖ ^ 2 ≤ ‖P x‖ * (C + 1) ^ 2 + ‖q x‖ * (‖f b‖ + (C + 1) * |x - b|) ^ 2
      gcongr
      --> ⊢ ‖h n x‖ ≤ C + 1
      · exact hb n x
      --> ⊢ ‖g n x‖ ≤ ‖f b‖ + (C + 1) * |x - b|
      · exact norm_add_le_of_le le_rfl (intervalIntegral.norm_integral_le_of_norm_le_const fun t _ => hb n t)
  obtain ⟨n, k⟩ := (lim.eventually_lt_const neg).exists
  --> n : ℕ;  k : ∫ (x : ℝ) in Ioo a b, P x * h n x ^ 2 + q x * g n x ^ 2 < 0
  refine ⟨g n, gs n, gc n a (by simp), fun x hx => ?_, by rwa [gd']⟩
  --> x : ℝ;  hx : b ≤ x  ⊢ g n =ᶠ[𝓝 x] fun x => f b
  have : g n x = f b := by
    refine add_eq_left.2 ((intervalIntegral.integral_congr (g := fun _ => 0) fun t ht => ?_).trans (by simp))
    --> t : ℝ;  ht : t ∈ uIcc b x  ⊢ h n t = (fun x => 0) t
    rw [uIcc_of_le hx] at ht
    --> ht : t ∈ Icc b x
    exact (hoff n t fun k => k.2.not_ge ht.1).self_of_nhds
  exact this ▸ gc n x fun k => k.2.not_ge hx

def RadNeg (R s A : ℝ) : Prop := ∃ L : ℝ, ∃ X : ℝ → ℝ, ContDiff ℝ (⊤ : ℕ∞) X ∧ (X =ᶠ[𝓝 1] fun _ => X 1) ∧
  (∀ x, L ≤ x → X =ᶠ[𝓝 x] fun _ => 0) ∧ ∫ x in Ioo 1 L, (x ^ 2 - 1) * deriv X x ^ 2 + (s * x ^ 2 - 2 * R * x - A) * X x ^ 2 < 0

def AngNeg (s A : ℝ) : Prop := ∃ Y : ℝ → ℝ, ContDiff ℝ (⊤ : ℕ∞) Y ∧ (∃ c, Y =ᶠ[𝓝 (-1)] fun _ => c) ∧
  (∃ c, Y =ᶠ[𝓝 1] fun _ => c) ∧ ∫ x in Ioo (-1) 1, (1 - x ^ 2) * deriv Y x ^ 2 + (A - s * x ^ 2) * Y x ^ 2 < 0

/-- A product trial function shows that the norm exceeds `1 / R`. -/
theorem trial {R s A a : ℝ} (ha : 0 < a) (hR : RadNeg R s A) (hA : AngNeg s A) :
    ∃ ψ : Conf → ℝ, ContDiff ℝ (⊤ : ℕ∞) ψ ∧ HasCompactSupport ψ ∧
      2 * a ^ 2 * (∫ x, kinetic ψ x) + s * ∫ x, ψ x ^ 2 < R * (a * ∫ x, coulomb a x * ψ x ^ 2) := by
  obtain ⟨L, X, sX, X1, XL, nX⟩ := hR
  --> L : ℝ;  X : ℝ → ℝ;  sX : ContDiff ℝ (↑⊤) X;  X1 : X =ᶠ[𝓝 1] fun x => X 1
  --> XL : ∀ (x : ℝ), L ≤ x → X =ᶠ[𝓝 x] fun x => 0
  --> nX : ∫ (x : ℝ) in Ioo 1 L, (x ^ 2 - 1) * deriv X x ^ 2 + (s * x ^ 2 - 2 * R * x - A) * X x ^ 2 < 0
  obtain ⟨Y, sY, ⟨y0, Y0⟩, ⟨y1, Y1⟩, nY⟩ := hA
  --> Y : ℝ → ℝ;  sY : ContDiff ℝ (↑⊤) Y;  y0 : ℝ;  Y0 : Y =ᶠ[𝓝 (-1)] fun x => y0
  --> nY : ∫ (x : ℝ) in Ioo (-1) 1, (1 - x ^ 2) * deriv Y x ^ 2 + (A - s * x ^ 2) * Y x ^ 2 < 0;  y1 : ℝ
  --> Y1 : Y =ᶠ[𝓝 1] fun x => y1
  let u := fun x => (dst (-a) x + dst a x) / (2 * a)
  let v := fun x => (dst (-a) x - dst a x) / (2 * a)
  have cu : Continuous u := by simp only [u, dst]; /-> ⊢ Continuous fun x => (‖x 0 - !₂[0, 0, -a]‖ + ‖x 0 - !₂[0, 0, a]‖) / (2 * a) -/ fun_prop
  have cv : Continuous v := by simp only [v, dst]; /-> ⊢ Continuous fun x => (‖x 0 - !₂[0, 0, -a]‖ - ‖x 0 - !₂[0, 0, a]‖) / (2 * a) -/ fun_prop
  have uv : ∀ φ ξ η, 1 < ξ → η ∈ Ioo (-1 : ℝ) 1 → u (sph a φ ξ η) = ξ ∧ v (sph a φ ξ η) = η := fun φ ξ η h1 h2 => by
    --> φ ξ η : ℝ;  h1 : 1 < ξ;  h2 : η ∈ Ioo (-1) 1  ⊢ u (sph a φ ξ η) = ξ ∧ v (sph a φ ξ η) = η
    simp only [u, v, dst_sph φ ha h1 h2]; /-> ⊢ (a * (ξ + η) + a * (ξ - η)) / (2 * a) = ξ ∧ (a * (ξ + η) - a * (ξ - η)) / (2 * a) = η -/ constructor <;> field_simp <;> ring
  let ψ := fun x => X (u x) * Y (v x)
  have axis : ∀ c d, dst c (pt 0 0 d) = |d - c| := fun c d => by simp [dst_pt, sqrt_sq_eq_abs]
  have h : ContDiff ℝ (⊤ : ℕ∞) ψ := contDiff_iff_contDiffAt.2 fun x => by
    --> x : Conf  ⊢ ContDiffAt ℝ (↑⊤) ψ x
    have flat : ∀ c, u x = 1 → (Y =ᶠ[𝓝 (v x)] fun _ => c) → ContDiffAt ℝ (⊤ : ℕ∞) ψ x := fun c h1 h2 =>
      (contDiffAt_const (c := X 1 * c)).congr_of_eventuallyEq
        ((X1.comp_tendsto (cu.tendsto' x 1 h1)).mul (h2.comp_tendsto (cv.tendsto x)))
    --> flat : ∀ (c : ℝ), u x = 1 → (Y =ᶠ[𝓝 (v x)] fun x => c) → ContDiffAt ℝ (↑⊤) ψ x
    have a2 : |a - -a| = 2 * a := by rw [abs_of_pos] <;> linarith
    by_cases h1 : x = pt 0 0 a
    --> h1 : x = pt 0 0 a
    · refine flat y1 ?_ ?_
      --> ⊢ u x = 1
      · simp only [u, h1, axis, a2]; /-> ⊢ (2 * a + |a - a|) / (2 * a) = 1 -/ simp [ha.ne']
      --> ⊢ Y =ᶠ[𝓝 (v x)] fun x => y1
      · simp only [v, h1, axis, a2]; /-> ⊢ Y =ᶠ[𝓝 ((2 * a - |a - a|) / (2 * a))] fun x => y1 -/ simpa [ha.ne'] using Y1
    --> h1 : ¬x = pt 0 0 a
    by_cases h2 : x = pt 0 0 (-a)
    --> h2 : x = pt 0 0 (-a)
    · refine flat y0 ?_ ?_
      --> ⊢ u x = 1
      · simp only [u, h2, axis, abs_sub_comm (-a) a, a2]; /-> ⊢ (|-a - -a| + 2 * a) / (2 * a) = 1 -/ simp [ha.ne']
      --> ⊢ Y =ᶠ[𝓝 (v x)] fun x => y0
      · simp only [v, h2, axis, abs_sub_comm (-a) a, a2]; /-> ⊢ Y =ᶠ[𝓝 ((|-a - -a| - 2 * a) / (2 * a))] fun x => y0 -/ simpa [ha.ne'] using Y0
    --> h2 : ¬x = pt 0 0 (-a)
    have d : ∀ c, x ≠ pt 0 0 c → ContDiffAt ℝ (⊤ : ℕ∞) (dst c) x := fun c hc =>
      ContDiffAt.norm ℝ (by fun_prop) fun k => hc (funext fun i => Subsingleton.elim 0 i ▸ sub_eq_zero.1 k)
    exact (sX.contDiffAt.comp x (((d _ h2).add (d _ h1)).div_const _)).mul
      (sY.contDiffAt.comp x (((d _ h2).sub (d _ h1)).div_const _))
  have hc : HasCompactSupport ψ := by
    refine .intro (isCompact_closedBall (pt 0 0 a) (L * (2 * a))) fun x hx => ?_
    --> x : Conf;  hx : x ∉ Metric.closedBall (pt 0 0 a) (L * (2 * a))  ⊢ ψ x = 0
    have : dist x (pt 0 0 a) ≤ dst a x := (dist_pi_le_iff (norm_nonneg _)).2 fun i =>
      Subsingleton.elim 0 i ▸ (dist_eq_norm _ _).le
    have h0 : 0 ≤ dst (-a) x := norm_nonneg _
    rw [Metric.mem_closedBall] at hx
    --> hx : ¬dist x (pt 0 0 a) ≤ L * (2 * a)
    exact mul_eq_zero_of_left (XL (u x) ((le_div_iff₀ (by positivity)).2 (by linarith))).eq_of_nhds _
  have hL : ∀ φ ξ η, 1 < ξ → η ∈ Ioo (-1 : ℝ) 1 → L ≤ ξ → ψ =ᶠ[𝓝 (sph a φ ξ η)] 0 := fun φ ξ η h1 h2 h3 =>
    ((XL ξ h3).comp_tendsto (cu.tendsto' _ _ (uv φ ξ η h1 h2).1)).mono fun x hx => mul_eq_zero_of_left hx _
  have val : ∀ φ ξ η, 1 < ξ → η ∈ Ioo (-1 : ℝ) 1 → ψ (sph a φ ξ η) = X ξ * Y η := fun φ ξ η h1 h2 => by
    --> φ ξ η : ℝ;  h1 : 1 < ξ;  h2 : η ∈ Ioo (-1) 1  ⊢ ψ (sph a φ ξ η) = X ξ * Y η
    simp only [ψ, uv φ ξ η h1 h2]
  refine ⟨ψ, h, hc, ?_⟩
  --> ⊢ (2 * a ^ 2 * ∫ (x : Fin 1 → Space), kinetic ψ x) + s * ∫ (x : Conf), ψ x ^ 2 < R * (a * ∫ (x : Conf), coulomb a x * ψ x ^ 2)
  have e := (form_linear ha h hc (2 * a ^ 2) (-(R * a)) s).symm.trans (form_sph ha hL _ _ _)
  let U := fun x => (x ^ 2 - 1) * deriv X x ^ 2 + (s * x ^ 2 - 2 * R * x - A) * X x ^ 2
  let V := fun x => (1 - x ^ 2) * deriv Y x ^ 2 + (A - s * x ^ 2) * Y x ^ 2
  have := sX.continuous; have := sY.continuous
  --> this✝ : Continuous X;  this : Continuous Y
  have := sX.continuous_deriv (by simp); have := sY.continuous_deriv (by simp)
  --> this✝ : Continuous (deriv X);  this : Continuous (deriv Y)
  rw [box_congr (g := fun q => a ^ 3 * (U q.2.1 * Y q.2.2 ^ 2 + X q.2.1 ^ 2 * V q.2.2)), box,
    integral_prod_mul (fun _ => a ^ 3) (fun q : ℝ × ℝ => U q.1 * Y q.2 ^ 2 + X q.1 ^ 2 * V q.2),
    integral_add (face_integrable (by fun_prop)) (face_integrable (by fun_prop)),
    integral_prod_mul U (Y · ^ 2), integral_prod_mul (X · ^ 2) V] at e
  --> e : ((2 * a ^ 2 * ∫ (x : Fin 1 → Space), kinetic ψ x) + -(R * a) * ∫ (x : Conf), coulomb a x * ψ x ^ 2) + s * ∫ (x : Conf), ψ x ^ 2 = (∫ (x : ℝ) in Ioo (-π) π, a ^ 3) * ((∫ (x : ℝ) in Ioo 1 L, U x ∂volume) * ∫ (y : ℝ) in Ioo (-1) 1, Y y ^ 2 ∂volume + (∫ (x : ℝ) in Ioo 1 L, X x ^ 2 ∂volume) * ∫ (y : ℝ) in Ioo (-1) 1, V y ∂volume)
  · have pY : 0 < ∫ x in Ioo (-1) 1, Y x ^ 2 := by
      refine (integral_nonneg fun x => sq_nonneg (Y x)).lt_of_ne' fun k => nY.not_ge ?_
      --> k : ∫ (x : ℝ) in Ioo (-1) 1, Y x ^ 2 = 0
      --> ⊢ 0 ≤ ∫ (x : ℝ) in Ioo (-1) 1, (1 - x ^ 2) * deriv Y x ^ 2 + (A - s * x ^ 2) * Y x ^ 2
      rw [integral_eq_zero_iff_of_nonneg (fun x => sq_nonneg (Y x))
        ((Continuous.integrableOn_Icc (by fun_prop)).mono_set Ioo_subset_Icc_self)] at k
      --> k : (fun x => Y x ^ 2) =ᵐ[volume.restrict (Ioo (-1) 1)] 0
      refine integral_nonneg_of_ae ?_
      --> ⊢ 0 ≤ᵐ[volume.restrict (Ioo (-1) 1)] fun x => (1 - x ^ 2) * deriv Y x ^ 2 + (A - s * x ^ 2) * Y x ^ 2
      filter_upwards [k, ae_restrict_mem measurableSet_Ioo] with x h1 h2
      --> x : ℝ;  h1 : Y x ^ 2 = 0 x;  h2 : x ∈ Ioo (-1) 1
      --> ⊢ 0 x ≤ (1 - x ^ 2) * deriv Y x ^ 2 + (A - s * x ^ 2) * Y x ^ 2
      have := eta_pos h2
      --> this : 0 < 1 - x ^ 2
      simp only [Pi.zero_apply] at h1 ⊢; rw [h1, mul_zero]; /-> h1 : Y x ^ 2 = 0  ⊢ 0 ≤ (1 - x ^ 2) * deriv Y x ^ 2 + 0 -/ positivity
    have pX : 0 ≤ ∫ x in Ioo 1 L, X x ^ 2 := integral_nonneg fun x => sq_nonneg (X x)
    have p0 : 0 < ∫ _ in Ioo (-π) π, a ^ 3 := by simp; /-> ⊢ 0 < max (π + π) 0 * a ^ 3 -/ positivity
    --> p0 : 0 < ∫ (x : ℝ) in Ioo (-π) π, a ^ 3
    have := mul_neg_of_pos_of_neg p0 (add_neg_of_neg_of_nonpos (mul_neg_of_neg_of_pos nX pY) (mul_nonpos_of_nonneg_of_nonpos pX nY.le))
    --> this : (∫ (x : ℝ) in Ioo (-π) π, a ^ 3) * (((∫ (x : ℝ) in Ioo 1 L, (x ^ 2 - 1) * deriv X x ^ 2 + (s * x ^ 2 - 2 * R * x - A) * X x ^ 2) * ∫ (x : ℝ) in Ioo (-1) 1, Y x ^ 2) + (∫ (x : ℝ) in Ioo 1 L, X x ^ 2) * ∫ (x : ℝ) in Ioo (-1) 1, (1 - x ^ 2) * deriv Y x ^ 2 + (A - s * x ^ 2) * Y x ^ 2) < 0
    linarith
  · intro φ ξ η h1 h2
    --> φ ξ η : ℝ;  h1 : 1 < ξ;  h2 : η ∈ Ioo (-1) 1  ⊢ (long)
    obtain ⟨d1, d2, d3⟩ := sph_derivs a h φ h1 h2
    --> d1 : HasDerivAt (fun t => ψ (sph a φ t η)) (gradXi a ψ φ ξ η / √(ξ ^ 2 - 1)) ξ
    --> d2 : HasDerivAt (fun t => ψ (sph a φ ξ t)) (gradEta a ψ φ ξ η / √(1 - η ^ 2)) η
    --> d3 : HasDerivAt (fun t => ψ (sph a t ξ η)) (√(ξ ^ 2 - 1) * √(1 - η ^ 2) * gradPhi a ψ φ ξ η) φ
    --> ⊢ (long)
    have p1 := sqrt_pos.2 (xi_pos h1); have p2 := sqrt_pos.2 (eta_pos h2)
    --> p1 : 0 < √(ξ ^ 2 - 1);  p2 : 0 < √(1 - η ^ 2)  ⊢ (long)
    have e1 := d1.unique (((sX.differentiable (by simp) ξ).hasDerivAt.mul_const (Y η)).congr_of_eventuallyEq
      ((lt_mem_nhds h1).mono fun t ht => val φ t η ht h2))
    --> e1 : gradXi a ψ φ ξ η / √(ξ ^ 2 - 1) = deriv X ξ * Y η  ⊢ (long)
    have e2 := d2.unique (((sY.differentiable (by simp) η).hasDerivAt.const_mul (X ξ)).congr_of_eventuallyEq
      ((isOpen_Ioo.eventually_mem h2).mono fun t ht => val φ ξ t h1 ht))
    --> e2 : gradEta a ψ φ ξ η / √(1 - η ^ 2) = X ξ * deriv Y η  ⊢ (long)
    have e3 := d3.unique ((hasDerivAt_const φ (X ξ * Y η)).congr_of_eventuallyEq (.of_forall fun t => val t ξ η h1 h2))
    --> e3 : √(ξ ^ 2 - 1) * √(1 - η ^ 2) * gradPhi a ψ φ ξ η = 0  ⊢ (long)
    rw [div_eq_iff (by positivity)] at e1 e2
    --> e1 : gradXi a ψ φ ξ η = deriv X ξ * Y η * √(ξ ^ 2 - 1)
    --> e2 : gradEta a ψ φ ξ η = X ξ * deriv Y η * √(1 - η ^ 2)  ⊢ (long)
    simp only [e1, e2, (mul_eq_zero.1 e3).resolve_left (by positivity), val φ ξ η h1 h2, mul_pow,
      sq_sqrt (xi_pos h1).le, sq_sqrt (eta_pos h2).le, U, V]
    --> ⊢ 2 * a ^ 2 * (a / 2 * (deriv X ξ ^ 2 * Y η ^ 2 * (ξ ^ 2 - 1) + X ξ ^ 2 * deriv Y η ^ 2 * (1 - η ^ 2) + (ξ ^ 2 - η ^ 2) * 0 ^ 2)) + -(R * a) * (2 * a ^ 2 * ξ * (X ξ ^ 2 * Y η ^ 2)) + s * (a ^ 3 * (ξ ^ 2 - η ^ 2) * (X ξ ^ 2 * Y η ^ 2)) = a ^ 3 * (((ξ ^ 2 - 1) * deriv X ξ ^ 2 + (s * ξ ^ 2 - 2 * R * ξ - A) * X ξ ^ 2) * Y η ^ 2 + X ξ ^ 2 * ((1 - η ^ 2) * deriv Y η ^ 2 + (A - s * η ^ 2) * Y η ^ 2))
    ring

end TwoCentre
end

namespace TwoCentre

/-- Where the parameters lie. -/
structure Box (p κ l τ : ℝ) : Prop where
  hp : |p - 1.86854| ≤ 0.00001
  hκ : |κ - 1.44482| ≤ 0.00001
  hl : |l + 2.38032| ≤ 0.00001
  hτ : |τ - 1.07086| ≤ 0.00001

lemma Box.bounds {p κ l τ : ℝ} (B : Box p κ l τ) : (1.8685 ≤ p ∧ p ≤ 1.8686) ∧ (1.4448 ≤ κ ∧ κ ≤ 1.4449) ∧
    (-2.3804 ≤ l ∧ l ≤ -2.3803) ∧ (1.07 ≤ τ ∧ τ ≤ 1.08) ∧ (2.6996 ≤ p * κ ∧ p * κ ≤ 2.6998) ∧ 3.4914 ≤ p ^ 2 ∧ p ^ 2 ≤ 3.4915 := by
  obtain ⟨a, b⟩ := abs_le.1 B.hp; obtain ⟨c, d⟩ := abs_le.1 B.hκ
  --> a : -1e-5 ≤ p - 1.86854;  b : p - 1.86854 ≤ 1e-5;  c : -1e-5 ≤ κ - 1.44482;  d : κ - 1.44482 ≤ 1e-5
  obtain ⟨_, _⟩ := abs_le.1 B.hl; obtain ⟨_, _⟩ := abs_le.1 B.hτ
  --> left✝¹ : -1e-5 ≤ l + 2.38032;  right✝¹ : l + 2.38032 ≤ 1e-5;  left✝ : -1e-5 ≤ τ - 1.07086
  --> right✝ : τ - 1.07086 ≤ 1e-5
  refine ⟨⟨?_, ?_⟩, ⟨?_, ?_⟩, ⟨?_, ?_⟩, ⟨?_, ?_⟩, ⟨?_, ?_⟩, ?_, ?_⟩ <;> first | linarith | nlinarith only [a, b, c, d]

end TwoCentre

/-! ## The Schur test, and what two nearby approximate eigenfunctions imply -/
noncomputable section
namespace TwoCentre
open Set Filter Topology Real

open Lean in
/-- Proves a polynomial inequality on an interval from its Bernstein form of degree `n`. -/
macro "bernstein" n:num h0:term:max h1:term:max : tactic => do
  let ts ← (Array.range (n.getNat + 1)).mapM fun i =>
    `(mul_nonneg (pow_nonneg $h0 $(quote i)) (pow_nonneg $h1 $(quote (n.getNat - i))))
  `(tactic| linarith only [$ts,*])

lemma barrier {g : ℝ → ℝ} {a b lo hi : ℝ} (hab : a ≤ b) (hc : ContinuousOn g (Icc a b)) (hlo : lo < hi) (ha : g a ≤ lo)
    (hd : ∀ x ∈ Ioo a b, lo < g x → g x < hi → ∃ g', HasDerivAt g g' x ∧ g' ≤ 0) : g b ≤ lo := by
  obtain ⟨c, ⟨hc1, hc2⟩, hc3⟩ := (isCompact_Icc.of_isClosed_subset
    (hc.preimage_isClosed_of_isClosed isClosed_Icc (isClosed_Iic (a := lo))) inter_subset_left).exists_isGreatest
    ⟨a, left_mem_Icc.2 hab, ha⟩
  --> c : ℝ;  hc3 : c ∈ upperBounds (Icc a b ∩ g ⁻¹' Iic lo);  hc1 : c ∈ Icc a b;  hc2 : c ∈ g ⁻¹' Iic lo
  rcases hc1.2.eq_or_lt with rfl | hcb
  --> hab : a ≤ c;  hc : ContinuousOn g (Icc a c)
  --> hd : ∀ x ∈ Ioo a c, lo < g x → g x < hi → ∃ g', HasDerivAt g g' x ∧ g' ≤ 0
  --> hc3 : c ∈ upperBounds (Icc a c ∩ g ⁻¹' Iic lo);  hc1 : c ∈ Icc a c  ⊢ g c ≤ lo
  · exact hc2
  --> hcb : c < b
  have : ∀ᶠ x in 𝓝[>] c, x ∈ Ioo c b ∧ g x < hi := Eventually.and (Ioo_mem_nhdsGT hcb)
    (((hc c hc1).mono_of_mem_nhdsWithin (Icc_mem_nhdsGT_of_mem ⟨hc1.1, hcb⟩)).eventually_lt_const (lt_of_le_of_lt hc2 hlo))
  obtain ⟨e, hce, he⟩ := mem_nhdsGT_iff_exists_Ioc_subset.1 this
  --> e : ℝ;  hce : e ∈ Ioi c;  he : Ioc c e ⊆ {x | (fun x => x ∈ Ioo c b ∧ g x < hi) x}
  have up : ∀ x ∈ Ioc c e, x ∈ Ioo a b ∧ lo < g x := fun x hx => ⟨⟨hc1.1.trans_lt hx.1, (he hx).1.2⟩,
    not_le.1 fun k => (hc3 ⟨⟨hc1.1.trans hx.1.le, (he hx).1.2.le⟩, k⟩).not_gt hx.1⟩
  choose! g' h1 h2 using fun x (hx : x ∈ Ioo c e) =>
    hd x (up x ⟨hx.1, hx.2.le⟩).1 (up x ⟨hx.1, hx.2.le⟩).2 (he ⟨hx.1, hx.2.le⟩).2
  --> g' : ℝ → ℝ;  h1 : ∀ x ∈ Ioo c e, HasDerivAt g (g' x) x;  h2 : ∀ x ∈ Ioo c e, g' x ≤ 0
  have ue := up e ⟨hce, le_rfl⟩
  --> ue : e ∈ Ioo a b ∧ lo < g e
  obtain ⟨x, hx, k⟩ := exists_hasDerivAt_eq_slope g g' hce (hc.mono (Icc_subset_Icc hc1.1 ue.1.2.le)) h1
  --> x : ℝ;  hx : x ∈ Ioo c e;  k : g' x = (g e - g c) / (e - c)
  exact ((k ▸ h2 x hx).not_gt (div_pos (sub_pos.2 (lt_of_le_of_lt hc2 ue.2)) (sub_pos.2 hce))).elim

lemma left_barrier {g : ℝ → ℝ} {b : ℝ} (K : ℝ) (hb : 1 ≤ b) (hc : ContinuousOn g (Ici 1)) (ha : g 1 ≤ 0)
    (hd : ∀ x, 1 < x → x < b → 0 < g x → ∃ g', HasDerivAt g g' x ∧ g' ≤ K * g x) : g b ≤ 0 := by
  refine nonpos_of_mul_nonpos_left (barrier (g := fun x => g x * exp (-K * x)) hb
    ((hc.mono Icc_subset_Ici_self).mul (by fun_prop)) one_pos (mul_nonpos_of_nonpos_of_nonneg ha (exp_pos _).le)
    fun x hx h _ => ?_) (exp_pos _)
  --> x : ℝ;  hx : x ∈ Ioo 1 b;  h : 0 < g x * rexp (-K * x);  x✝ : g x * rexp (-K * x) < 1
  --> ⊢ ∃ g', HasDerivAt (fun x => g x * rexp (-K * x)) g' x ∧ g' ≤ 0
  obtain ⟨g', h1, h2⟩ := hd x hx.1 hx.2 (pos_of_mul_pos_left h (exp_pos _).le)
  --> g' : ℝ;  h1 : HasDerivAt g g' x;  h2 : g' ≤ K * g x
  exact ⟨_, h1.mul ((hasDerivAt_id' x).const_mul (-K)).exp, by nlinarith [exp_pos (-K * x)]⟩

def PolyBd (g : ℝ → ℝ) : Prop := ∃ (C : ℝ) (n : ℕ), ∀ x, 1 ≤ x → g x ≤ C * x ^ n

lemma right_barrier {g : ℝ → ℝ} {a : ℝ} (ha : 1 < a) (hb : PolyBd g)
    (hd : ∀ x, a ≤ x → ∃ g', HasDerivAt g g' x ∧ (0 < g x → g x ≤ g')) : g a ≤ 0 := by
  by_contra! h
  --> h : 0 < g a  ⊢ False
  obtain ⟨C, n, hb⟩ := hb
  --> C : ℝ;  n : ℕ;  hb : ∀ (x : ℝ), 1 ≤ x → g x ≤ C * x ^ n
  choose! g' h1 h2 using hd
  --> g' : ℝ → ℝ;  h1 : ∀ (x : ℝ), a ≤ x → HasDerivAt g (g' x) x
  --> h2 : ∀ (x : ℝ), a ≤ x → 0 < g x → g x ≤ g' x
  have pos := mul_pos h (exp_pos (-a))
  --> pos : 0 < g a * rexp (-a)
  obtain ⟨b, k, hab⟩ := ((((tendsto_pow_mul_exp_neg_atTop_nhds_zero n).const_mul C).eventually_lt_const
    (u := g a * exp (-a)) (by rwa [mul_zero])).and (eventually_ge_atTop a)).exists
  --> b : ℝ;  k : C * (b ^ n * rexp (-b)) < g a * rexp (-a);  hab : a ≤ b
  have d := fun x hx => ((h1 x hx).fun_mul (hasDerivAt_neg' x).exp).fun_neg
  --> d : ∀ (x : ℝ), a ≤ x → HasDerivAt (fun i => -(g i * rexp (-i))) (-(g' x * rexp (-x) + g x * (rexp (-x) * -1))) x
  have := barrier (g := fun x => -(g x * exp (-x))) hab (fun x hx => (d x hx.1).continuousAt.continuousWithinAt)
    (neg_neg_of_pos pos) le_rfl fun x hx _ k => ⟨_, d x hx.1.le, by
      --> x : ℝ;  hx : x ∈ Ioo a b;  x✝ : -(g a * rexp (-a)) < -(g x * rexp (-x));  k : -(g x * rexp (-x)) < 0
      --> ⊢ -(g' x * rexp (-x) + g x * (rexp (-x) * -1)) ≤ 0
      nlinarith [exp_pos (-x), h2 x hx.1.le (pos_of_mul_pos_left (neg_neg_iff_pos.1 k) (exp_pos _).le)]⟩
  --> this : -(g b * rexp (-b)) ≤ -(g a * rexp (-a))
  nlinarith [hb b (by linarith), exp_pos (-b)]

/-- The Schur test in one variable. `u / P` is the logarithmic derivative of the positive test function. -/
lemma schur {a b : ℝ} {P q u f G : ℝ → ℝ} (hab : a ≤ b) (hq : Continuous q) (hf : Continuous f) (hG : Continuous G)
    (hu : ContinuousOn u (Icc a b)) (hd : ∀ x ∈ Ioo a b, 0 < P x ∧ HasDerivAt f (G x / √(P x)) x ∧
      ∃ u', HasDerivAt u u' x ∧ u' + u x ^ 2 / P x ≤ q x) :
    u b * f b ^ 2 - u a * f a ^ 2 ≤ ∫ x in a..b, G x ^ 2 + q x * f x ^ 2 := by
  choose! hP df u' du le using hd
  --> hP : ∀ x ∈ Ioo a b, 0 < P x;  df : ∀ x ∈ Ioo a b, HasDerivAt f (G x / √(P x)) x;  u' : ℝ → ℝ
  --> du : ∀ x ∈ Ioo a b, HasDerivAt u (u' x) x;  le : ∀ x ∈ Ioo a b, u' x + u x ^ 2 / P x ≤ q x
  refine intervalIntegral.sub_le_integral_of_hasDeriv_right_of_le (g := fun x => u x * f x ^ 2) hab (hu.mul (by fun_prop))
    (fun x hx => ((du x hx).fun_mul ((df x hx).fun_pow 2)).hasDerivWithinAt) (Continuous.integrableOn_Icc (by fun_prop)) fun x hx => ?_
  --> x : ℝ;  hx : x ∈ Ioo a b
  --> ⊢ u' x * f x ^ 2 + u x * (↑2 * f x ^ (2 - 1) * (G x / √(P x))) ≤ G x ^ 2 + q x * f x ^ 2
  have h := mul_le_mul_of_nonneg_right (le x hx) (sq_nonneg (f x))
  --> h : (u' x + u x ^ 2 / P x) * f x ^ 2 ≤ q x * f x ^ 2
  rw [← sq_sqrt (hP x hx).le] at h
  --> h : (u' x + u x ^ 2 / √(P x) ^ 2) * f x ^ 2 ≤ q x * f x ^ 2
  have := sq_nonneg (G x - u x * f x / √(P x))
  --> this : 0 ≤ (G x - u x * f x / √(P x)) ^ 2
  generalize √(P x) = r at *
  --> r : ℝ;  h : (u' x + u x ^ 2 / r ^ 2) * f x ^ 2 ≤ q x * f x ^ 2;  this : 0 ≤ (G x - u x * f x / r) ^ 2
  --> ⊢ u' x * f x ^ 2 + u x * (↑2 * f x ^ (2 - 1) * (G x / r)) ≤ G x ^ 2 + q x * f x ^ 2
  norm_num; ring_nf at *; /-> this : 0 ≤ -(f x * u x * G x * r⁻¹ * 2) + f x ^ 2 * u x ^ 2 * r⁻¹ ^ 2 + G x ^ 2;  h : u' x * f x ^ 2 + f x ^ 2 * u x ^ 2 * r⁻¹ ^ 2 ≤ f x ^ 2 * q x;  le : ∀ x ∈ Ioo a b, u' x + u x ^ 2 * (P x)⁻¹ ≤ q x;  df : ∀ x ∈ Ioo a b, HasDerivAt f (G x * (√(P x))⁻¹) x  ⊢ u' x * f x ^ 2 + f x * u x * G x * r⁻¹ * 2 ≤ f x ^ 2 * q x + G x ^ 2 -/ linarith

lemma rad_of_test {R s A : ℝ} (u : ℝ → ℝ) (hu : ContinuousOn u (Ici 1)) (u1 : u 1 = 0)
    (hd : ∀ x, 1 < x → ∃ u', HasDerivAt u u' x ∧ 0 ≤ s * x ^ 2 - 2 * R * x - A + u' - u x ^ 2 / (x ^ 2 - 1)) : Rad R s A := by
  intro L hL f G hf hG fL df
  --> L : ℝ;  hL : 1 < L;  f G : ℝ → ℝ;  hf : Continuous f;  hG : Continuous G;  fL : f L = 0
  --> df : ∀ (x : ℝ), 1 < x → HasDerivAt f (G x / √(x ^ 2 - 1)) x
  --> ⊢ 0 ≤ ∫ (x : ℝ) in Ioo 1 L, G x ^ 2 + (s * x ^ 2 - 2 * R * x - A) * f x ^ 2
  rw [← integral_Ioc_eq_integral_Ioo, ← intervalIntegral.integral_of_le hL.le]
  --> ⊢ 0 ≤ ∫ (x : ℝ) in 1..L, G x ^ 2 + (s * x ^ 2 - 2 * R * x - A) * f x ^ 2
  refine le_trans (by simp [fL, u1]) (schur (P := fun x => x ^ 2 - 1) (u := fun x => -u x) hL.le (by fun_prop) hf hG
    (hu.mono Icc_subset_Ici_self).neg fun x hx => ⟨xi_pos hx.1, df x hx.1, ?_⟩)
  --> x : ℝ;  hx : x ∈ Ioo 1 L
  --> ⊢ ∃ u', HasDerivAt (fun x => -u x) u' x ∧ u' + (-u x) ^ 2 / (x ^ 2 - 1) ≤ s * x ^ 2 - 2 * R * x - A
  obtain ⟨u', h1, h2⟩ := hd x hx.1
  --> u' : ℝ;  h1 : HasDerivAt u u' x;  h2 : 0 ≤ s * x ^ 2 - 2 * R * x - A + u' - u x ^ 2 / (x ^ 2 - 1)
  exact ⟨_, h1.neg, by simp only [neg_sq]; /-> ⊢ -u' + u x ^ 2 / (x ^ 2 - 1) ≤ s * x ^ 2 - 2 * R * x - A -/ linarith⟩

lemma ang_of_test {s A : ℝ} (u : ℝ → ℝ) (u0 : u 0 ≤ 0) (u1 : u 1 = 0)
    (hd : ∀ x, 0 ≤ x → 0 ≤ 1 - x → ∃ u', HasDerivAt u u' x ∧ (0 < 1 - x ^ 2 → u' + u x ^ 2 / (1 - x ^ 2) ≤ A - s * x ^ 2)) : Ang s A := by
  have half : ∀ f G : ℝ → ℝ, Continuous f → Continuous G → (∀ x ∈ Ioo (-1 : ℝ) 1, HasDerivAt f (G x / √(1 - x ^ 2)) x) →
      0 ≤ ∫ x in (0 : ℝ)..1, G x ^ 2 + (A - s * x ^ 2) * f x ^ 2 := fun f G hf hG df => by
    --> f G : ℝ → ℝ;  hf : Continuous f;  hG : Continuous G
    --> df : ∀ x ∈ Ioo (-1) 1, HasDerivAt f (G x / √(1 - x ^ 2)) x
    --> ⊢ 0 ≤ ∫ (x : ℝ) in 0..1, G x ^ 2 + (A - s * x ^ 2) * f x ^ 2
    choose! u' h1 h2 using fun x (hx : x ∈ Icc (0 : ℝ) 1) => hd x hx.1 (sub_nonneg.2 hx.2)
    --> u' : ℝ → ℝ;  h1 : ∀ x ∈ Icc 0 1, HasDerivAt u (u' x) x
    --> h2 : ∀ x ∈ Icc 0 1, 0 < 1 - x ^ 2 → u' x + u x ^ 2 / (1 - x ^ 2) ≤ A - s * x ^ 2
    refine le_trans (by rw [u1]; nlinarith [sq_nonneg (f 0)]) (schur (P := fun x => 1 - x ^ 2) (u := u) zero_le_one (by fun_prop) hf hG
      (fun x hx => (h1 x hx).continuousAt.continuousWithinAt) fun x hx => ?_)
    --> x : ℝ;  hx : x ∈ Ioo 0 1
    --> ⊢ 0 < 1 - x ^ 2 ∧ HasDerivAt f (G x / √(1 - x ^ 2)) x ∧ ∃ u', HasDerivAt u u' x ∧ u' + u x ^ 2 / (1 - x ^ 2) ≤ A - s * x ^ 2
    have m : x ∈ Ioo (-1 : ℝ) 1 := ⟨by linarith [hx.1], hx.2⟩
    exact ⟨eta_pos m, df x m, _, h1 x (Ioo_subset_Icc_self hx), h2 x (Ioo_subset_Icc_self hx) (eta_pos m)⟩
  intro f G hf hG df
  --> f G : ℝ → ℝ;  hf : Continuous f;  hG : Continuous G
  --> df : ∀ x ∈ Ioo (-1) 1, HasDerivAt f (G x / √(1 - x ^ 2)) x
  --> ⊢ 0 ≤ ∫ (x : ℝ) in Ioo (-1) 1, G x ^ 2 + (A - s * x ^ 2) * f x ^ 2
  rw [← integral_Ioc_eq_integral_Ioo, ← intervalIntegral.integral_of_le (by norm_num),
    ← intervalIntegral.integral_add_adjacent_intervals (b := 0) (Continuous.intervalIntegrable (by fun_prop) _ _)
      (Continuous.intervalIntegrable (by fun_prop) _ _)]
  --> ⊢ 0 ≤ (∫ (x : ℝ) in -1..0, G x ^ 2 + (A - s * x ^ 2) * f x ^ 2) + ∫ (x : ℝ) in 0..1, G x ^ 2 + (A - s * x ^ 2) * f x ^ 2
  refine add_nonneg ?_ (half f G hf hG df)
  --> ⊢ 0 ≤ ∫ (x : ℝ) in -1..0, G x ^ 2 + (A - s * x ^ 2) * f x ^ 2
  have := half (fun x => f (-x)) (fun x => -G (-x)) (by fun_prop) (by fun_prop) fun x hx =>
    ((df (-x) ⟨by linarith [hx.2], by linarith [hx.1]⟩).comp x (hasDerivAt_neg x)).congr_deriv (by simp [neg_div])
  --> this : 0 ≤ ∫ (x : ℝ) in 0..1, (-G (-x)) ^ 2 + (A - s * x ^ 2) * f (-x) ^ 2
  have e := intervalIntegral.integral_comp_neg (a := 0) (b := 1) fun x => G x ^ 2 + (A - s * x ^ 2) * f x ^ 2
  --> e : ∫ (x : ℝ) in 0..1, G (-x) ^ 2 + (A - s * (-x) ^ 2) * f (-x) ^ 2 = ∫ (x : ℝ) in -1..-0, G x ^ 2 + (A - s * x ^ 2) * f x ^ 2
  simp only [neg_sq, neg_zero] at this e
  --> this : 0 ≤ ∫ (x : ℝ) in 0..1, G (-x) ^ 2 + (A - s * x ^ 2) * f (-x) ^ 2
  --> e : ∫ (x : ℝ) in 0..1, G (-x) ^ 2 + (A - s * x ^ 2) * f (-x) ^ 2 = ∫ (x : ℝ) in -1..0, G x ^ 2 + (A - s * x ^ 2) * f x ^ 2
  exact e ▸ this

/-- The Riccati expression of the angular equation, in the variable `t = η²`. -/
def ric (t w w' : ℝ) : ℝ := (1 - 3 * t) * w + 2 * t * (1 - t) * w' + t * (1 - t) * w ^ 2

lemma ang_of_even {s A : ℝ} (w : ℝ → ℝ)
    (hd : ∀ t, 0 ≤ t → 0 ≤ 1 - t → ∃ w', HasDerivAt w w' t ∧ ric t (w t) w' ≤ A - s * t) : Ang s A := by
  refine ang_of_test (fun x => x * (1 - x ^ 2) * w (x ^ 2)) (by simp) (by simp) fun x h0 h1 => ?_
  --> x : ℝ;  h0 : 0 ≤ x;  h1 : 0 ≤ 1 - x
  --> ⊢ ∃ u', HasDerivAt (fun x => x * (1 - x ^ 2) * w (x ^ 2)) u' x ∧ (0 < 1 - x ^ 2 → u' + (x * (1 - x ^ 2) * w (x ^ 2)) ^ 2 / (1 - x ^ 2) ≤ A - s * x ^ 2)
  obtain ⟨w', d, le⟩ := hd (x ^ 2) (sq_nonneg x) (by nlinarith)
  --> w' : ℝ;  d : HasDerivAt w w' (x ^ 2);  le : ric (x ^ 2) (w (x ^ 2)) w' ≤ A - s * x ^ 2
  refine ⟨_, ((hasDerivAt_id' x).fun_mul ((hasDerivAt_pow 2 x).const_sub 1)).fun_mul
    (d.comp x (h := fun x => x ^ 2) (hasDerivAt_pow 2 x)), fun h => le_of_eq_of_le ?_ le⟩
  --> h : 0 < 1 - x ^ 2
  --> ⊢ (1 * (1 - x ^ 2) + x * -(↑2 * x ^ (2 - 1))) * w (x ^ 2) + x * (1 - x ^ 2) * (w' * (↑2 * x ^ (2 - 1))) + … = ric (x ^ 2) (w (x ^ 2)) w'
  simp only [ric, Function.comp]; norm_num; field_simp; /-> ⊢ (1 - x ^ 2 + -(x ^ 2 * 2)) * w (x ^ 2) + x ^ 2 * (1 - x ^ 2) * 2 * w' + x ^ 2 * (1 - x ^ 2) * w (x ^ 2) ^ 2 = w (x ^ 2) * (1 - x ^ 2 * 3) + x ^ 2 * (1 - x ^ 2) * 2 * w' + x ^ 2 * (1 - x ^ 2) * w (x ^ 2) ^ 2 -/ ring

lemma hasDeriv_cubic (a b c d x : ℝ) :
    HasDerivAt (fun t => a + b * t + c * t ^ 2 + d * t ^ 3) (b + 2 * c * x + 3 * d * x ^ 2) x :=
  (((((hasDerivAt_id' x).const_mul b).const_add a).add ((hasDerivAt_pow 2 x).const_mul c)).add
    ((hasDerivAt_pow 3 x).const_mul d)).congr_deriv (by norm_num; /-> ⊢ b + c * (2 * x) + d * (3 * x ^ 2) = b + 2 * c * x + 3 * d * x ^ 2 -/ ring)

lemma hasDeriv_shifted (a b x : ℝ) : HasDerivAt (fun t => (t - 1) * (a + b * (t - 1))) (a + 2 * b * (x - 1)) x :=
  (((hasDerivAt_id' x).sub_const 1).mul ((((hasDerivAt_id' x).sub_const 1).const_mul b).const_add a)).congr_deriv (by ring)

/-- A positive approximate solution `X` of the radial equation, with `u = -(x² - 1) X' / X`. -/
structure RadSol (R s A ε : ℝ) (X u u' : ℝ → ℝ) : Prop where
  cX : ContinuousOn X (Ici 1)
  cu : ContinuousOn u (Ici 1)
  u1 : u 1 = 0
  low : ∃ c > 0, ∀ x, 1 ≤ x → x ≤ 2 → c ≤ X x
  bdd : ∃ C, ∀ x, 1 ≤ x → |x * X x| ≤ C
  dX : ∀ x, 1 < x → HasDerivAt X (-(u x / (x ^ 2 - 1)) * X x) x
  du : ∀ x, 1 < x → HasDerivAt u (u' x) x
  res : ∀ x, 1 < x → |s * x ^ 2 - 2 * R * x - A + u' x - u x ^ 2 / (x ^ 2 - 1)| ≤ ε * x ^ 2
  enc : ∀ x, 1 < x → 1.84 - 0.45 / (x + 1) ≤ u x / (x ^ 2 - 1) ∧ u x / (x ^ 2 - 1) ≤ 1.9 - 0.45 / (x + 1)

lemma frac_bounds {x : ℝ} (h : 1 < x) : 0 ≤ 0.45 / (x + 1) ∧ 0.45 / (x + 1) ≤ 0.225 :=
  ⟨by positivity, by rw [div_le_iff₀] <;> linarith⟩

/-- A solution that is regular at 1 and grows only polynomially is positive, with a known logarithmic derivative. -/
lemma radial_positive {y V a r ρ : ℝ → ℝ} (cy : ContinuousOn y (Ici 1)) (cV : ContinuousOn V (Ici 1)) (y1 : y 1 = 1)
    (V1 : V 1 = 0) (bV : PolyBd fun x => |V x|)
    (dy : ∀ x, 1 < x → HasDerivAt y (V x / (x ^ 2 - 1) + 0.45 / (x + 1) * y x) x)
    (dV : ∀ x, 1 < x → HasDerivAt V (a x * V x + r x * y x + ρ x) x)
    (bd : ∀ x, 1 < x → 3.5 ≤ a x ∧ a x ≤ 3.8 ∧ |r x| ≤ 0.02 * x ∧ |ρ x| ≤ x / 10000) :
    ∀ x, 1 ≤ x → 1 ≤ y x ∧ |V x| ≤ 0.055 * (x - 1) * y x := by
  have far : ∀ b, 1.25 ≤ b → V b ^ 2 - (b * y b / 100) ^ 2 - (b / 10000) ^ 2 ≤ 0 := fun b hb => by
    --> b : ℝ;  hb : 1.25 ≤ b  ⊢ V b ^ 2 - (b * y b / 100) ^ 2 - (b / 10000) ^ 2 ≤ 0
    obtain ⟨C, n, hC⟩ := bV
    --> C : ℝ;  n : ℕ;  hC : ∀ (x : ℝ), 1 ≤ x → (fun x => |V x|) x ≤ C * x ^ n
    refine right_barrier (g := fun b => V b ^ 2 - (b * y b / 100) ^ 2 - (b / 10000) ^ 2) (by linarith) ⟨C ^ 2, n * 2, fun x hx => ?_⟩ fun x hx => ?_
    --> x : ℝ;  hx : 1 ≤ x
    --> ⊢ (fun b => V b ^ 2 - (b * y b / 100) ^ 2 - (b / 10000) ^ 2) x ≤ C ^ 2 * x ^ (n * 2)
    · have := pow_le_pow_left₀ (abs_nonneg _) (hC x hx) 2
      --> this : (fun x => |V x|) x ^ 2 ≤ (C * x ^ n) ^ 2
      rw [sq_abs, mul_pow, ← pow_mul] at this
      --> this : V x ^ 2 ≤ C ^ 2 * x ^ (n * 2)
      nlinarith only [this, sq_nonneg (x * y x / 100), sq_nonneg (x / 10000)]
    --> x : ℝ;  hx : b ≤ x
    --> ⊢ ∃ g', HasDerivAt (fun b => …) g' x ∧ (0 < V x ^ 2 - (x * y x / 100) ^ 2 - (x / 10000) ^ 2 → V x ^ 2 - (x * y x / 100) ^ 2 - (x / 10000) ^ 2 ≤ g')
    have h1 : 1 < x := by linarith
    refine ⟨_, (((dV x h1).fun_pow 2).sub ((((hasDerivAt_id' x).fun_mul (dy x h1)).div_const 100).fun_pow 2)).sub
      (((hasDerivAt_id' x).div_const 10000).fun_pow 2), fun pos => ?_⟩
    --> pos : 0 < V x ^ 2 - (x * y x / 100) ^ 2 - (x / 10000) ^ 2
    --> ⊢ … ≤ ↑2 * V x ^ (2 - 1) * (a x * V x + r x * y x + ρ x) - ↑2 * (x * y x / 100) ^ (2 - 1) * ((1 * y x + x * (V x / (x ^ 2 - 1) + 0.45 / (x + 1) * y x)) / 100) - ↑2 * (x / 10000) ^ (2 - 1) * (1 / 10000)
    obtain ⟨a1, -, hr, hρ⟩ := bd x h1
    --> a1 : 3.5 ≤ a x;  hr : |r x| ≤ 2e-2 * x;  hρ : |ρ x| ≤ x / 10000
    have P := xi_pos h1
    --> P : 0 < x ^ 2 - 1
    obtain ⟨c, hc⟩ : ∃ c, c = x / (x ^ 2 - 1) := ⟨_, rfl⟩
    have c0 : 0 ≤ c := by rw [hc]; /-> ⊢ 0 ≤ x / (x ^ 2 - 1) -/ positivity
    have c1 : c ≤ 3 := by rw [hc, div_le_iff₀ P]; /-> ⊢ x ≤ 3 * (x ^ 2 - 1) -/ nlinarith only [hb, hx]
    have e : x * (V x / (x ^ 2 - 1) + 0.45 / (x + 1) * y x) = c * V x + 0.45 / (x + 1) * (x * y x) := by rw [hc]; /-> ⊢ x * (V x / (x ^ 2 - 1) + 0.45 / (x + 1) * y x) = x / (x ^ 2 - 1) * V x + 0.45 / (x + 1) * (x * y x) -/ ring
    have f := (frac_bounds h1).2
    --> f : 0.45 / (x + 1) ≤ 0.225
    rw [e]; generalize 0.45 / (x + 1) = k at f
    --> k : ℝ;  f : k ≤ 0.225
    --> ⊢ … ≤ … - ↑2 * (x * y x / 100) ^ (2 - 1) * ((1 * y x + (c * V x + k * (x * y x))) / 100) - …
    have r2 := sq_le_sq' (abs_le.1 hr).1 (abs_le.1 hr).2
    --> r2 : r x ^ 2 ≤ (2e-2 * x) ^ 2
    have ρ2 := sq_le_sq' (abs_le.1 hρ).1 (abs_le.1 hρ).2
    --> ρ2 : ρ x ^ 2 ≤ (x / 10000) ^ 2
    have xx : x ≤ x ^ 2 := by nlinarith only [h1]
    have x2 : x ≤ 0.8 * x ^ 2 := by nlinarith only [hb, hx]
    simp only [Nat.cast_ofNat, Nat.add_one_sub_one, pow_one]
    --> ⊢ … ≤ 2 * V x * (a x * V x + r x * y x + ρ x) - 2 * (x * y x / 100) * … - 2 * (x / 10000) * (1 / 10000)
    linarith [mul_le_mul_of_nonneg_right a1 (sq_nonneg (V x)), sq_nonneg (2 * V x + r x * y x), sq_nonneg (V x + 2 * ρ x),
      mul_le_mul_of_nonneg_right r2 (sq_nonneg (y x)), mul_le_mul_of_nonneg_right x2 (sq_nonneg (y x)),
      mul_le_mul_of_nonneg_right f (sq_nonneg (x * y x)), mul_nonneg c0 (sq_nonneg (V x - x * y x / 100)),
      mul_le_mul_of_nonneg_right c1 (sq_nonneg (V x)), mul_le_mul_of_nonneg_right c1 (sq_nonneg (x * y x)), sq_nonneg (x * y x)]
  have cone : ∀ b, 1 ≤ b → (∀ x, 1 ≤ x → x ≤ b → 0.5 ≤ y x) → |V b| ≤ 0.055 * (b - 1) * y b := fun b hb hy => by
    --> b : ℝ;  hb : 1 ≤ b;  hy : ∀ (x : ℝ), 1 ≤ x → x ≤ b → 0.5 ≤ y x  ⊢ |V b| ≤ 55e-3 * (b - 1) * y b
    have yb := hy b hb le_rfl
    --> yb : 0.5 ≤ y b
    rcases le_total 1.25 b with h | h
    --> h : 1.25 ≤ b
    · have : |V b| ≤ b * y b / 100 + b / 10000 := abs_le_of_sq_le_sq (by
        --> ⊢ V b ^ 2 ≤ (b * y b / 100 + b / 10000) ^ 2
        nlinarith only [far b h, show 0 ≤ b * b * y b by positivity]) (by positivity)
      nlinarith only [this, yb, h]
    --> h : b ≤ 1.25
    have side : ∀ σ : ℝ, |σ| = 1 → σ * V b - (b - 1) * (0.027 + 0.11 * (b - 1)) * y b ≤ 0 := fun σ hσ => by
      --> σ : ℝ;  hσ : |σ| = 1  ⊢ σ * V b - (b - 1) * (27e-3 + 0.11 * (b - 1)) * y b ≤ 0
      refine left_barrier (g := fun b => σ * V b - (b - 1) * (0.027 + 0.11 * (b - 1)) * y b) 4 hb (by fun_prop) (by simp [V1])
        fun x h1 h2 pos => ⟨_, ((dV x h1).const_mul σ).sub ((hasDeriv_shifted _ _ x).mul (dy x h1)), ?_⟩
      --> x : ℝ;  h1 : 1 < x;  h2 : x < b;  pos : 0 < σ * V x - (x - 1) * (27e-3 + 0.11 * (x - 1)) * y x
      --> ⊢ σ * (a x * V x + r x * y x + ρ x) - ((27e-3 + 2 * 0.11 * (x - 1)) * y x + (x - 1) * (27e-3 + 0.11 * (x - 1)) * (V x / (x ^ 2 - 1) + 0.45 / (x + 1) * y x)) ≤ 4 * (σ * V x - (x - 1) * (27e-3 + 0.11 * (x - 1)) * y x)
      obtain ⟨-, a2, hr, hρ⟩ := bd x h1
      --> a2 : a x ≤ 3.8;  hr : |r x| ≤ 2e-2 * x;  hρ : |ρ x| ≤ x / 10000
      have sg : ∀ z, σ * z ≤ |z| := fun z => (le_abs_self _).trans (by rw [abs_mul, hσ, one_mul])
      have yx := hy x h1.le h2.le
      --> yx : 0.5 ≤ y x
      have t0 := sub_pos.2 h1
      --> t0 : 0 < x - 1
      have P := xi_pos h1
      --> P : 0 < x ^ 2 - 1
      obtain ⟨B, hB⟩ : ∃ B, B = (x - 1) * (0.027 + 0.11 * (x - 1)) := ⟨_, rfl⟩
      have B0 : 0 ≤ B := by rw [hB]; /-> ⊢ 0 ≤ (x - 1) * (27e-3 + 0.11 * (x - 1)) -/ positivity
      have k : σ * -(B / (x ^ 2 - 1)) ≤ 0.03 := (sg _).trans (by
        --> ⊢ |(-(B / (x ^ 2 - 1)))| ≤ 3e-2
        rw [abs_neg, abs_of_nonneg (by positivity), div_le_iff₀ P]; /-> ⊢ B ≤ 3e-2 * (x ^ 2 - 1) -/ nlinarith only [hB, h1, h2, h])
      have e : B * (V x / (x ^ 2 - 1)) = σ * (B / (x ^ 2 - 1)) * (σ * V x) := by
        have : σ ^ 2 = 1 := by rw [← sq_abs, hσ, one_pow]
        linear_combination (-(B * V x / (x ^ 2 - 1))) * this
      have main : 3.83 * B + σ * r x + 0.001 ≤ 0.027 + 2 * 0.11 * (x - 1) := by nlinarith only [hB, h1, h2, h, (sg _).trans hr]
      rw [← hB] at pos ⊢
      --> pos : 0 < σ * V x - B * y x
      --> ⊢ σ * (a x * V x + r x * y x + ρ x) - ((27e-3 + 2 * 0.11 * (x - 1)) * y x + B * …) ≤ 4 * (σ * V x - B * y x)
      have y0 : 0 ≤ y x := by linarith
      have V0 : 0 ≤ σ * V x := by linarith [mul_nonneg B0 y0]
      linarith [mul_le_mul_of_nonneg_right main y0, mul_le_mul_of_nonneg_right (add_le_add a2 k) V0, (sg _).trans hρ,
        mul_nonneg B0 (mul_nonneg (frac_bounds h1).1 y0)]
    have := mul_nonneg (mul_nonneg (sub_nonneg.2 hb) (sub_nonneg.2 h)) (show 0 ≤ y b by linarith)
    --> this : 0 ≤ (b - 1) * (1.25 - b) * y b
    have := mul_nonneg (sub_nonneg.2 hb) (show 0 ≤ y b by linarith)
    --> this : 0 ≤ (b - 1) * y b
    exact abs_le.2 ⟨by linarith [side (-1) (by simp)], by linarith [side 1 (by simp)]⟩
  have rise : ∀ b, 1 ≤ b → (∀ x, 1 ≤ x → x < b → 0.5 ≤ y x) → 1 ≤ y b := fun b hb hy => by
    --> b : ℝ;  hb : 1 ≤ b;  hy : ∀ (x : ℝ), 1 ≤ x → x < b → 0.5 ≤ y x  ⊢ 1 ≤ y b
    refine sub_nonpos.1 (left_barrier (g := fun x => 1 - y x) 0 hb (by fun_prop) (by simp [y1]) fun x h1 h2 _ => ⟨_, (dy x h1).const_sub 1, ?_⟩)
    --> x : ℝ;  h1 : 1 < x;  h2 : x < b;  x✝ : 0 < 1 - y x
    --> ⊢ -(V x / (x ^ 2 - 1) + 0.45 / (x + 1) * y x) ≤ 0 * (1 - y x)
    have := (abs_le.1 (cone x h1.le fun t t1 t2 => hy t t1 (t2.trans_lt h2))).1
    --> this : -(55e-3 * (x - 1) * y x) ≤ V x
    have P := xi_pos h1
    --> P : 0 < x ^ 2 - 1
    have : 0 ≤ (V x + 0.45 * (x - 1) * y x) / (x ^ 2 - 1) := div_nonneg (by nlinarith only [this, hy x h1.le h2, h1]) P.le
    rw [zero_mul, neg_nonpos]
    --> ⊢ 0 ≤ V x / (x ^ 2 - 1) + 0.45 / (x + 1) * y x
    exact this.trans_eq (by field_simp; /-> ⊢ (V x + 0.45 * (x - 1) * y x) * (x + 1) = V x * (x + 1) + 0.45 * y x * (x ^ 2 - 1) -/ ring)
  have half : ∀ x, 1 ≤ x → 0.5 ≤ y x := fun x hx => by
    --> x : ℝ;  hx : 1 ≤ x  ⊢ 0.5 ≤ y x
    by_contra! h
    --> h : y x < 0.5  ⊢ False
    obtain ⟨⟨b1, b2⟩, b3⟩ := (cy.preimage_isClosed_of_isClosed isClosed_Ici (isClosed_Iic (a := 0.5))).isLeast_csInf
      ⟨x, hx, h.le⟩ ⟨1, fun _ h => h.1⟩
    --> b3 : sInf (Ici 1 ∩ y ⁻¹' Iic 0.5) ∈ lowerBounds (Ici 1 ∩ y ⁻¹' Iic 0.5)
    --> b1 : sInf (Ici 1 ∩ y ⁻¹' Iic 0.5) ∈ Ici 1;  b2 : sInf (Ici 1 ∩ y ⁻¹' Iic 0.5) ∈ y ⁻¹' Iic 0.5
    have := (rise _ b1 fun t t1 t2 => le_of_not_ge fun k => (b3 ⟨t1, k⟩).not_gt t2).trans b2
    --> this : 1 ≤ 0.5
    norm_num at this
  exact fun x hx => ⟨rise x hx fun t h _ => half t h, cone x hx fun t h _ => half t h⟩

lemma radSol_of_ode {p κ l τ ε : ℝ} {y F ρ : ℝ → ℝ} (B : Box p κ l τ) (ε0 : 0 ≤ ε) (ε1 : ε ≤ 1 / 10000)
    (cy : ContinuousOn y (Ici 1)) (cF : ContinuousOn F (Ici 1)) (y1 : y 1 = 1) (F1 : F 1 = 0)
    (bd : PolyBd fun x => |F x| + x * |y x|) (dy : ∀ x, 1 < x → HasDerivAt y (F x / (x ^ 2 - 1)) x)
    (dF : ∀ x, 1 < x → HasDerivAt F (2 * p * F x - (2 * p * (κ - 1) * x + (l + 1 / 4)) * y x + ρ x) x)
    (hρ : ∀ x, 1 < x → |ρ x| ≤ ε * x) : ∃ X u u', RadSol (p * κ) (p ^ 2) (l + 1 / 4 + p ^ 2) ε X u u' := by
  obtain ⟨⟨p1, p2⟩, -, ⟨l1, l2⟩, -, ⟨R1, R2⟩, -⟩ := B.bounds
  --> p1 : 1.8685 ≤ p;  p2 : p ≤ 1.8686;  l1 : -2.3804 ≤ l;  l2 : l ≤ -2.3803;  R1 : 2.6996 ≤ p * κ
  --> R2 : p * κ ≤ 2.6998
  obtain ⟨C, n, hC⟩ := bd
  --> C : ℝ;  n : ℕ;  hC : ∀ (x : ℝ), 1 ≤ x → (fun x => |F x| + x * |y x|) x ≤ C * x ^ n
  have key := radial_positive (y := y) (V := fun x => F x - 0.45 * (x - 1) * y x) (a := fun x => 2 * p - 0.45 / (x + 1))
    (r := fun x => 0.9 * p * (x - 1) - 0.2025 * ((x - 1) / (x + 1)) - 2 * p * (κ - 1) * x - (l + 0.7)) (ρ := ρ) cy (by fun_prop) y1 (by simp [F1])
    ⟨C, n, fun x hx => le_trans ((abs_sub _ _).trans (by
      --> x : ℝ;  hx : 1 ≤ x  ⊢ |F x| + |0.45 * (x - 1) * y x| ≤ (fun x => |F x| + x * |y x|) x
      rw [abs_mul, abs_of_nonneg (a := 0.45 * (x - 1)) (by linarith)]; nlinarith only [hx, abs_nonneg (y x)])) (hC x hx)⟩
    (fun x hx => (dy x hx).congr_deriv (by have := xi_pos hx; field_simp; /-> x : ℝ;  hx : 1 < x;  this : 0 < x ^ 2 - 1  ⊢ F x * (x + 1) = (F x - 0.45 * (x - 1) * y x) * (x + 1) + (x ^ 2 - 1) * 0.45 * y x -/ ring))
    (fun x hx => ((dF x hx).sub ((((hasDerivAt_id' x).sub_const 1).const_mul 0.45).mul (dy x hx))).congr_deriv (by
      --> x : ℝ;  hx : 1 < x
      --> ⊢ 2 * p * F x - (2 * p * (κ - 1) * x + (l + 1 / 4)) * y x + ρ x - (0.45 * 1 * y x + 0.45 * (x - 1) * (F x / (x ^ 2 - 1))) = (2 * p - 0.45 / (x + 1)) * (F x - 0.45 * (x - 1) * y x) + (0.9 * p * (x - 1) - 0.2025 * ((x - 1) / (x + 1)) - 2 * p * (κ - 1) * x - (l + 0.7)) * y x + ρ x
      have := xi_pos hx; field_simp; /-> this : 0 < x ^ 2 - 1  ⊢ ((2 * p * F x * 4 - (2 * p * (κ - 1) * x * 4 + (l * 4 + 1)) * y x + 4 * ρ x) * (x ^ 2 - 1) - 4 * 0.45 * (y x * (x ^ 2 - 1) + F x * (x - 1))) * (x + 1) = 4 * (x ^ 2 - 1) * ((2 * p * (x + 1) - 0.45) * (F x - y x * 0.45 * (x - 1)) + y x * ((x - 1) * (p * (x + 1) * 0.9 - 0.2025) - 2 * p * (κ - 1) * x * (x + 1) - (x + 1) * (l + 0.7)) + ρ x * (x + 1)) -/ ring))
    (fun x hx => by
      --> x : ℝ;  hx : 1 < x
      --> ⊢ 3.5 ≤ 2 * p - 0.45 / (x + 1) ∧ 2 * p - 0.45 / (x + 1) ≤ 3.8 ∧ |0.9 * p * (x - 1) - 0.2025 * ((x - 1) / (x + 1)) - 2 * p * (κ - 1) * x - (l + 0.7)| ≤ 2e-2 * x ∧ |ρ x| ≤ x / 10000
      obtain ⟨f1, f2⟩ := frac_bounds hx
      --> f1 : 0 ≤ 0.45 / (x + 1);  f2 : 0.45 / (x + 1) ≤ 0.225
      have m0 : 0 ≤ (x - 1) / (x + 1) := div_nonneg (by linarith) (by linarith)
      have m1 : (x - 1) / (x + 1) ≤ 0.16 + 0.19 * (x - 1) := by rw [div_le_iff₀ (by linarith)]; /-> ⊢ x - 1 ≤ (0.16 + 0.19 * (x - 1)) * (x + 1) -/ nlinarith only [sq_nonneg (x - 2.2), hx]
      have t := sub_nonneg.2 hx.le
      --> t : 0 ≤ x - 1
      refine ⟨by linarith, by linarith, abs_le.2 ⟨?_, ?_⟩, (hρ x hx).trans (by nlinarith only [ε1, hx])⟩
      --> ⊢ -(2e-2 * x) ≤ 0.9 * p * (x - 1) - 0.2025 * ((x - 1) / (x + 1)) - 2 * p * (κ - 1) * x - (l + 0.7)
      · linarith [mul_le_mul_of_nonneg_right p1 t, mul_le_mul_of_nonneg_right R2 t]
      --> ⊢ 0.9 * p * (x - 1) - 0.2025 * ((x - 1) / (x + 1)) - 2 * p * (κ - 1) * x - (l + 0.7) ≤ 2e-2 * x
      · linarith [mul_le_mul_of_nonneg_right p2 t, mul_le_mul_of_nonneg_right R1 t])
  --> key : ∀ (x : ℝ), 1 ≤ x → 1 ≤ y x ∧ |F x - 0.45 * (x - 1) * y x| ≤ 55e-3 * (x - 1) * y x
  have y0 : ∀ x, 1 ≤ x → 0 < y x := fun x hx => one_pos.trans_le (key x hx).1
  refine ⟨fun x => exp (-p * x) * y x, fun x => p * (x ^ 2 - 1) - F x / y x, _, by fun_prop,
    ContinuousOn.sub (by fun_prop) (cF.div cy fun x hx => (y0 x hx).ne'), by simp [F1],
    ⟨exp (-p * 2) * 1, by positivity, fun x h1 h2 => ?_⟩, ⟨|C| * n.factorial, fun x hx => ?_⟩, fun x hx => ?_,
    fun x hx => (((hasDerivAt_pow 2 x).sub_const 1).const_mul p).sub ((dF x hx).div (dy x hx) (y0 x hx.le).ne'),
    fun x hx => ?_, fun x hx => ?_⟩
  --> x : ℝ;  h1 : 1 ≤ x;  h2 : x ≤ 2  ⊢ rexp (-p * 2) * 1 ≤ rexp (-p * x) * y x
  · exact mul_le_mul (exp_le_exp.2 (by nlinarith only [h2, p1])) (key x h1).1 zero_le_one (exp_pos _).le
  --> x : ℝ;  hx : 1 ≤ x  ⊢ |x * (rexp (-p * x) * y x)| ≤ |C| * ↑n.factorial
  · have h1 : x ^ n ≤ exp (p * x) * n.factorial := (div_le_iff₀ (by positivity)).1
      ((pow_div_factorial_le_exp x (by linarith) n).trans (exp_le_exp.2 (by nlinarith only [p1, hx])))
    have h2 : x * |y x| ≤ |C| * (exp (p * x) * n.factorial) :=
      ((le_add_of_nonneg_left (abs_nonneg _)).trans (hC x hx)).trans (mul_le_mul (le_abs_self C) h1 (by positivity) (abs_nonneg C))
    rw [abs_mul, abs_mul, abs_exp, abs_of_pos (a := x) (by linarith), neg_mul, exp_neg, mul_left_comm, inv_mul_le_iff₀ (exp_pos _)]
    --> ⊢ x * |y x| ≤ rexp (p * x) * (|C| * ↑n.factorial)
    linarith
  --> x : ℝ;  hx : 1 < x
  --> ⊢ HasDerivAt (fun x => rexp (-p * x) * y x) (-((p * (x ^ 2 - 1) - F x / y x) / (x ^ 2 - 1)) * (rexp (-p * x) * y x)) x
  · have := xi_pos hx; have := y0 x hx.le
    --> this✝ : 0 < x ^ 2 - 1;  this : 0 < y x
    exact (((hasDerivAt_id' x).const_mul (-p)).exp.mul (dy x hx)).congr_deriv (by field_simp; /-> ⊢ -(p * y x * (x ^ 2 - 1)) + F x = -(p * y x * (x ^ 2 - 1) - F x) -/ ring)
  --> x : ℝ;  hx : 1 < x
  --> ⊢ |p ^ 2 * x ^ 2 - 2 * (p * κ) * x - (l + 1 / 4 + p ^ 2) + (p * (↑2 * x ^ (2 - 1)) - ((2 * p * F x - (2 * p * (κ - 1) * x + (l + 1 / 4)) * y x + ρ x) * y x - F x * (F x / (x ^ 2 - 1))) / y x ^ 2) - (p * (x ^ 2 - 1) - F x / y x) ^ 2 / (x ^ 2 - 1)| ≤ ε * x ^ 2
  · have := xi_pos hx; have h := y0 x hx.le
    --> this : 0 < x ^ 2 - 1;  h : 0 < y x
    refine le_of_eq_of_le (b := |-ρ x / y x|) (congrArg _ (by norm_num; field_simp; ring)) ?_
    --> ⊢ |-ρ x / y x| ≤ ε * x ^ 2
    rw [abs_div, abs_neg, abs_of_pos h]
    --> ⊢ |ρ x| / y x ≤ ε * x ^ 2
    exact (div_le_self (abs_nonneg _) (key x hx.le).1).trans ((hρ x hx).trans (by gcongr; /-> ⊢ x ≤ x ^ 2 -/ linarith [sq_nonneg (x - 1)]))
  --> x : ℝ;  hx : 1 < x
  --> ⊢ 1.84 - 0.45 / (x + 1) ≤ (p * (x ^ 2 - 1) - F x / y x) / (x ^ 2 - 1) ∧ (p * (x ^ 2 - 1) - F x / y x) / (x ^ 2 - 1) ≤ 1.9 - 0.45 / (x + 1)
  · have P := xi_pos hx; have h := y0 x hx.le
    --> P : 0 < x ^ 2 - 1;  h : 0 < y x
    have k : |(F x - 0.45 * (x - 1) * y x) / ((x ^ 2 - 1) * y x)| ≤ 0.0275 := by
      rw [abs_div, abs_of_pos (mul_pos P h), div_le_iff₀ (mul_pos P h)]
      --> ⊢ |F x - 0.45 * (x - 1) * y x| ≤ 275e-4 * ((x ^ 2 - 1) * y x)
      linarith [(key x hx.le).2, mul_nonneg (sq_nonneg (x - 1)) h.le]
    have e : (p * (x ^ 2 - 1) - F x / y x) / (x ^ 2 - 1) = p - 0.45 / (x + 1) - (F x - 0.45 * (x - 1) * y x) / ((x ^ 2 - 1) * y x) := by
      field_simp; /-> ⊢ (p * (x ^ 2 - 1) * y x - F x) * (x + 1) = (x ^ 2 - 1) * y x * (p * (x + 1) - 0.45) - (x + 1) * (F x - y x * 0.45 * (x - 1)) -/ ring
    rw [e]; /-> ⊢ 1.84 - 0.45 / (x + 1) ≤ p - 0.45 / (x + 1) - (F x - 0.45 * (x - 1) * y x) / ((x ^ 2 - 1) * y x) ∧ p - 0.45 / (x + 1) - (F x - 0.45 * (x - 1) * y x) / ((x ^ 2 - 1) * y x) ≤ 1.9 - 0.45 / (x + 1) -/ constructor <;> linarith [abs_le.1 k]

lemma RadSol.move {R s A ε s' ε' : ℝ} {X u u' : ℝ → ℝ} (S : RadSol R s A ε X u u') (h : |s' - s| + ε ≤ ε') :
    RadSol R s' A ε' X u u' :=
  { S with
    res := fun x hx => by
      --> ⊢ |s' * x ^ 2 - 2 * R * x - A + u' x - u x ^ 2 / (x ^ 2 - 1)| ≤ ε' * x ^ 2
      have := abs_le.1 (S.res x hx)
      --> this : -(ε * x ^ 2) ≤ s * x ^ 2 - 2 * R * x - A + u' x - u x ^ 2 / (x ^ 2 - 1) ∧ s * x ^ 2 - 2 * R * x - A + u' x - u x ^ 2 / (x ^ 2 - 1) ≤ ε * x ^ 2
      exact abs_le.2 ⟨by nlinarith [neg_abs_le (s' - s), sq_nonneg x], by nlinarith [le_abs_self (s' - s), sq_nonneg x]⟩ }

lemma RadSol.rate {R s A ε : ℝ} {X u u' : ℝ → ℝ} (S : RadSol R s A ε X u u') {x : ℝ} (hx : 1 < x) : |u x / (x ^ 2 - 1)| ≤ 2 :=
  abs_le.2 (by constructor <;> linarith [S.enc x hx, frac_bounds hx])

lemma RadSol.size {R s A ε : ℝ} {X u u' : ℝ → ℝ} (S : RadSol R s A ε X u u') {x : ℝ} (hx : 1 ≤ x) : |u x| ≤ 2 * x ^ 2 := by
  rcases hx.eq_or_lt with rfl | hx
  --> hx : 1 ≤ 1  ⊢ |u 1| ≤ 2 * 1 ^ 2
  · simp [S.u1]
  --> hx : 1 < x
  have := S.rate hx
  --> this : |u x / (x ^ 2 - 1)| ≤ 2
  rw [abs_div, abs_of_pos (xi_pos hx), div_le_iff₀ (xi_pos hx)] at this
  --> this : |u x| ≤ 2 * (x ^ 2 - 1)
  linarith

/-- A bound on the derivative of `u` with respect to the coupling. -/
lemma radial_slope {d d' a : ℝ → ℝ} (cd : ContinuousOn d (Ici 1)) (d1 : d 1 = 0) (bd : PolyBd fun x => |d x|)
    (dd : ∀ x, 1 < x → HasDerivAt d (d' x) x)
    (h : ∀ x, 1 < x → 3.68 - 2 * (0.45 / (x + 1)) ≤ a x ∧ a x ≤ 3.8 - 2 * (0.45 / (x + 1)) ∧
      |1.9682 * x ^ 2 - 2 * x - 0.8854 + d' x - a x * d x| ≤ 0.001 * x ^ 2) {b : ℝ} (hb : 1 < b) :
    |d b| ≤ (b - 1) * (0.97 + 0.56 * (b - 1)) := by
  obtain ⟨C, n, hC⟩ := bd
  --> C : ℝ;  n : ℕ;  hC : ∀ (x : ℝ), 1 ≤ x → (fun x => |d x|) x ≤ C * x ^ n
  rcases le_total b 1.25 with k | k
  --> k : b ≤ 1.25
  · have up := left_barrier (g := fun x => d x - (x - 1) * (0.93 + 0.63 * (x - 1))) 3.4 hb.le (by fun_prop) (by simp [d1])
      fun x h1 h2 pos => ⟨_, (dd x h1).sub (hasDeriv_shifted _ _ x), by
        --> x : ℝ;  h1 : 1 < x;  h2 : x < b;  pos : 0 < d x - (x - 1) * (0.93 + 0.63 * (x - 1))
        --> ⊢ d' x - (0.93 + 2 * 0.63 * (x - 1)) ≤ 3.4 * (d x - (x - 1) * (0.93 + 0.63 * (x - 1)))
        obtain ⟨-, a2, r⟩ := h x h1
        --> a2 : a x ≤ 3.8 - 2 * (0.45 / (x + 1))
        --> r : |1.9682 * x ^ 2 - 2 * x - 0.8854 + d' x - a x * d x| ≤ 1e-3 * x ^ 2
        have : 0.2 ≤ 0.45 / (x + 1) := by rw [le_div_iff₀] <;> linarith
        have : a x * d x ≤ 3.4 * d x := mul_le_mul_of_nonneg_right (by linarith) (by nlinarith only [pos, h1])
        linarith [(abs_le.1 r).2, sq_nonneg (x - 1), mul_nonneg (sub_nonneg.2 h1.le) (sub_nonneg.2 (h2.le.trans k))]⟩
    --> up : d b - (b - 1) * (0.93 + 0.63 * (b - 1)) ≤ 0
    have lo := left_barrier (g := fun x => -d x) 3.8 hb.le (by fun_prop) (by simp [d1])
      fun x h1 h2 pos => ⟨_, (dd x h1).neg, by
        --> x : ℝ;  h1 : 1 < x;  h2 : x < b;  pos : 0 < -d x  ⊢ -d' x ≤ 3.8 * -d x
        obtain ⟨-, a2, r⟩ := h x h1
        --> a2 : a x ≤ 3.8 - 2 * (0.45 / (x + 1))
        --> r : |1.9682 * x ^ 2 - 2 * x - 0.8854 + d' x - a x * d x| ≤ 1e-3 * x ^ 2
        have : a x * -d x ≤ 3.8 * -d x := mul_le_mul_of_nonneg_right (by linarith [frac_bounds h1]) pos.le
        linarith [(abs_le.1 r).1, mul_nonneg (sub_nonneg.2 h1.le) (sub_nonneg.2 (h2.le.trans k))]⟩
    --> lo : -d b ≤ 0
    rw [abs_of_nonneg (by linarith)]; /-> ⊢ d b ≤ (b - 1) * (0.97 + 0.56 * (b - 1)) -/ nlinarith only [up, k, hb]
  --> k : 1.25 ≤ b
  · have up := right_barrier (g := fun x => d x - (0.01 + (x - 1) * (0.93 + 0.55 * (x - 1)))) hb
      ⟨C, n, fun x hx => le_trans (by nlinarith only [le_abs_self (d x), hx]) (hC x hx)⟩
      fun x hx => ⟨_, (dd x (hb.trans_le hx)).sub ((hasDeriv_shifted _ _ x).const_add _), fun pos => by
        --> x : ℝ;  hx : b ≤ x;  pos : 0 < d x - (1e-2 + (x - 1) * (0.93 + 0.55 * (x - 1)))
        --> ⊢ d x - (1e-2 + (x - 1) * (0.93 + 0.55 * (x - 1))) ≤ d' x - (0.93 + 2 * 0.55 * (x - 1))
        have h1 := hb.trans_le hx
        --> h1 : 1 < x
        obtain ⟨a1, -, r⟩ := h x h1
        --> a1 : 3.68 - 2 * (0.45 / (x + 1)) ≤ a x
        --> r : |1.9682 * x ^ 2 - 2 * x - 0.8854 + d' x - a x * d x| ≤ 1e-3 * x ^ 2
        have t := sub_nonneg.2 (k.trans hx)
        --> t : 0 ≤ x - 1.25
        have t' := sub_nonneg.2 h1.le
        --> t' : 0 ≤ x - 1
        have : 0.45 / (x + 1) * (0.01 + (x - 1) * (0.93 + 0.55 * (x - 1))) ≤ (3.68 * (0.01 + (x - 1) * (0.93 + 0.55 * (x - 1)))
            - (1.9692 * x ^ 2 - 2 * x - 0.8854) - (0.93 + 1.1 * (x - 1))) / 2 := by
          rw [div_mul_eq_mul_div, div_le_iff₀ (by linarith)]; /-> ⊢ 0.45 * … ≤ … * (x + 1) -/ linarith only [t, pow_nonneg t 2, pow_nonneg t 3, sq_nonneg (x - 1.75)]
        linarith [(abs_le.1 r).1, mul_le_mul_of_nonneg_right (show 1 ≤ a x by linarith [frac_bounds h1]) pos.le,
          mul_le_mul_of_nonneg_right a1 (show 0 ≤ 0.01 + (x - 1) * (0.93 + 0.55 * (x - 1)) by positivity)]⟩
    --> up : d b - (1e-2 + (b - 1) * (0.93 + 0.55 * (b - 1))) ≤ 0
    have lo := right_barrier (g := fun x => -d x - 0.2) hb ⟨C, n, fun x hx => le_trans (by linarith [neg_abs_le (d x)]) (hC x hx)⟩
      fun x hx => ⟨_, (dd x (hb.trans_le hx)).neg.sub_const _, fun pos => by
        --> x : ℝ;  hx : b ≤ x;  pos : 0 < -d x - 0.2  ⊢ -d x - 0.2 ≤ -d' x
        have h1 := hb.trans_le hx
        --> h1 : 1 < x
        obtain ⟨a1, -, r⟩ := h x h1
        --> a1 : 3.68 - 2 * (0.45 / (x + 1)) ≤ a x
        --> r : |1.9682 * x ^ 2 - 2 * x - 0.8854 + d' x - a x * d x| ≤ 1e-3 * x ^ 2
        linarith [(abs_le.1 r).2, sq_nonneg (x - 1.25),
          mul_le_mul_of_nonneg_right (show 3 ≤ a x by linarith [frac_bounds h1]) (show 0 ≤ -d x by linarith)]⟩
    --> lo : -d b - 0.2 ≤ 0
    exact abs_le.2 ⟨by nlinarith only [lo, k], by nlinarith only [up, k]⟩

/-- The relations among the step `δ`, the residual `ε`, the error `η` of a slope, and the slopes. -/
structure Step (δ ε η s' A' : ℝ) : Prop where
  δ0 : 0 < δ
  δη : δ ≤ η
  εη : 2 * ε ≤ η * δ
  η1 : η ≤ 0.00001
  hs : |s' - 1.9682| ≤ 0.0002
  hA : |A' - 0.8854| ≤ 0.0002

lemma quotient_le {a b ε η δ w : ℝ} (ha : |a| ≤ ε * w) (hb : |b| ≤ ε * w) (δ0 : 0 < δ) (w0 : 0 ≤ w) (h : 2 * ε ≤ η * δ) :
    |(b - a) / δ| ≤ η * w := by
  rw [abs_div, abs_of_pos δ0, div_le_iff₀ δ0]; /-> ⊢ |b - a| ≤ η * w * δ -/ nlinarith [abs_sub b a]

lemma second_order {δ ε η s' A' h m d c U C w r e k M : ℝ} (S : Step δ ε η s' A') (hm : |h| ≤ m) (m1 : m ≤ 0.51) (m0 : 1000 * η ≤ m)
    (hd : |d| ≤ U) (hc : |c| ≤ C) (k0 : 0 ≤ k) (hr : |r| ≤ ε * w) (he : |e| ≤ 3 * η * w) (w0 : 0 ≤ w)
    (hM : k * (U + 0.51 * C) ^ 2 + 0.004 * w ≤ M) : 0 ≤ r + h * e + m ^ 2 * M - k * (h * d + m ^ 2 * c) ^ 2 := by
  have η0 := S.δ0.trans_le S.δη
  --> η0 : 0 < η
  have mp : 0 ≤ m := (abs_nonneg _).trans hm
  have h1 : |h * d + m ^ 2 * c| ≤ m * (U + 0.51 * C) := (abs_add_le _ _).trans (by
    --> ⊢ |h * d| + |m ^ 2 * c| ≤ m * (U + 0.51 * C)
    rw [abs_mul, abs_mul, abs_sq, mul_add, sq, mul_assoc]; /-> ⊢ |h| * |d| + m * (m * |c|) ≤ m * U + m * (0.51 * C) -/ gcongr)
  have h2 := mul_le_mul_of_nonneg_left (sq_le_sq' (abs_le.1 h1).1 (abs_le.1 h1).2) k0
  --> h2 : k * (h * d + m ^ 2 * c) ^ 2 ≤ k * (m * (U + 0.51 * C)) ^ 2
  have h3 : |h * e| ≤ m * (3 * η * w) := by rw [abs_mul]; /-> ⊢ |h| * |e| ≤ m * (3 * η * w) -/ gcongr
  have h4 : ε + m * (3 * η) ≤ 0.004 * m ^ 2 := by nlinarith only [S.εη, S.δη, m0, η0]
  linarith [(abs_le.1 h3).1, (abs_le.1 hr).1, mul_le_mul_of_nonneg_left hM (sq_nonneg m), mul_le_mul_of_nonneg_right h4 w0]

/-- Extrapolating from two radial solutions, with a second-order correction, gives a Schur test function. -/
theorem radial_local {R s A δ ε η s' A' h m : ℝ} {X u u' Y v v' : ℝ → ℝ} (S : Step δ ε η s' A')
    (U : RadSol R s A ε X u u') (V : RadSol (R + δ) (s + δ * s') (A + δ * A') ε Y v v')
    (hm : |h| ≤ m) (m1 : m ≤ 0.51) (m0 : 1000 * η ≤ m) :
    Rad (R + h) (s + h * (s' - δ / 4) + m ^ 2 / 4) (A + h * A' + 0.22 * m ^ 2) := by
  have δ0 := S.δ0
  --> δ0 : 0 < δ
  have cu := U.cu; have cv := V.cu
  --> cu : ContinuousOn u (Ici 1);  cv : ContinuousOn v (Ici 1)
  have dd := fun x hx => ((V.du x hx).fun_sub (U.du x hx)).div_const δ
  --> dd : ∀ (x : ℝ), 1 < x → HasDerivAt (fun x => (v x - u x) / δ) ((v' x - u' x) / δ) x
  have lin : ∀ x, 1 < x → |s' * x ^ 2 - 2 * x - A' + (v' x - u' x) / δ -
      (u x / (x ^ 2 - 1) + v x / (x ^ 2 - 1)) * ((v x - u x) / δ)| ≤ η * x ^ 2 := fun x hx =>
    le_of_eq_of_le (congrArg _ (by have := xi_pos hx; field_simp; ring)) (quotient_le (U.res x hx) (V.res x hx) δ0 (sq_nonneg x) S.εη)
  refine rad_of_test (fun x => u x + h * ((v x - u x) / δ) - m ^ 2 * ((x - 1) * (0.015 + 0.025 * (x - 1)))) (by fun_prop)
    (by simp [U.u1, V.u1]) fun x hx => ⟨_, ((U.du x hx).add ((dd x hx).const_mul h)).sub ((hasDeriv_shifted _ _ x).const_mul _), ?_⟩
  --> x : ℝ;  hx : 1 < x
  --> ⊢ 0 ≤ (s + h * (s' - δ / 4) + m ^ 2 / 4) * x ^ 2 - 2 * (R + h) * x - (A + h * A' + 0.22 * m ^ 2) + (u' x + h * ((v' x - u' x) / δ) - m ^ 2 * (15e-3 + 2 * 25e-3 * (x - 1))) - (u x + h * ((v x - u x) / δ) - m ^ 2 * ((x - 1) * (15e-3 + 25e-3 * (x - 1)))) ^ 2 / (x ^ 2 - 1)
  have hd := radial_slope (d := fun x => (v x - u x) / δ) (a := fun x => u x / (x ^ 2 - 1) + v x / (x ^ 2 - 1)) (by fun_prop)
    (by simp [U.u1, V.u1]) ⟨4 / δ, 2, fun x hx => quotient_le (U.size hx) (V.size hx) δ0 (sq_nonneg x) (by field_simp; norm_num)⟩ dd
    (fun x hx => by
      --> hx✝ : 1 < x✝
      --> ⊢ 3.68 - 2 * (0.45 / (x + 1)) ≤ u x / (x ^ 2 - 1) + v x / (x ^ 2 - 1) ∧ u x / (x ^ 2 - 1) + v x / (x ^ 2 - 1) ≤ 3.8 - 2 * (0.45 / (x + 1)) ∧ |1.9682 * x ^ 2 - 2 * x - 0.8854 + (v' x - u' x) / δ - (u x / (x ^ 2 - 1) + v x / (x ^ 2 - 1)) * ((v x - u x) / δ)| ≤ 1e-3 * x ^ 2
      refine ⟨by linarith [U.enc x hx, V.enc x hx], by linarith [U.enc x hx, V.enc x hx], abs_le.2 ?_⟩
      --> ⊢ -(1e-3 * x ^ 2) ≤ … ∧ 1.9682 * x ^ 2 - 2 * x - 0.8854 + (v' x - u' x) / δ - (u x / (x ^ 2 - 1) + v x / (x ^ 2 - 1)) * ((v x - u x) / δ) ≤ 1e-3 * x ^ 2
      have w := sq_nonneg x
      --> w : 0 ≤ x ^ 2
      constructor <;> linarith [abs_le.1 (lin x hx), abs_le.1 S.hA, xi_pos hx, mul_le_mul_of_nonneg_right S.η1 w,
        mul_le_mul_of_nonneg_right (abs_le.1 S.hs).1 w, mul_le_mul_of_nonneg_right (abs_le.1 S.hs).2 w]) hx
  --> hd : |(v x - u x) / δ| ≤ (x - 1) * (0.97 + 0.56 * (x - 1))
  have P := xi_pos hx
  --> P : 0 < x ^ 2 - 1
  have t := sub_nonneg.2 hx.le
  --> t : 0 ≤ x - 1
  have l := abs_le.1 (lin x hx)
  --> l : -(η * x ^ 2) ≤ s' * x ^ 2 - 2 * x - A' + (v' x - u' x) / δ - (u x / (x ^ 2 - 1) + v x / (x ^ 2 - 1)) * ((v x - u x) / δ) ∧ s' * x ^ 2 - 2 * x - A' + (v' x - u' x) / δ - (u x / (x ^ 2 - 1) + v x / (x ^ 2 - 1)) * ((v x - u x) / δ) ≤ η * x ^ 2
  obtain ⟨d, e⟩ : ∃ d, v x = u x + δ * d := ⟨(v x - u x) / δ, by field_simp; /-> ⊢ v x = u x + (v x - u x) -/ ring⟩
  rw [show (v x - u x) / δ = d by rw [e]; field_simp; ring] at hd l ⊢
  --> l : -(η * x ^ 2) ≤ … - … * d ∧ … - … * d ≤ η * x ^ 2;  hd : |d| ≤ (x - 1) * (0.97 + 0.56 * (x - 1))
  --> ⊢ 0 ≤ … - (u x + h * d - …) ^ 2 / (x ^ 2 - 1)
  rw [e] at l
  --> l : -(η * x ^ 2) ≤ … - (u x / (x ^ 2 - 1) + (u x + δ * d) / (x ^ 2 - 1)) * d ∧ … - (u x / (x ^ 2 - 1) + (u x + δ * d) / (x ^ 2 - 1)) * d ≤ η * x ^ 2
  generalize (v' x - u' x) / δ = d' at l ⊢
  --> d' : ℝ
  --> l : -(η * x ^ 2) ≤ s' * x ^ 2 - 2 * x - A' + d' - … ∧ s' * x ^ 2 - 2 * x - A' + d' - … ≤ η * x ^ 2
  --> ⊢ 0 ≤ … + (u' x + h * d' - …) - …
  have c0 : 0 ≤ (x - 1) * (0.015 + 0.025 * (x - 1)) := by positivity
  refine (second_order (k := 1 / (x ^ 2 - 1)) (e := s' * x ^ 2 - 2 * x - A' + d' - (u x / (x ^ 2 - 1) + (u x + δ * d) / (x ^ 2 - 1)) * d
      + δ * (d ^ 2 / (x ^ 2 - 1)) - δ * x ^ 2 / 4)
    (M := x ^ 2 / 4 - 0.235 - 0.05 * (x - 1) + 2 * (u x / (x ^ 2 - 1) * ((x - 1) * (0.015 + 0.025 * (x - 1)))))
    S hm m1 m0 hd ((abs_neg _).trans (abs_of_nonneg c0)).le (by positivity) (U.res x hx) ?_ (sq_nonneg x) ?_).trans_eq (by ring)
  --> ⊢ |s' * x ^ 2 - 2 * x - A' + d' - (u x / (x ^ 2 - 1) + (u x + δ * d) / (x ^ 2 - 1)) * d + δ * (d ^ 2 / (x ^ 2 - 1)) - δ * x ^ 2 / 4| ≤ 3 * η * x ^ 2
  · have d0 : 0 ≤ δ * (d ^ 2 / (x ^ 2 - 1)) := by positivity
    have d1 : d ^ 2 / (x ^ 2 - 1) ≤ x ^ 2 := by
      rw [div_le_iff₀ P]; /-> ⊢ d ^ 2 ≤ x ^ 2 * (x ^ 2 - 1) -/ linarith only [sq_le_sq' (abs_le.1 hd).1 (abs_le.1 hd).2, t, pow_nonneg t 2, pow_nonneg t 3, pow_nonneg t 4]
    refine abs_le.2 ?_
    --> ⊢ -(3 * η * x ^ 2) ≤ … ∧ s' * x ^ 2 - 2 * x - A' + d' - (u x / (x ^ 2 - 1) + (u x + δ * d) / (x ^ 2 - 1)) * d + δ * (d ^ 2 / (x ^ 2 - 1)) - δ * x ^ 2 / 4 ≤ 3 * η * x ^ 2
    constructor <;> linarith only [l.1, l.2, d0, mul_le_mul_of_nonneg_left d1 δ0.le, mul_le_mul_of_nonneg_right S.δη (sq_nonneg x),
      mul_nonneg δ0.le (sq_nonneg x)]
  --> ⊢ 1 / (x ^ 2 - 1) * ((x - 1) * (0.97 + 0.56 * (x - 1)) + 0.51 * …) ^ 2 + 4e-3 * x ^ 2 ≤ x ^ 2 / 4 - 0.235 - 5e-2 * (x - 1) + 2 * (u x / (x ^ 2 - 1) * ((x - 1) * (15e-3 + 25e-3 * (x - 1))))
  · grw [← (U.enc x hx).1]
    --> ⊢ … ≤ x ^ 2 / 4 - 0.235 - 5e-2 * (x - 1) + 2 * ((1.84 - 0.45 / (x + 1)) * …)
    have : 0 < x + 1 := by linarith
    field_simp
    --> ⊢ ((x - 1) ^ 2 * (0.97 + (x - 1) * 0.56 + 0.51 * (15e-3 + (x - 1) * 25e-3)) ^ 2 + x ^ 2 * (x ^ 2 - 1) * 4e-3) * 4 * (x + 1) ≤ (x ^ 2 - 1) * ((x ^ 2 - 4 * 0.235 - (x - 1) * 4 * 5e-2) * (x + 1) + (x - 1) * (15e-3 + (x - 1) * 25e-3) * 4 * 2 * (1.84 * (x + 1) - 0.45))
    linarith only [t, pow_nonneg t 2, pow_nonneg t 3, pow_nonneg t 4, pow_nonneg t 5, mul_nonneg t (sq_nonneg (x - 1.2)),
      mul_nonneg t (sq_nonneg (x - 1.1))]

theorem radial_negative {R s A ε s' A' : ℝ} {X u u' : ℝ → ℝ} (S : RadSol R s A ε X u u') (ε0 : 0 < ε) (hA : A' ≤ A)
    (hs : s' + (A - A') + 2 * ε ≤ s) : RadNeg R s' A' := by
  obtain ⟨c, c0, hc⟩ := S.low
  --> c : ℝ;  c0 : c > 0;  hc : ∀ (x : ℝ), 1 ≤ x → x ≤ 2 → c ≤ X x
  obtain ⟨C, hC⟩ := S.bdd
  --> C : ℝ;  hC : ∀ (x : ℝ), 1 ≤ x → |x * X x| ≤ C
  have C0 : 0 ≤ C := (abs_nonneg _).trans (hC 1 le_rfl)
  obtain ⟨L, L4, hL⟩ : ∃ L, 4 ≤ L ∧ C ^ 2 * (L - 1) < ε * (c * (L - 2)) ^ 2 := by
    obtain ⟨L, h1, h2⟩ := ((eventually_ge_atTop 4).and ((tendsto_id.const_mul_atTop (show 0 < ε * c ^ 2 by positivity)).eventually_gt_atTop (4 * C ^ 2))).exists
    --> L : ℝ;  h1 : 4 ≤ L;  h2 : 4 * C ^ 2 < ε * c ^ 2 * id L
    refine ⟨L + 2, by linarith, ?_⟩
    --> ⊢ C ^ 2 * (L + 2 - 1) < ε * (c * (L + 2 - 2)) ^ 2
    simp only [id] at h2; /-> h2 : 4 * C ^ 2 < ε * c ^ 2 * L -/ nlinarith only [h1, h2, sq_nonneg C]
  let f' := fun x => -(u x / (x ^ 2 - 1)) * X x * (L - x) + X x * -1
  have cX := S.cX.mono (Icc_subset_Ici_self : Icc 1 L ⊆ _); have cu := S.cu.mono (Icc_subset_Ici_self : Icc 1 L ⊆ _)
  --> cX : ContinuousOn X (Icc 1 L);  cu : ContinuousOn u (Icc 1 L)
  have hd : ∀ x ∈ Ioo 1 L, HasDerivAt (fun x => X x * (L - x)) (f' x) x ∧ ContinuousAt f' x ∧ |f' x| ≤ 2 * C * L + C * 1 := fun x hx => by
    --> x : ℝ;  hx : x ∈ Ioo 1 L
    --> ⊢ HasDerivAt (fun x => X x * (L - x)) (f' x) x ∧ ContinuousAt f' x ∧ |f' x| ≤ 2 * C * L + C * 1
    have := (S.dX x hx.1).continuousAt; have := (S.du x hx.1).continuousAt; have := (xi_pos hx.1).ne'
    --> this✝¹ : ContinuousAt X x;  this✝ : ContinuousAt u x;  this : x ^ 2 - 1 ≠ 0
    refine ⟨(S.dX x hx.1).mul ((hasDerivAt_id' x).const_sub L), by fun_prop (disch := assumption), (abs_add_le _ _).trans ?_⟩
    --> ⊢ |-(u x / (x ^ 2 - 1)) * X x * (L - x)| + |X x * -1| ≤ 2 * C * L + C * 1
    have h1 : |X x| ≤ C := le_trans (by rw [abs_mul]; exact le_mul_of_one_le_left (abs_nonneg _) (hx.1.le.trans (le_abs_self x))) (hC x hx.1.le)
    have h2 := S.rate hx.1
    --> h2 : |u x / (x ^ 2 - 1)| ≤ 2
    have h3 : |L - x| ≤ L := abs_le.2 ⟨by linarith [hx.2], by linarith [hx.1]⟩
    simp only [abs_mul, abs_neg, abs_one]; /-> ⊢ |u x / (x ^ 2 - 1)| * |X x| * |L - x| + |X x| * 1 ≤ 2 * C * L + C * 1 -/ gcongr
  obtain ⟨g, g1, g2, g3, g4⟩ := smoothing (P := fun x => x ^ 2 - 1) (q := fun x => s' * x ^ 2 - 2 * R * x - A') (by fun_prop) (by fun_prop)
    (by fun_prop) hd (by positivity) (by
    --> ⊢ ∫ (x : ℝ) in Ioo 1 L, (x ^ 2 - 1) * f' x ^ 2 + (s' * x ^ 2 - 2 * R * x - A') * (X x * (L - x)) ^ 2 < 0
    let E := fun x => (x ^ 2 - 1) * f' x ^ 2 + (s' * x ^ 2 - 2 * R * x - A') * (X x * (L - x)) ^ 2
    have iE : IntegrableOn E (Icc 1 L) := by
      refine Integrable.add (IntegrableOn.continuousOn_mul (by fun_prop) ?_ isCompact_Icc) (ContinuousOn.integrableOn_Icc (by fun_prop))
      --> ⊢ IntegrableOn (fun x => f' x ^ 2) (Icc 1 L) volume
      rw [integrableOn_Icc_iff_integrableOn_Ioo]
      --> ⊢ IntegrableOn (fun x => f' x ^ 2) (Ioo 1 L) volume
      exact IntegrableOn.of_bound (by simp) (ContinuousOn.aestronglyMeasurable
        (fun t ht => ((hd t ht).2.1.pow 2).continuousWithinAt) measurableSet_Ioo) _
        (ae_restrict_of_forall_mem measurableSet_Ioo fun t ht => (norm_pow _ _).le.trans (pow_le_pow_left₀ (norm_nonneg _) (hd t ht).2.2 2))
    have piece : ∀ a b k, 1 ≤ a → a ≤ b → b ≤ L → (∀ x ∈ Ioo a b, k ≤ (X x * (L - x)) ^ 2) →
        ∫ x in a..b, E x ≤ ((C ^ 2 - ε * k) * b - u b * (X b * (L - b)) ^ 2) - ((C ^ 2 - ε * k) * a - u a * (X a * (L - a)) ^ 2) := by
      intro a b k h1 h2 h3 hk
      --> a b k : ℝ;  h1 : 1 ≤ a;  h2 : a ≤ b;  h3 : b ≤ L;  hk : ∀ x ∈ Ioo a b, k ≤ (X x * (L - x)) ^ 2
      have sub := Ioo_subset_Ioo h1 h3
      --> sub : Ioo a b ⊆ Ioo 1 L
      refine intervalIntegral.integral_le_sub_of_hasDeriv_right_of_le (g := fun x => (C ^ 2 - ε * k) * x - u x * (X x * (L - x)) ^ 2) h2
        (ContinuousOn.mono (by fun_prop) (Icc_subset_Icc h1 h3)) (fun x hx => (((hasDerivAt_id' x).const_mul _).sub
          ((S.du x (sub hx).1).fun_mul ((hd x (sub hx)).1.fun_pow 2))).hasDerivWithinAt) (iE.mono_set (Icc_subset_Icc h1 h3)) fun x hx => ?_
      --> x : ℝ;  hx : x ∈ Ioo a b
      --> ⊢ E x ≤ (C ^ 2 - ε * k) * 1 - (u' x * (X x * (L - x)) ^ 2 + u x * (↑2 * (X x * (L - x)) ^ (2 - 1) * f' x))
      have x1 := (sub hx).1
      --> x1 : 1 < x
      have P := xi_pos x1
      --> P : 0 < x ^ 2 - 1
      have r : s' * x ^ 2 - 2 * R * x - A' + u' x - u x ^ 2 / (x ^ 2 - 1) ≤ -ε := by
        linarith [(abs_le.1 (S.res x x1)).2, mul_le_mul_of_nonneg_right hs (sq_nonneg x), mul_le_mul_of_nonneg_right hA P.le, mul_pos ε0 P]
      have b := abs_le.1 (hC x x1.le)
      --> h2 : a ≤ b✝;  h3 : b✝ ≤ L;  hk : ∀ x ∈ Ioo a b✝, k ≤ (X x * (L - x)) ^ 2;  sub : Ioo a b✝ ⊆ Ioo 1 L
      --> hx : x ∈ Ioo a b✝;  b : -C ≤ x * X x ∧ x * X x ≤ C
      obtain ⟨v, hv⟩ : ∃ v, u x = v * (x ^ 2 - 1) := ⟨u x / (x ^ 2 - 1), by field_simp⟩
      rw [sq (u x), mul_div_assoc] at r
      --> r : s' * x ^ 2 - 2 * R * x - A' + u' x - u x * (u x / (x ^ 2 - 1)) ≤ -ε
      simp only [E, f', hv, mul_div_cancel_right₀ _ P.ne', Nat.cast_ofNat, Nat.add_one_sub_one, pow_one] at r ⊢
      --> r : s' * x ^ 2 - 2 * R * x - A' + u' x - v * (x ^ 2 - 1) * v ≤ -ε
      --> ⊢ (x ^ 2 - 1) * (-v * X x * (L - x) + X x * -1) ^ 2 + (s' * x ^ 2 - 2 * R * x - A') * (X x * (L - x)) ^ 2 ≤ (C ^ 2 - ε * k) * 1 - (u' x * (X x * (L - x)) ^ 2 + v * (x ^ 2 - 1) * (2 * (X x * (L - x)) * (-v * X x * (L - x) + X x * -1)))
      linarith [mul_le_mul_of_nonneg_right r (sq_nonneg (X x * (L - x))), mul_le_mul_of_nonneg_left (hk x hx) ε0.le,
        sq_le_sq' b.1 b.2, sq_nonneg (X x)]
    have p1 := piece 1 2 ((c * (L - 2)) ^ 2) le_rfl one_le_two (by linarith) fun x hx => by
      --> x : ℝ;  hx : x ∈ Ioo 1 2  ⊢ (c * (L - 2)) ^ 2 ≤ (X x * (L - x)) ^ 2
      have := hc x hx.1.le hx.2.le; have := hx.2.le
      --> this✝ : c ≤ X x;  this : x ≤ 2
      gcongr <;> nlinarith
    --> p1 : ∫ (x : ℝ) in 1..2, E x ≤ (C ^ 2 - ε * (c * (L - 2)) ^ 2) * 2 - u 2 * (X 2 * (L - 2)) ^ 2 - ((C ^ 2 - ε * (c * (L - 2)) ^ 2) * 1 - u 1 * (X 1 * (L - 1)) ^ 2)
    have p2 := piece 2 L 0 one_le_two (by linarith) le_rfl fun x _ => sq_nonneg _
    --> p2 : ∫ (x : ℝ) in 2..L, E x ≤ (C ^ 2 - ε * 0) * L - u L * (X L * (L - L)) ^ 2 - ((C ^ 2 - ε * 0) * 2 - u 2 * (X 2 * (L - 2)) ^ 2)
    change ∫ x in Ioo 1 L, E x < 0
    rw [← integral_Ioc_eq_integral_Ioo, ← intervalIntegral.integral_of_le (by linarith), ← intervalIntegral.integral_add_adjacent_intervals
      ((intervalIntegrable_iff_integrableOn_Icc_of_le one_le_two).2 (iE.mono_set (Icc_subset_Icc_right (by linarith))))
      ((intervalIntegrable_iff_integrableOn_Icc_of_le (by linarith)).2 (iE.mono_set (Icc_subset_Icc_left one_le_two)))]
    --> ⊢ (∫ (x : ℝ) in 1..2, E x) + ∫ (x : ℝ) in 2..L, E x < 0
    rw [S.u1] at p1; /-> p1 : ∫ (x : ℝ) in 1..2, E x ≤ … - ((C ^ 2 - ε * (c * (L - 2)) ^ 2) * 1 - 0 * (X 1 * (L - 1)) ^ 2) -/ linarith)
  --> g : ℝ → ℝ;  g1 : ContDiff ℝ (↑⊤) g;  g2 : g =ᶠ[𝓝 1] fun x => g 1
  --> g3 : ∀ (x : ℝ), L ≤ x → g =ᶠ[𝓝 x] fun x => X L * (L - L)
  --> g4 : ∫ (x : ℝ) in Ioo 1 L, (x ^ 2 - 1) * deriv g x ^ 2 + (s' * x ^ 2 - 2 * R * x - A') * g x ^ 2 < 0
  exact ⟨L, g, g1, g2, by simpa using g3, g4⟩

/-- A positive approximate solution `Y(η²)` of the angular equation, with `w = 2 Y' / Y`. -/
def AngSol (s A ε : ℝ) (Y w w' : ℝ → ℝ) : Prop := ∀ t, 0 ≤ t → 0 ≤ 1 - t →
  1 ≤ Y t ∧ HasDerivAt Y (w t * Y t / 2) t ∧ HasDerivAt w (w' t) t ∧ 0 ≤ w t ∧ w t ≤ 1.4 ∧ |A - s * t - ric t (w t) (w' t)| ≤ ε * 1

lemma AngSol.move {s A ε s' ε' : ℝ} {Y w w' : ℝ → ℝ} (S : AngSol s A ε Y w w') (h : |s' - s| + ε ≤ ε') : AngSol s' A ε' Y w w' := by
  intro t h0 h1
  --> t : ℝ;  h0 : 0 ≤ t;  h1 : 0 ≤ 1 - t
  --> ⊢ 1 ≤ Y t ∧ HasDerivAt Y (w t * Y t / 2) t ∧ HasDerivAt w (w' t) t ∧ 0 ≤ w t ∧ w t ≤ 1.4 ∧ |A - s' * t - ric t (w t) (w' t)| ≤ ε' * 1
  obtain ⟨a, b, c, d, e, f⟩ := S t h0 h1
  --> a : 1 ≤ Y t;  b : HasDerivAt Y (w t * Y t / 2) t;  c : HasDerivAt w (w' t) t;  d : 0 ≤ w t
  --> e : w t ≤ 1.4;  f : |A - s * t - ric t (w t) (w' t)| ≤ ε * 1
  have := abs_le.1 f; have := mul_nonneg (abs_nonneg (s' - s)) h1
  --> this✝ : -(ε * 1) ≤ A - s * t - ric t (w t) (w' t) ∧ A - s * t - ric t (w t) (w' t) ≤ ε * 1
  --> this : 0 ≤ |s' - s| * (1 - t)
  exact ⟨a, b, c, d, e, abs_le.2 ⟨by nlinarith [le_abs_self (s' - s)], by nlinarith [neg_abs_le (s' - s)]⟩⟩

lemma end_slope {g : ℝ → ℝ} {a b x y g' : ℝ} (hx : x ∈ Icc a b) (hy : y ∈ Icc a b) (h : IsMaxOn g (Icc a b) x) (d : HasDerivAt g g' x) :
    (y - x) * g' ≤ 0 :=
  h.localize.hasFDerivWithinAt_nonpos d.hasDerivWithinAt (sub_mem_posTangentConeAt_of_segment_subset ((convex_Icc a b).segment_subset hx hy))

/-- The maximum principle for the linearised angular equation. -/
lemma angular_stable {z z' b : ℝ → ℝ} {M : ℝ} (h : ∀ t, 0 ≤ t → 0 ≤ 1 - t → HasDerivAt z (z' t) t ∧ 1 ≤ b t ∧ b t ≤ 2.8 ∧
    |2 * t * (1 - t) * z' t + (1 - 3 * t + t * (1 - t) * b t) * z t| ≤ M) {t : ℝ} (h0 : 0 ≤ t) (h1 : 0 ≤ 1 - t) : |z t| ≤ 4 * M := by
  have M0 : 0 ≤ M := (abs_nonneg _).trans (h t h0 h1).2.2.2
  wlog pos : 0 ≤ z t generalizing z z'
  --> this : ∀ {z z' : ℝ → ℝ}, (∀ (t : ℝ), 0 ≤ t → 0 ≤ 1 - t → HasDerivAt z (z' t) t ∧ 1 ≤ b t ∧ b t ≤ 2.8 ∧ |2 * t * (1 - t) * z' t + (1 - 3 * t + t * (1 - t) * b t) * z t| ≤ M) → 0 ≤ z t → |z t| ≤ 4 * M
  --> pos : ¬0 ≤ z t
  · refine abs_neg (z t) ▸ this (z := fun t => -z t) (z' := fun t => -z' t) (fun t h0 h1 => ?_) (by linarith)
    --> h0✝ : 0 ≤ t✝;  h1✝ : 0 ≤ 1 - t✝;  this : ∀ {z z' : ℝ → ℝ}, … → 0 ≤ z t✝ → |z t✝| ≤ 4 * M
    --> pos : ¬0 ≤ z t✝
    --> ⊢ HasDerivAt (fun t => -z t) (-z' t) t ∧ 1 ≤ b t ∧ b t ≤ 2.8 ∧ |2 * t * (1 - t) * -z' t + (1 - 3 * t + t * (1 - t) * b t) * -z t| ≤ M
    obtain ⟨d, b1, b2, r⟩ := h t h0 h1
    --> d : HasDerivAt z (z' t) t;  b1 : 1 ≤ b t;  b2 : b t ≤ 2.8
    --> r : |2 * t * (1 - t) * z' t + (1 - 3 * t + t * (1 - t) * b t) * z t| ≤ M
    exact ⟨d.neg, b1, b2, le_of_eq_of_le (by rw [← abs_neg]; ring_nf) r⟩
  --> pos : 0 ≤ z t
  have top : ∀ lo hi α β : ℝ, 0 ≤ lo → hi ≤ 1 → t ∈ Icc lo hi → (∀ x ∈ Icc lo hi, 0 < α + β * x ∧ α + β * x ≤ 4) →
      ∃ x ∈ Icc lo hi, ∃ μ k, 0 ≤ μ ∧ z t ≤ 4 * μ ∧ z x = μ * (α + β * x) ∧ z' x = μ * β + k ∧ (lo - x) * k ≤ 0 ∧ (hi - x) * k ≤ 0 := by
    intro lo hi α β l0 l1 ht hB
    --> lo hi α β : ℝ;  l0 : 0 ≤ lo;  l1 : hi ≤ 1;  ht : t ∈ Icc lo hi
    --> hB : ∀ x ∈ Icc lo hi, 0 < α + β * x ∧ α + β * x ≤ 4
    have d := fun x (hx : x ∈ Icc lo hi) => (h x (l0.trans hx.1) (by linarith [hx.2])).1.fun_div
      (((hasDerivAt_id' x).const_mul β).const_add α) (hB x hx).1.ne'
    --> d : ∀ x ∈ Icc lo hi, HasDerivAt (fun y => z y / (α + β * y)) ((z' x * (α + β * x) - z x * (β * 1)) / (α + β * x) ^ 2) x
    obtain ⟨x, hx, mx⟩ := isCompact_Icc.exists_isMaxOn ⟨t, ht⟩ fun x hx => (d x hx).continuousAt.continuousWithinAt
    --> x : ℝ;  hx : x ∈ Icc lo hi;  mx : IsMaxOn (fun y => z y / (α + β * y)) (Icc lo hi) x
    have Bx := (hB x hx).1
    --> Bx : 0 < α + β * x
    have e : ∀ y ∈ Icc lo hi, (y - x) * (z' x - z x / (α + β * x) * β) ≤ 0 := fun y hy =>
      le_of_eq_of_le (by generalize α + β * x = B at Bx; field_simp) (mul_nonpos_of_nonpos_of_nonneg (end_slope hx hy mx (d x hx)) Bx.le)
    have m : z t / (α + β * t) ≤ z x / (α + β * x) := mx ht
    have m0 := (div_nonneg pos (hB t ht).1.le).trans m
    --> m0 : 0 ≤ z x / (α + β * x)
    exact ⟨x, hx, _, _, m0, ((div_le_iff₀' (hB t ht).1).1 m).trans (mul_le_mul_of_nonneg_right (hB t ht).2 m0), by field_simp, by ring,
      e lo ⟨le_rfl, ht.1.trans ht.2⟩, e hi ⟨ht.1.trans ht.2, le_rfl⟩⟩
  rw [abs_of_nonneg pos]
  --> ⊢ z t ≤ 4 * M
  rcases le_total t 0.5 with k | k
  --> k : t ≤ 0.5
  · obtain ⟨x, ⟨x0, x1⟩, μ, k, μ0, le, e1, e2, s, -⟩ := top 0 0.5 1 6 le_rfl (by norm_num) ⟨h0, k⟩ fun x hx => by
      --> x : ℝ;  hx : x ∈ Icc 0 0.5  ⊢ 0 < 1 + 6 * x ∧ 1 + 6 * x ≤ 4
      constructor <;> linarith [hx.1, hx.2]
    --> x : ℝ;  x0 : 0 ≤ x;  x1 : x ≤ 0.5;  μ k : ℝ;  μ0 : 0 ≤ μ;  le : z t ≤ 4 * μ
    --> e1 : z x = μ * (1 + 6 * x);  e2 : z' x = μ * 6 + k;  s : (0 - x) * k ≤ 0
    have x2 : 0 ≤ 1 - x := by linarith
    obtain ⟨-, b1, -, r⟩ := h x x0 x2
    --> b1 : 1 ≤ b x;  r : |2 * x * (1 - x) * z' x + (1 - 3 * x + x * (1 - x) * b x) * z x| ≤ M
    have p : 1 ≤ 12 * x * (1 - x) + (1 - 3 * x + x * (1 - x)) * (1 + 6 * x) := by bernstein 4 x0 (sub_nonneg.2 x1)
    rw [e1, e2] at r
    --> r : |2 * x * (1 - x) * (μ * 6 + k) + (1 - 3 * x + x * (1 - x) * b x) * (μ * (1 + 6 * x))| ≤ M
    linarith [(abs_le.1 r).2, mul_le_mul_of_nonneg_left p μ0, mul_le_mul_of_nonneg_left s x2,
      mul_le_mul_of_nonneg_left b1 (show 0 ≤ x * (1 - x) * (μ * (1 + 6 * x)) by positivity)]
  --> k : 0.5 ≤ t
  · obtain ⟨x, ⟨x1, x2⟩, μ, k, μ0, le, e1, e2, -, s⟩ := top 0.5 1 7 (-6) (by norm_num) le_rfl ⟨k, by linarith⟩ fun x hx => by
      --> x : ℝ;  hx : x ∈ Icc 0.5 1  ⊢ 0 < 7 + -6 * x ∧ 7 + -6 * x ≤ 4
      constructor <;> linarith [hx.1, hx.2]
    --> x : ℝ;  x1 : 0.5 ≤ x;  x2 : x ≤ 1;  μ k : ℝ;  μ0 : 0 ≤ μ;  le : z t ≤ 4 * μ
    --> e1 : z x = μ * (7 + -6 * x);  e2 : z' x = μ * -6 + k;  s : (1 - x) * k ≤ 0
    have x0 : 0 ≤ x := by linarith
    have x3 : 0 ≤ 7 + -6 * x := by linarith
    replace x2 := sub_nonneg.2 x2
    --> x2 : 0 ≤ 1 - x
    obtain ⟨-, -, b2, r⟩ := h x x0 x2
    --> b2 : b x ≤ 2.8;  r : |2 * x * (1 - x) * z' x + (1 - 3 * x + x * (1 - x) * b x) * z x| ≤ M
    have p : -12 * x * (1 - x) + (1 - 3 * x + x * (1 - x) * 2.8) * (7 - 6 * x) ≤ -1 := by bernstein 4 x2 (sub_nonneg.2 x1)
    rw [e1, e2] at r
    --> r : |2 * x * (1 - x) * (μ * -6 + k) + (1 - 3 * x + x * (1 - x) * b x) * (μ * (7 + -6 * x))| ≤ M
    linarith [(abs_le.1 r).1, mul_le_mul_of_nonneg_left p μ0, mul_le_mul_of_nonneg_left s x0,
      mul_le_mul_of_nonneg_left b2 (show 0 ≤ x * (1 - x) * (μ * (7 + -6 * x)) by positivity)]

theorem angular_local {s A δ ε η s' A' h m : ℝ} {X u u' Y v v' : ℝ → ℝ} (S : Step δ ε η s' A')
    (U : AngSol s A ε X u u') (V : AngSol (s + δ * s') (A + δ * A') ε Y v v') (hs : |s - 3.4914| ≤ 0.0002) (hA : |A - 1.3611| ≤ 0.0002)
    (hm : |h| ≤ m) (m1 : m ≤ 0.51) (m0 : 1000 * η ≤ m) :
    Ang (s + h * (s' - δ / 4) + m ^ 2 / 4) (A + h * A' + 0.22 * m ^ 2) := by
  have δ0 := S.δ0
  --> δ0 : 0 < δ
  have δ1 := S.δη.trans S.η1
  --> δ1 : δ ≤ 1e-5
  have ε1 : ε ≤ 0.00001 := by nlinarith only [S.εη, S.η1, δ1, δ0]
  let d := fun t => (v t - u t) / δ
  let d' := fun t => (v' t - u' t) / δ
  have ev : ∀ t, v t = u t + δ * d t := fun t => by simp only [d]; field_simp; /-> t : ℝ  ⊢ v t = u t + (v t - u t) -/ ring
  have dd : ∀ t, 0 ≤ t → 0 ≤ 1 - t → HasDerivAt d (d' t) t := fun t h0 h1 => ((V t h0 h1).2.2.1.sub (U t h0 h1).2.2.1).div_const δ
  have lin : ∀ t, 0 ≤ t → 0 ≤ 1 - t → |A' - s' * t - (2 * t * (1 - t) * d' t + (1 - 3 * t + t * (1 - t) * (u t + v t)) * d t)| ≤ η * 1 := fun t h0 h1 =>
    le_of_eq_of_le (congrArg _ (by simp only [d, d', ric]; field_simp; /-> t : ℝ;  h0 : 0 ≤ t;  h1 : 0 ≤ 1 - t  ⊢ (A' - s' * t) * δ - (t * 2 * (1 - t) * (v' t - u' t) + (1 - t * 3 + t * (1 - t) * (u t + v t)) * (v t - u t)) = A + A' * δ - t * (s + s' * δ) - ((1 - t * 3) * v t + t * 2 * (1 - t) * v' t + t * (1 - t) * v t ^ 2) - (A - t * s - ((1 - t * 3) * u t + t * 2 * (1 - t) * u' t + t * (1 - t) * u t ^ 2)) -/ ring))
      (quotient_le (U t h0 h1).2.2.2.2.2 (V t h0 h1).2.2.2.2.2 δ0 zero_le_one S.εη)
  clear_value d d'
  have near : ∀ {s A : ℝ} {X u u' : ℝ → ℝ}, AngSol s A ε X u u' → |s - 3.4914| ≤ 0.00025 → |A - 1.3611| ≤ 0.00025 → ∀ t, 0 ≤ t → 0 ≤ 1 - t →
      |u t - (1.3607 + -0.4148 * t + 0.1553 * t ^ 2 + -0.0362 * t ^ 3)| ≤ 4 * 0.0015 := by
    intro s A X u u' U hs hA t h0 h1
    --> U✝ : AngSol s✝ A✝ ε X✝ u✝ u'✝;  V : AngSol (s✝ + δ * s') (A✝ + δ * A') ε Y v v'
    --> hs✝ : |s✝ - 3.4914| ≤ 2e-4;  hA✝ : |A✝ - 1.3611| ≤ 2e-4;  ev : ∀ (t : ℝ), v t = u✝ t + δ * d t
    --> lin : ∀ (t : ℝ), 0 ≤ t → 0 ≤ 1 - t → |A' - s' * t - (2 * t * (1 - t) * d' t + (1 - 3 * t + t * (1 - t) * (u✝ t + v t)) * d t)| ≤ η * 1
    --> hs : |s - 3.4914| ≤ 25e-5;  hA : |A - 1.3611| ≤ 25e-5;  t : ℝ;  h0 : 0 ≤ t;  h1 : 0 ≤ 1 - t
    refine angular_stable (z := fun t => u t - (1.3607 + -0.4148 * t + 0.1553 * t ^ 2 + -0.0362 * t ^ 3))
      (z' := fun t => u' t - (-0.4148 + 2 * 0.1553 * t + 3 * -0.0362 * t ^ 2))
      (b := fun t => u t + (1.3607 + -0.4148 * t + 0.1553 * t ^ 2 + -0.0362 * t ^ 3)) (fun t h0 h1 => ?_) h0 h1
    --> h0✝ : 0 ≤ t✝;  h1✝ : 0 ≤ 1 - t✝  ⊢ (long)
    obtain ⟨-, -, du, u0, u1, r⟩ := U t h0 h1
    --> du : HasDerivAt u (u' t) t;  u0 : 0 ≤ u t;  u1 : u t ≤ 1.4
    --> r : |A - s * t - ric t (u t) (u' t)| ≤ ε * 1  ⊢ (long)
    have b : 1 ≤ 1.3607 + -0.4148 * t + 0.1553 * t ^ 2 + -0.0362 * t ^ 3 ∧ 1.3607 + -0.4148 * t + 0.1553 * t ^ 2 + -0.0362 * t ^ 3 ≤ 1.4 := by
      constructor <;> bernstein 3 h0 h1
    have p : |1.3611 - 3.4914 * t - ric t (1.3607 + -0.4148 * t + 0.1553 * t ^ 2 + -0.0362 * t ^ 3)
        (-0.4148 + 2 * 0.1553 * t + 3 * -0.0362 * t ^ 2)| ≤ 0.00099 := by
      rw [abs_le, ric]; /-> ⊢ -99e-5 ≤ 1.3611 - 3.4914 * t - ((1 - 3 * t) * … + 2 * t * (1 - t) * … + t * (1 - t) * (1.3607 + -0.4148 * t + 0.1553 * t ^ 2 + -362e-4 * t ^ 3) ^ 2) ∧ 1.3611 - 3.4914 * t - ((1 - 3 * t) * (1.3607 + -0.4148 * t + 0.1553 * t ^ 2 + -362e-4 * t ^ 3) + 2 * t * (1 - t) * (-0.4148 + 2 * 0.1553 * t + 3 * -362e-4 * t ^ 2) + t * (1 - t) * (1.3607 + -0.4148 * t + 0.1553 * t ^ 2 + -362e-4 * t ^ 3) ^ 2) ≤ 99e-5 -/ constructor <;> bernstein 16 h0 h1
    simp only [ric, abs_le] at p r hs hA ⊢
    --> p : -99e-5 ≤ 1.3611 - 3.4914 * t - ((1 - 3 * t) * … + 2 * t * (1 - t) * … + t * (1 - t) * (1.3607 + -0.4148 * t + 0.1553 * t ^ 2 + -362e-4 * t ^ 3) ^ 2) ∧ 1.3611 - 3.4914 * t - ((1 - 3 * t) * (1.3607 + -0.4148 * t + 0.1553 * t ^ 2 + -362e-4 * t ^ 3) + 2 * t * (1 - t) * (-0.4148 + 2 * 0.1553 * t + 3 * -362e-4 * t ^ 2) + t * (1 - t) * (1.3607 + -0.4148 * t + 0.1553 * t ^ 2 + -362e-4 * t ^ 3) ^ 2) ≤ 99e-5
    --> r : -(ε * 1) ≤ A - s * t - ((1 - 3 * t) * u t + 2 * t * (1 - t) * u' t + t * (1 - t) * u t ^ 2) ∧ A - s * t - ((1 - 3 * t) * u t + 2 * t * (1 - t) * u' t + t * (1 - t) * u t ^ 2) ≤ ε * 1
    --> hs : -25e-5 ≤ s - 3.4914 ∧ s - 3.4914 ≤ 25e-5;  hA : -25e-5 ≤ A - 1.3611 ∧ A - 1.3611 ≤ 25e-5
    --> ⊢ (long)
    refine ⟨du.sub (hasDeriv_cubic _ _ _ _ t), by linarith [b.1], by linarith [b.2], ?_, ?_⟩ <;>
      linarith [mul_le_mul_of_nonneg_right hs.1 h0, mul_le_mul_of_nonneg_right hs.2 h0]
  have nu := near U (by linarith) (by linarith)
  --> nu : ∀ (t : ℝ), 0 ≤ t → 0 ≤ 1 - t → |u t - (1.3607 + -0.4148 * t + 0.1553 * t ^ 2 + -362e-4 * t ^ 3)| ≤ 4 * 15e-4
  have nv := near V (by have := abs_le.1 S.hs; have := abs_le.1 hs; rw [abs_le]; /-> this✝ : -2e-4 ≤ s' - 1.9682 ∧ s' - 1.9682 ≤ 2e-4;  this : -2e-4 ≤ s - 3.4914 ∧ s - 3.4914 ≤ 2e-4  ⊢ -25e-5 ≤ s + δ * s' - 3.4914 ∧ s + δ * s' - 3.4914 ≤ 25e-5 -/ constructor <;> nlinarith)
    (by have := abs_le.1 S.hA; have := abs_le.1 hA; rw [abs_le]; /-> this✝ : -2e-4 ≤ A' - 0.8854 ∧ A' - 0.8854 ≤ 2e-4;  this : -2e-4 ≤ A - 1.3611 ∧ A - 1.3611 ≤ 2e-4  ⊢ -25e-5 ≤ A + δ * A' - 1.3611 ∧ A + δ * A' - 1.3611 ≤ 25e-5 -/ constructor <;> nlinarith)
  --> nv : ∀ (t : ℝ), 0 ≤ t → 0 ≤ 1 - t → |v t - (1.3607 + -0.4148 * t + 0.1553 * t ^ 2 + -362e-4 * t ^ 3)| ≤ 4 * 15e-4
  refine ang_of_even (fun t => u t + h * d t + m ^ 2 * (0.2 + -0.34 * t + 0.18 * t ^ 2 + 0 * t ^ 3)) fun t h0 h1 =>
    ⟨_, ((U t h0 h1).2.2.1.add ((dd t h0 h1).const_mul h)).add ((hasDeriv_cubic _ _ _ _ t).const_mul _), ?_⟩
  --> t : ℝ;  h0 : 0 ≤ t;  h1 : 0 ≤ 1 - t
  --> ⊢ ric t (u t + h * d t + m ^ 2 * (0.2 + -0.34 * t + 0.18 * t ^ 2 + 0 * t ^ 3)) (u' t + h * d' t + m ^ 2 * (-0.34 + 2 * 0.18 * t + 3 * 0 * t ^ 2)) ≤ A + h * A' + 0.22 * m ^ 2 - (s + h * (s' - δ / 4) + m ^ 2 / 4) * t
  have nd := angular_stable (z := fun t => d t - (0.8844 + -0.5583 * t + 0.2977 * t ^ 2 + -0.0829 * t ^ 3))
    (b := fun t => u t + v t) (M := 0.005) (fun t h0 h1 => by
      --> h0✝ : 0 ≤ t✝;  h1✝ : 0 ≤ 1 - t✝
      --> ⊢ HasDerivAt (fun t => d t - (0.8844 + -0.5583 * t + 0.2977 * t ^ 2 + -829e-4 * t ^ 3)) (d' t - (-0.5583 + 2 * 0.2977 * t + 3 * -829e-4 * t ^ 2)) t ∧ 1 ≤ u t + v t ∧ u t + v t ≤ 2.8 ∧ |2 * t * (1 - t) * (d' t - (-0.5583 + 2 * 0.2977 * t + 3 * -829e-4 * t ^ 2)) + (1 - 3 * t + t * (1 - t) * (u t + v t)) * (d t - (0.8844 + -0.5583 * t + 0.2977 * t ^ 2 + -829e-4 * t ^ 3))| ≤ 5e-3
      have a := abs_le.1 (nu t h0 h1); have b := abs_le.1 (nv t h0 h1)
      --> a : -(4 * 15e-4) ≤ u t - (1.3607 + -0.4148 * t + 0.1553 * t ^ 2 + -362e-4 * t ^ 3) ∧ u t - (1.3607 + -0.4148 * t + 0.1553 * t ^ 2 + -362e-4 * t ^ 3) ≤ 4 * 15e-4
      --> b : -(4 * 15e-4) ≤ v t - (1.3607 + -0.4148 * t + 0.1553 * t ^ 2 + -362e-4 * t ^ 3) ∧ v t - (1.3607 + -0.4148 * t + 0.1553 * t ^ 2 + -362e-4 * t ^ 3) ≤ 4 * 15e-4
      have w : 1 ≤ 1.3607 + -0.4148 * t + 0.1553 * t ^ 2 + -0.0362 * t ^ 3 := by bernstein 3 h0 h1
      have k : 0 ≤ t * (1 - t) * (0.8844 + -0.5583 * t + 0.2977 * t ^ 2 + -0.0829 * t ^ 3) ∧
          t * (1 - t) * (0.8844 + -0.5583 * t + 0.2977 * t ^ 2 + -0.0829 * t ^ 3) ≤ 0.19 := by constructor <;> bernstein 12 h0 h1
      have p : |0.8854 - 1.9682 * t - (2 * t * (1 - t) * (-0.5583 + 2 * 0.2977 * t + 3 * -0.0829 * t ^ 2) +
          (1 - 3 * t + t * (1 - t) * 2 * (1.3607 + -0.4148 * t + 0.1553 * t ^ 2 + -0.0362 * t ^ 3)) *
          (0.8844 + -0.5583 * t + 0.2977 * t ^ 2 + -0.0829 * t ^ 3))| ≤ 0.0022 := by rw [abs_le]; /-> ⊢ -22e-4 ≤ … ∧ 0.8854 - 1.9682 * t - (2 * t * (1 - t) * (-0.5583 + 2 * 0.2977 * t + 3 * -829e-4 * t ^ 2) + (1 - 3 * t + t * (1 - t) * 2 * (1.3607 + -0.4148 * t + 0.1553 * t ^ 2 + -362e-4 * t ^ 3)) * (0.8844 + -0.5583 * t + 0.2977 * t ^ 2 + -829e-4 * t ^ 3)) ≤ 22e-4 -/ constructor <;> bernstein 16 h0 h1
      exact ⟨(dd t h0 h1).sub (hasDeriv_cubic _ _ _ _ t), by linarith, by linarith [(U t h0 h1).2.2.2.2.1, (V t h0 h1).2.2.2.2.1], by
        --> ⊢ |2 * t * (1 - t) * (d' t - (-0.5583 + 2 * 0.2977 * t + 3 * -829e-4 * t ^ 2)) + (1 - 3 * t + t * (1 - t) * (u t + v t)) * (d t - (0.8844 + -0.5583 * t + 0.2977 * t ^ 2 + -829e-4 * t ^ 3))| ≤ 5e-3
        rw [abs_le]; constructor <;> linarith [abs_le.1 p, abs_le.1 (lin t h0 h1), abs_le.1 S.hA, S.η1,
          mul_le_mul_of_nonneg_right (abs_le.1 S.hs).1 h0, mul_le_mul_of_nonneg_right (abs_le.1 S.hs).2 h0,
          mul_le_mul_of_nonneg_right (add_le_add a.1 b.1) k.1, mul_le_mul_of_nonneg_right (add_le_add a.2 b.2) k.1]⟩)
    (z' := fun t => d' t - (-0.5583 + 2 * 0.2977 * t + 3 * -0.0829 * t ^ 2)) h0 h1
  --> nd : |d t - (0.8844 + -0.5583 * t + 0.2977 * t ^ 2 + -829e-4 * t ^ 3)| ≤ 4 * 5e-3
  have hd : |d t| ≤ 0.912 - 0.35 * t := by
    have p : |0.8844 + -0.5583 * t + 0.2977 * t ^ 2 + -0.0829 * t ^ 3| ≤ 0.892 - 0.35 * t := by rw [abs_le]; /-> ⊢ -(0.892 - 0.35 * t) ≤ … ∧ 0.8844 + -0.5583 * t + 0.2977 * t ^ 2 + -829e-4 * t ^ 3 ≤ 0.892 - 0.35 * t -/ constructor <;> bernstein 3 h0 h1
    rw [abs_le] at p nd ⊢; /-> nd : -(4 * 5e-3) ≤ … ∧ d t - (0.8844 + -0.5583 * t + 0.2977 * t ^ 2 + -829e-4 * t ^ 3) ≤ 4 * 5e-3;  p : -(0.892 - 0.35 * t) ≤ … ∧ 0.8844 + -0.5583 * t + 0.2977 * t ^ 2 + -829e-4 * t ^ 3 ≤ 0.892 - 0.35 * t  ⊢ -(0.912 - 0.35 * t) ≤ d t ∧ d t ≤ 0.912 - 0.35 * t -/ constructor <;> linarith only [p.1, p.2, nd.1, nd.2]
  have c0 : 0 ≤ 0.2 + -0.34 * t + 0.18 * t ^ 2 := by bernstein 2 h0 h1
  have k0 := mul_nonneg h0 h1
  --> k0 : 0 ≤ t * (1 - t)
  refine sub_nonneg.1 ((second_order (e := A' - s' * t - (2 * t * (1 - t) * d' t + (1 - 3 * t + t * (1 - t) * (u t + v t)) * d t)
      + δ * (t * (1 - t) * d t ^ 2 + t / 4))
    (M := 0.22 - t / 4 - 2 * t * (1 - t) * (-0.34 + 0.36 * t) - (1 - 3 * t + 2 * t * (1 - t) * u t) * (0.2 + -0.34 * t + 0.18 * t ^ 2))
    S hm m1 m0 hd (abs_of_nonneg c0).le k0 (U t h0 h1).2.2.2.2.2 ?_ zero_le_one ?_).trans_eq (by simp only [ric, ev]; ring))
  --> ⊢ |A' - s' * t - (2 * t * (1 - t) * d' t + (1 - 3 * t + t * (1 - t) * (u t + v t)) * d t) + δ * (t * (1 - t) * d t ^ 2 + t / 4)| ≤ 3 * η * 1
  · have : d t ^ 2 ≤ 1 := (sq_le_one_iff_abs_le_one _).2 (by linarith)
    have a : t * (1 - t) * d t ^ 2 + t / 4 ≤ 2 := by linarith [mul_le_mul_of_nonneg_left this k0, sq_nonneg t]
    refine (abs_add_le _ _).trans ?_
    --> ⊢ |…| + |δ * (t * (1 - t) * d t ^ 2 + t / 4)| ≤ 3 * η * 1
    rw [abs_of_nonneg (a := δ * _) (by positivity)]
    --> ⊢ … + δ * (t * (1 - t) * d t ^ 2 + t / 4) ≤ 3 * η * 1
    linarith [lin t h0 h1, mul_le_mul_of_nonneg_left a δ0.le, S.δη]
  --> ⊢ t * (1 - t) * (0.912 - 0.35 * t + 0.51 * (0.2 + -0.34 * t + 0.18 * t ^ 2)) ^ 2 + 4e-3 * 1 ≤ 0.22 - t / 4 - 2 * t * (1 - t) * (-0.34 + 0.36 * t) - (1 - 3 * t + 2 * t * (1 - t) * u t) * (0.2 + -0.34 * t + 0.18 * t ^ 2)
  · have p : 1.3607 + -0.4148 * t + 0.1553 * t ^ 2 + -0.0362 * t ^ 3 ≤ 1.366 - 0.3 * t := by bernstein 3 h0 h1
    have q := mul_le_mul_of_nonneg_left (show u t ≤ 1.372 - 0.3 * t by linarith [(abs_le.1 (nu t h0 h1)).2]) (mul_nonneg k0 c0)
    --> q : t * (1 - t) * (0.2 + -0.34 * t + 0.18 * t ^ 2) * u t ≤ t * (1 - t) * (0.2 + -0.34 * t + 0.18 * t ^ 2) * (1.372 - 0.3 * t)
    have r : t * (1 - t) * (0.912 - 0.35 * t + 0.51 * (0.2 + -0.34 * t + 0.18 * t ^ 2)) ^ 2 + 0.004 ≤ 0.22 - t / 4 -
        2 * t * (1 - t) * (-0.34 + 0.36 * t) - (1 - 3 * t + 2 * t * (1 - t) * (1.372 - 0.3 * t)) * (0.2 + -0.34 * t + 0.18 * t ^ 2) := by
      bernstein 20 h0 h1
    linarith only [q, r]

theorem angular_negative {s A ε : ℝ} {Y w w' : ℝ → ℝ} (S : AngSol s A ε Y w w') (ε0 : 0 < ε) : AngNeg (s - 20 * ε) (A - 14 * ε) := by
  have S' := fun x (hx : x ∈ Icc (-1 : ℝ) 1) => S (x ^ 2) (sq_nonneg x) (by nlinarith [hx.1, hx.2])
  --> S' : ∀ x ∈ Icc (-1) 1, 1 ≤ Y (x ^ 2) ∧ HasDerivAt Y (w (x ^ 2) * Y (x ^ 2) / 2) (x ^ 2) ∧ HasDerivAt w (w' (x ^ 2)) (x ^ 2) ∧ 0 ≤ w (x ^ 2) ∧ w (x ^ 2) ≤ 1.4 ∧ |A - s * x ^ 2 - ric (x ^ 2) (w (x ^ 2)) (w' (x ^ 2))| ≤ ε * 1
  have dY : ∀ x ∈ Icc (-1 : ℝ) 1, HasDerivAt (fun x => Y (x ^ 2)) (x * w (x ^ 2) * Y (x ^ 2)) x := fun x hx =>
    ((S' x hx).2.1.comp x (h := fun x => x ^ 2) (hasDerivAt_pow 2 x)).congr_deriv (by norm_num; /-> x : ℝ;  hx : x ∈ Icc (-1) 1  ⊢ w (x ^ 2) * Y (x ^ 2) / 2 * (2 * x) = x * w (x ^ 2) * Y (x ^ 2) -/ ring)
  have dw : ∀ x ∈ Icc (-1 : ℝ) 1, HasDerivAt (fun x => w (x ^ 2)) (2 * x * w' (x ^ 2)) x := fun x hx =>
    ((S' x hx).2.2.1.comp x (h := fun x => x ^ 2) (hasDerivAt_pow 2 x)).congr_deriv (by norm_num; /-> x : ℝ;  hx : x ∈ Icc (-1) 1  ⊢ w' (x ^ 2) * (2 * x) = 2 * x * w' (x ^ 2) -/ ring)
  have c' : ∀ x ∈ Icc (-1 : ℝ) 1, ContinuousAt (fun x => x * w (x ^ 2) * Y (x ^ 2)) x := fun x hx =>
    (continuousAt_id.mul (dw x hx).continuousAt).mul (dY x hx).continuousAt
  have cY := HasDerivAt.continuousOn dY
  --> cY : ContinuousOn (fun x => Y (x ^ 2)) (Icc (-1) 1)
  obtain ⟨C, hC⟩ := isCompact_Icc.exists_bound_of_continuousOn (continuousOn_of_forall_continuousAt c')
  --> C : ℝ;  hC : ∀ x ∈ Icc (-1) 1, ‖x * w (x ^ 2) * Y (x ^ 2)‖ ≤ C
  obtain ⟨g, g1, g2, g3, g4⟩ := smoothing (P := fun x => 1 - x ^ 2) (q := fun x => A - 14 * ε - (s - 20 * ε) * x ^ 2) (by fun_prop) (by fun_prop) cY
    (fun x hx => ⟨dY x (Ioo_subset_Icc_self hx), c' x (Ioo_subset_Icc_self hx), hC x (Ioo_subset_Icc_self hx)⟩)
    ((norm_nonneg _).trans (hC 0 (by simp))) (by
    --> ⊢ ∫ (x : ℝ) in Ioo (-1) 1, (1 - x ^ 2) * (x * w (x ^ 2) * Y (x ^ 2)) ^ 2 + (A - 14 * ε - (s - 20 * ε) * x ^ 2) * Y (x ^ 2) ^ 2 < 0
    have d := fun x hx => ((((hasDerivAt_id' x).fun_mul ((hasDerivAt_pow 2 x).const_sub 1)).fun_mul ((dw x hx).sub_const (8 * ε))).fun_mul
      ((dY x hx).fun_pow 2)).fun_sub ((hasDerivAt_id' x).const_mul ε)
    --> d : ∀ x ∈ Icc (-1) 1, HasDerivAt (fun i => i * (1 - i ^ 2) * (w (i ^ 2) - 8 * ε) * Y (i ^ 2) ^ 2 - ε * i) (((1 * (1 - x ^ 2) + x * -(↑2 * x ^ (2 - 1))) * (w (x ^ 2) - 8 * ε) + x * (1 - x ^ 2) * (2 * x * w' (x ^ 2))) * Y (x ^ 2) ^ 2 + x * (1 - x ^ 2) * (w (x ^ 2) - 8 * ε) * (↑2 * Y (x ^ 2) ^ (2 - 1) * (x * w (x ^ 2) * Y (x ^ 2))) - ε * 1) x
    rw [← integral_Ioc_eq_integral_Ioo, ← intervalIntegral.integral_of_le (by norm_num)]
    --> ⊢ ∫ (x : ℝ) in -1..1, … < 0
    refine (intervalIntegral.integral_le_sub_of_hasDeriv_right_of_le (by norm_num) (HasDerivAt.continuousOn d)
      (fun x hx => (d x (Ioo_subset_Icc_self hx)).hasDerivWithinAt) (ContinuousOn.integrableOn_Icc
        ((ContinuousOn.mul (by fun_prop) ((continuousOn_of_forall_continuousAt c').pow 2)).add (ContinuousOn.mul (by fun_prop) (cY.pow 2))))
      (φ := fun x => (1 - x ^ 2) * (x * w (x ^ 2) * Y (x ^ 2)) ^ 2 + (A - 14 * ε - (s - 20 * ε) * x ^ 2) * Y (x ^ 2) ^ 2)
      fun x hx => ?_).trans_lt (by norm_num; /-> ⊢ 0 < ε -/ linarith)
    --> x : ℝ;  hx : x ∈ Ioo (-1) 1
    --> ⊢ … ≤ ((1 * (1 - x ^ 2) + x * -(↑2 * x ^ (2 - 1))) * (w (x ^ 2) - 8 * ε) + x * (1 - x ^ 2) * (2 * x * w' (x ^ 2))) * Y (x ^ 2) ^ 2 + x * (1 - x ^ 2) * (w (x ^ 2) - 8 * ε) * (↑2 * Y (x ^ 2) ^ (2 - 1) * (x * w (x ^ 2) * Y (x ^ 2))) - ε * 1
    obtain ⟨y1, -, -, -, w1, r⟩ := S' x (Ioo_subset_Icc_self hx)
    --> y1 : 1 ≤ Y (x ^ 2);  w1 : w (x ^ 2) ≤ 1.4
    --> r : |A - s * x ^ 2 - ric (x ^ 2) (w (x ^ 2)) (w' (x ^ 2))| ≤ ε * 1
    have k : -14 + 20 * x ^ 2 + 8 * (1 - 3 * x ^ 2 + 2 * x ^ 2 * (1 - x ^ 2) * w (x ^ 2)) ≤ -2 := by
      linarith [mul_le_mul_of_nonneg_left w1 (mul_nonneg (sq_nonneg x) (eta_pos hx).le), sq_nonneg (x ^ 2 - 0.42), sq_nonneg x]
    have y2 := sq_nonneg (Y (x ^ 2))
    --> y2 : 0 ≤ Y (x ^ 2) ^ 2
    simp only [ric, Nat.cast_ofNat, Nat.add_one_sub_one, pow_one] at r ⊢
    --> r : |A - s * x ^ 2 - ((1 - 3 * x ^ 2) * w (x ^ 2) + 2 * x ^ 2 * (1 - x ^ 2) * w' (x ^ 2) + x ^ 2 * (1 - x ^ 2) * w (x ^ 2) ^ 2)| ≤ ε * 1
    --> ⊢ … ≤ ((1 * (1 - x ^ 2) + x * -(2 * x)) * (w (x ^ 2) - 8 * ε) + …) * Y (x ^ 2) ^ 2 + … * (2 * Y (x ^ 2) * (x * w (x ^ 2) * Y (x ^ 2))) - ε * 1
    linarith [mul_le_mul_of_nonneg_left k (mul_nonneg ε0.le y2), mul_le_mul_of_nonneg_left (abs_le.1 r).2 y2,
      mul_le_mul_of_nonneg_left (one_le_pow₀ (n := 2) y1) ε0.le])
  --> g : ℝ → ℝ;  g1 : ContDiff ℝ (↑⊤) g;  g2 : g =ᶠ[𝓝 (-1)] fun x => g (-1)
  --> g3 : ∀ (x : ℝ), 1 ≤ x → g =ᶠ[𝓝 x] fun x => Y (1 ^ 2)
  --> g4 : ∫ (x : ℝ) in Ioo (-1) 1, (1 - x ^ 2) * deriv g x ^ 2 + (A - 14 * ε - (s - 20 * ε) * x ^ 2) * g x ^ 2 < 0
  exact ⟨g, g1, ⟨_, g2⟩, ⟨_, g3 1 le_rfl⟩, g4⟩

/-- A truncated power series solves the angular equation, up to its two ends. -/
lemma angSol_of_series {s A ε : ℝ} {c : ℕ → ℝ} {N : ℕ} (s0 : 3 ≤ s) (s1 : s ≤ 3.5) (A0 : 1.3 ≤ A) (A1 : A ≤ 1.39) (ε1 : ε ≤ 0.01)
    (c0 : c 0 = 1) (top : c (N + 2) = 0) (last : 0 ≤ c (N + 1))
    (rel : ∀ k ≤ N, s * c k = ((2 * k + 2) * (2 * k + 3) + A) * c (k + 1) - (2 * k + 4) * (2 * k + 3) * c (k + 2))
    (small : |A - 2 * c 1| + s * c (N + 1) ≤ ε) : ∃ Y w w', AngSol s A ε Y w w' := by
  have dec : ∀ k ≤ N, 0 ≤ c (k + 1) ∧ (2 * k + 4) * c (k + 2) ≤ 1.4 * c (k + 1) := fun k hk => by
    --> k : ℕ;  hk : k ≤ N  ⊢ 0 ≤ c (k + 1) ∧ (2 * ↑k + 4) * c (k + 2) ≤ 1.4 * c (k + 1)
    induction hk using Nat.decreasingInduction with
    --> ⊢ 0 ≤ c (N + 1) ∧ (2 * ↑N + 4) * c (N + 2) ≤ 1.4 * c (N + 1)
    | self => rw [top]; /-> ⊢ 0 ≤ c (N + 1) ∧ (2 * ↑N + 4) * 0 ≤ 1.4 * c (N + 1) -/ constructor <;> linarith
    | of_succ k hk ih =>
      --> hk : k < N;  ih : 0 ≤ c (k + 1 + 1) ∧ (2 * ↑(k + 1) + 4) * c (k + 1 + 2) ≤ 1.4 * c (k + 1 + 1)
      have r := rel (k + 1) hk
      --> r : s * c (k + 1) = ((2 * ↑(k + 1) + 2) * (2 * ↑(k + 1) + 3) + A) * c (k + 1 + 1) - (2 * ↑(k + 1) + 4) * (2 * ↑(k + 1) + 3) * c (k + 1 + 2)
      have k0 : (0 : ℝ) ≤ k := k.cast_nonneg
      push_cast at r ih
      --> r : s * c (k + 1) = ((2 * (↑k + 1) + 2) * (2 * (↑k + 1) + 3) + A) * c (k + 1 + 1) - (2 * (↑k + 1) + 4) * (2 * (↑k + 1) + 3) * c (k + 1 + 2)
      --> ih : 0 ≤ c (k + 1 + 1) ∧ (2 * (↑k + 1) + 4) * c (k + 1 + 2) ≤ 1.4 * c (k + 1 + 1)
      have : 3.5 * ((2 * k + 4) * c (k + 1 + 1)) ≤ s * (1.4 * c (k + 1)) := by
        linarith [mul_le_mul_of_nonneg_left ih.2 k0, mul_le_mul_of_nonneg_right A0 ih.1, mul_nonneg k0 ih.1, mul_nonneg k0 (mul_nonneg k0 ih.1), ih.1, ih.2]
      have p := mul_nonneg (show (0 : ℝ) ≤ 2 * k + 4 by positivity) ih.1
      --> p : 0 ≤ (2 * ↑k + 4) * c (k + 1 + 1)
      have := le_of_mul_le_mul_left ((mul_le_mul_of_nonneg_right s1 p).trans this) (by linarith)
      --> this : (2 * ↑k + 4) * c (k + 1 + 1) ≤ 1.4 * c (k + 1)
      constructor <;> linarith
  have sc := mul_nonneg (show 0 ≤ s by linarith) last
  --> sc : 0 ≤ s * c (N + 1)
  let Y := fun n t => ∑ k ∈ Finset.range (n + 2), c k * t ^ k
  let Y1 := fun n t => ∑ k ∈ Finset.range (n + 1), 2 * (k + 1) * c (k + 1) * t ^ k
  have key : ∀ t, 0 ≤ t → ∀ n ≤ N, 1 ≤ Y n t ∧ 0 ≤ Y1 n t ∧ Y1 n t ≤ 1.4 * (Y n t - c (n + 1) * t ^ (n + 1)) ∧ HasDerivAt (Y n) (Y1 n t / 2) t ∧
      ∃ y, HasDerivAt (Y1 n) y t ∧ (A - s * t) * Y n t - (1 - 3 * t) * Y1 n t - 2 * t * (1 - t) * y =
        A - 2 * c 1 + (2 * n + 4) * (2 * n + 3) * c (n + 2) * t ^ (n + 1) - s * c (n + 1) * t ^ (n + 2) := by
    intro t t0 n hn
    --> t : ℝ;  t0 : 0 ≤ t;  n : ℕ;  hn : n ≤ N
    induction n with
    | zero =>
      --> hn : 0 ≤ N
      --> ⊢ 1 ≤ Y 0 t ∧ 0 ≤ Y1 0 t ∧ Y1 0 t ≤ 1.4 * (Y 0 t - c (0 + 1) * t ^ (0 + 1)) ∧ HasDerivAt (Y 0) (Y1 0 t / 2) t ∧ ∃ y, HasDerivAt (Y1 0) y t ∧ (A - s * t) * Y 0 t - (1 - 3 * t) * Y1 0 t - 2 * t * (1 - t) * y = A - 2 * c 1 + (2 * ↑0 + 4) * (2 * ↑0 + 3) * c (0 + 2) * t ^ (0 + 1) - s * c (0 + 1) * t ^ (0 + 2)
      have := (dec 0 hn).1; have r := rel 0 hn
      --> this : 0 ≤ c (0 + 1)
      --> r : s * c 0 = ((2 * ↑0 + 2) * (2 * ↑0 + 3) + A) * c (0 + 1) - (2 * ↑0 + 4) * (2 * ↑0 + 3) * c (0 + 2)
      norm_num [Y, Y1, Finset.sum_range_succ, c0] at r ⊢
      --> r : s = (6 + A) * c 1 - 12 * c 2
      --> ⊢ 0 ≤ c 1 * t ∧ 0 ≤ c 1 ∧ 2 * c 1 ≤ 7 / 5 ∧ HasDerivAt (HMul.hMul (c 1)) (c 1) t ∧ ∃ y, HasDerivAt (fun t => 2 * c 1) y t ∧ (A - s * t) * (1 + c 1 * t) - (1 - 3 * t) * (2 * c 1) - 2 * t * (1 - t) * y = A - 2 * c 1 + 12 * c 2 * t - s * c 1 * t ^ 2
      exact ⟨by positivity, this, by linarith [neg_abs_le (A - 2 * c 1)], by simpa using (hasDerivAt_id' t).const_mul (c 1),
        0, hasDerivAt_const _ _, by linear_combination (-t) * r⟩
    | succ n ih =>
      --> ih : n ≤ N → 1 ≤ Y n t ∧ 0 ≤ Y1 n t ∧ Y1 n t ≤ 1.4 * (Y n t - c (n + 1) * t ^ (n + 1)) ∧ HasDerivAt (Y n) (Y1 n t / 2) t ∧ ∃ y, HasDerivAt (Y1 n) y t ∧ (A - s * t) * Y n t - (1 - 3 * t) * Y1 n t - 2 * t * (1 - t) * y = A - 2 * c 1 + (2 * ↑n + 4) * (2 * ↑n + 3) * c (n + 2) * t ^ (n + 1) - s * c (n + 1) * t ^ (n + 2)
      --> hn : n + 1 ≤ N
      --> ⊢ 1 ≤ Y (n + 1) t ∧ 0 ≤ Y1 (n + 1) t ∧ Y1 (n + 1) t ≤ 1.4 * (Y (n + 1) t - c (n + 1 + 1) * t ^ (n + 1 + 1)) ∧ HasDerivAt (Y (n + 1)) (Y1 (n + 1) t / 2) t ∧ ∃ y, HasDerivAt (Y1 (n + 1)) y t ∧ (A - s * t) * Y (n + 1) t - (1 - 3 * t) * Y1 (n + 1) t - 2 * t * (1 - t) * y = A - 2 * c 1 + (2 * ↑(n + 1) + 4) * (2 * ↑(n + 1) + 3) * c (n + 1 + 2) * t ^ (n + 1 + 1) - s * c (n + 1 + 1) * t ^ (n + 1 + 2)
      obtain ⟨h1, h2, h3, d1, y, d2, e⟩ := ih (by omega)
      --> h1 : 1 ≤ Y n t;  h2 : 0 ≤ Y1 n t;  h3 : Y1 n t ≤ 1.4 * (Y n t - c (n + 1) * t ^ (n + 1))
      --> d1 : HasDerivAt (Y n) (Y1 n t / 2) t;  y : ℝ;  d2 : HasDerivAt (Y1 n) y t
      --> e : (A - s * t) * Y n t - (1 - 3 * t) * Y1 n t - 2 * t * (1 - t) * y = A - 2 * c 1 + (2 * ↑n + 4) * (2 * ↑n + 3) * c (n + 2) * t ^ (n + 1) - s * c (n + 1) * t ^ (n + 2)
      have e1 : Y (n + 1) = fun t => Y n t + c (n + 2) * t ^ (n + 2) := funext fun t => Finset.sum_range_succ _ _
      have e2 : Y1 (n + 1) = fun t => Y1 n t + 2 * ((n + 1 : ℕ) + 1) * c (n + 2) * t ^ (n + 1) := funext fun t => Finset.sum_range_succ _ _
      have := (dec _ hn).1; have r := rel _ hn
      --> this : 0 ≤ c (n + 1 + 1)
      --> r : s * c (n + 1) = ((2 * ↑(n + 1) + 2) * (2 * ↑(n + 1) + 3) + A) * c (n + 1 + 1) - (2 * ↑(n + 1) + 4) * (2 * ↑(n + 1) + 3) * c (n + 1 + 2)
      rw [e1, e2]
      refine ⟨le_add_of_le_of_nonneg h1 (by positivity), by positivity, ?_,
        (d1.add ((hasDerivAt_pow _ t).const_mul _)).congr_deriv (by norm_num; ring), _, d2.add ((hasDerivAt_pow _ t).const_mul _), ?_⟩
      --> ⊢ (fun t => Y1 n t + 2 * (↑(n + 1) + 1) * c (n + 2) * t ^ (n + 1)) t ≤ 1.4 * ((fun t => Y n t + c (n + 2) * t ^ (n + 2)) t - c (n + 1 + 1) * t ^ (n + 1 + 1))
      · push_cast; /-> ⊢ Y1 n t + 2 * (↑n + 1 + 1) * c (n + 2) * t ^ (n + 1) ≤ 1.4 * (Y n t + c (n + 2) * t ^ (n + 2) - c (n + 1 + 1) * t ^ (n + 1 + 1)) -/ linarith [mul_le_mul_of_nonneg_right (dec n (by omega)).2 (pow_nonneg t0 (n + 1))]
      --> ⊢ (A - s * t) * (fun t => Y n t + c (n + 2) * t ^ (n + 2)) t - (1 - 3 * t) * (fun t => Y1 n t + 2 * (↑(n + 1) + 1) * c (n + 2) * t ^ (n + 1)) t - 2 * t * (1 - t) * (y + 2 * (↑(n + 1) + 1) * c (n + 2) * (↑(n + 1) * t ^ (n + 1 - 1))) = …
      · push_cast at r ⊢; linear_combination e - t ^ (n + 2) * r
  choose! h1 h2 h3 d1 y d2 e using fun t t0 => key t t0 N le_rfl
  --> h1 : ∀ (t : ℝ), 0 ≤ t → 1 ≤ Y N t;  h2 : ∀ (t : ℝ), 0 ≤ t → 0 ≤ Y1 N t
  --> h3 : ∀ (t : ℝ), 0 ≤ t → Y1 N t ≤ 1.4 * (Y N t - c (N + 1) * t ^ (N + 1))
  --> d1 : ∀ (t : ℝ), 0 ≤ t → HasDerivAt (Y N) (Y1 N t / 2) t;  y : ℝ → ℝ
  --> d2 : ∀ (t : ℝ), 0 ≤ t → HasDerivAt (Y1 N) (y t) t
  --> e : ∀ (t : ℝ), 0 ≤ t → (A - s * t) * Y N t - (1 - 3 * t) * Y1 N t - 2 * t * (1 - t) * y t = A - 2 * c 1 + (2 * ↑N + 4) * (2 * ↑N + 3) * c (N + 2) * t ^ (N + 1) - s * c (N + 1) * t ^ (N + 2)
  refine ⟨Y N, fun t => Y1 N t / Y N t, fun t => (y t * Y N t - Y1 N t * (Y1 N t / 2)) / Y N t ^ 2, fun t t0 t1 => ?_⟩
  --> t : ℝ;  t0 : 0 ≤ t;  t1 : 0 ≤ 1 - t
  --> ⊢ 1 ≤ Y N t ∧ HasDerivAt (Y N) ((fun t => Y1 N t / Y N t) t * Y N t / 2) t ∧ HasDerivAt (fun t => Y1 N t / Y N t) ((fun t => (y t * Y N t - Y1 N t * (Y1 N t / 2)) / Y N t ^ 2) t) t ∧ 0 ≤ (fun t => Y1 N t / Y N t) t ∧ (fun t => Y1 N t / Y N t) t ≤ 1.4 ∧ |A - s * t - ric t ((fun t => Y1 N t / Y N t) t) ((fun t => (y t * Y N t - Y1 N t * (Y1 N t / 2)) / Y N t ^ 2) t)| ≤ ε * 1
  have pos := one_pos.trans_le (h1 t t0)
  --> pos : 0 < Y N t
  refine ⟨h1 t t0, (d1 t t0).congr_deriv (by field_simp), (d2 t t0).div (d1 t t0) pos.ne', div_nonneg (h2 t t0) pos.le,
    (div_le_iff₀ pos).2 (by linarith [h3 t t0, mul_nonneg last (pow_nonneg t0 (N + 1))]), ?_⟩
  --> ⊢ |A - s * t - ric t ((fun t => Y1 N t / Y N t) t) ((fun t => (y t * Y N t - Y1 N t * (Y1 N t / 2)) / Y N t ^ 2) t)| ≤ ε * 1
  have e := e t t0
  --> e : (A - s * t) * Y N t - (1 - 3 * t) * Y1 N t - 2 * t * (1 - t) * y t = A - 2 * c 1 + (2 * ↑N + 4) * (2 * ↑N + 3) * c (N + 2) * t ^ (N + 1) - s * c (N + 1) * t ^ (N + 2)
  rw [top, mul_zero, zero_mul, add_zero] at e
  --> e : (A - s * t) * Y N t - (1 - 3 * t) * Y1 N t - 2 * t * (1 - t) * y t = A - 2 * c 1 - s * c (N + 1) * t ^ (N + 2)
  refine le_of_eq_of_le (b := |(A - 2 * c 1 - s * c (N + 1) * t ^ (N + 2)) / Y N t|) (congrArg _ (by rw [← e, ric]; field_simp; ring)) ?_
  --> ⊢ |(A - 2 * c 1 - s * c (N + 1) * t ^ (N + 2)) / Y N t| ≤ ε * 1
  rw [abs_div, abs_of_pos pos]
  --> ⊢ |A - 2 * c 1 - s * c (N + 1) * t ^ (N + 2)| / Y N t ≤ ε * 1
  refine (div_le_self (abs_nonneg _) (h1 t t0)).trans ((abs_sub _ _).trans ?_)
  --> ⊢ |A - 2 * c 1| + |s * c (N + 1) * t ^ (N + 2)| ≤ ε * 1
  rw [abs_of_nonneg (mul_nonneg sc (pow_nonneg t0 _))]
  --> ⊢ |A - 2 * c 1| + s * c (N + 1) * t ^ (N + 2) ≤ ε * 1
  linarith [mul_le_of_le_one_right sc (pow_le_one₀ (n := N + 2) t0 (by linarith))]

end TwoCentre
end

noncomputable section
namespace TwoCentre
open Complex

/-- The lattice point `n + iτ`. -/
def node (τ : ℝ) (n : ℕ) : ℂ := n + τ * I

@[simp] lemma node_re (τ : ℝ) (n : ℕ) : (node τ n).re = n := by simp [node]
@[simp] lemma node_im (τ : ℝ) (n : ℕ) : (node τ n).im = τ := by simp [node]
lemma node_succ (τ : ℝ) (n : ℕ) : node τ (n + 1) = node τ n + 1 := by simp only [node]; push_cast; /-> ⊢ ↑n + 1 + ↑τ * I = ↑n + ↑τ * I + 1 -/ ring

/-- Coefficients whose Legendre series solves the radial equation but for its first term, and doesn't grow exponentially. -/
structure Coefficients (p κ l τ : ℝ) (g : ℕ → ℂ) : Prop where
  rel : ∀ n, p * (node τ (n + 1) + 1 / 2) * (node τ (n + 1) + 1 / 2 + κ) * g (n + 2) =
    p * (node τ (n + 1) - 1 / 2) * (node τ (n + 1) - 1 / 2 - κ) * g n - node τ (n + 1) * (node τ (n + 1) ^ 2 + l) * g (n + 1)
  decay : ∀ K : ℝ, 0 ≤ K → Summable fun n => ‖g n‖ * K ^ n
  mild : ∃ C : ℝ, ∀ w : ℝ, 0 < w → |(∑' n, node τ (n + 1) * g (n + 1) * exp (node τ (n + 1) * Real.log w)).im| ≤ C * (w + 1) ^ 5

end TwoCentre
end

/-! ## The minimal solution of the Legendre recurrence, and its phase

On the two lattices `n ± iτ`, the sums of a function that is real on the real axis nearly agree. We use this twice:
to show that a Legendre series doesn't grow exponentially, and to read its phase off a finite sum. -/
noncomputable section
namespace TwoCentre
open Set Filter Topology Complex
open scoped Real ComplexConjugate

def Rim (a b Y : ℝ) (z : ℂ) : Prop := z.re ∈ Icc a b ∧ |z.im| ≤ Y ∧ (z.re = a ∨ z.re = b ∨ |z.im| = Y)

lemma winding {a b Y : ℝ} {s : ℂ} (h1 : a < s.re) (h2 : s.re < b) (h3 : |s.im| < Y) :
    (∫ x in a..b, (x + (-Y : ℝ) * I - s)⁻¹) - (∫ x in a..b, (x + Y * I - s)⁻¹) +
      I * (∫ y in -Y..Y, (b + y * I - s)⁻¹) - I * ∫ y in -Y..Y, (a + y * I - s)⁻¹ = 2 * π * I := by
  obtain ⟨h3, h4⟩ := abs_lt.1 h3
  --> h3 : -Y < s.im;  h4 : s.im < Y
  have key : ∀ (γ : ℝ → ℂ) (d σ : ℂ) (u v : ℝ), (∀ t, HasDerivAt γ d t) → (∀ t, σ * γ t ∈ slitPlane) →
      d * ∫ t in u..v, (γ t)⁻¹ = log (σ * γ v) - log (σ * γ u) := fun γ d σ u v hd hs => by
    --> γ : ℝ → ℂ;  d σ : ℂ;  u v : ℝ;  hd : ∀ (t : ℝ), HasDerivAt γ d t;  hs : ∀ (t : ℝ), σ * γ t ∈ slitPlane
    --> ⊢ d * ∫ (t : ℝ) in u..v, (γ t)⁻¹ = log (σ * γ v) - log (σ * γ u)
    have ne := fun t => mul_ne_zero_iff.1 (slitPlane_ne_zero (hs t))
    --> ne : ∀ (t : ℝ), σ ≠ 0 ∧ γ t ≠ 0
    rw [← intervalIntegral.integral_const_mul]
    --> ⊢ ∫ (x : ℝ) in u..v, d * (γ x)⁻¹ = log (σ * γ v) - log (σ * γ u)
    exact intervalIntegral.integral_eq_sub_of_hasDerivAt (f := fun t => log (σ * γ t))
      (fun t _ => (((hd t).const_mul σ).clog_real (hs t)).congr_deriv (by have := (ne t).1; /-> t : ℝ;  x✝ : t ∈ uIcc u v;  this : σ ≠ 0  ⊢ σ * d / (σ * γ t) = d * (γ t)⁻¹ -/ field_simp))
      ((continuous_const.mul ((continuous_iff_continuousAt.2 fun t => (hd t).continuousAt).inv₀ fun t => (ne t).2)).intervalIntegrable _ _)
  have id' := fun t : ℝ => (hasDerivAt_id' t).ofReal_comp
  --> id' : ∀ (t : ℝ), HasDerivAt (fun y => ↑y) (↑1) t
  have e1 := key (fun x => x + (-Y : ℝ) * I - s) _ 1 a b (fun t => ((id' t).add_const _).sub_const _) fun t => .inr (by simp; /-> t : ℝ  ⊢ ¬-Y - s.im = 0 -/ linarith)
  --> e1 : ↑1 * ∫ (t : ℝ) in a..b, (↑t + ↑(-Y) * I - s)⁻¹ = log (1 * (↑b + ↑(-Y) * I - s)) - log (1 * (↑a + ↑(-Y) * I - s))
  have e2 := key (fun x => x + Y * I - s) _ 1 a b (fun t => ((id' t).add_const _).sub_const _) fun t => .inr (by simp; /-> t : ℝ  ⊢ ¬Y - s.im = 0 -/ linarith)
  --> e2 : ↑1 * ∫ (t : ℝ) in a..b, (↑t + ↑Y * I - s)⁻¹ = log (1 * (↑b + ↑Y * I - s)) - log (1 * (↑a + ↑Y * I - s))
  have e3 := key (fun y => b + y * I - s) _ 1 (-Y) Y (fun t => (((id' t).mul_const I).const_add _).sub_const _) fun t => .inl (by simpa)
  --> e3 : ↑1 * I * ∫ (t : ℝ) in -Y..Y, (↑b + ↑t * I - s)⁻¹ = log (1 * (↑b + ↑Y * I - s)) - log (1 * (↑b + ↑(-Y) * I - s))
  have e4 := key (fun y => a + y * I - s) _ (-1) (-Y) Y (fun t => (((id' t).mul_const I).const_add _).sub_const _) fun t => .inl (by simpa)
  --> e4 : ↑1 * I * ∫ (t : ℝ) in -Y..Y, (↑a + ↑t * I - s)⁻¹ = log (-1 * (↑a + ↑Y * I - s)) - log (-1 * (↑a + ↑(-Y) * I - s))
  simp only [ofReal_one, one_mul, neg_one_mul] at e1 e2 e3 e4
  --> e1 : ∫ (t : ℝ) in a..b, (↑t + ↑(-Y) * I - s)⁻¹ = log (↑b + ↑(-Y) * I - s) - log (↑a + ↑(-Y) * I - s)
  --> e2 : ∫ (t : ℝ) in a..b, (↑t + ↑Y * I - s)⁻¹ = log (↑b + ↑Y * I - s) - log (↑a + ↑Y * I - s)
  --> e3 : I * ∫ (t : ℝ) in -Y..Y, (↑b + ↑t * I - s)⁻¹ = log (↑b + ↑Y * I - s) - log (↑b + ↑(-Y) * I - s)
  --> e4 : I * ∫ (t : ℝ) in -Y..Y, (↑a + ↑t * I - s)⁻¹ = log (-(↑a + ↑Y * I - s)) - log (-(↑a + ↑(-Y) * I - s))
  rw [e1, e2, e3, e4]
  --> ⊢ log (↑b + ↑(-Y) * I - s) - log (↑a + ↑(-Y) * I - s) - (log (↑b + ↑Y * I - s) - log (↑a + ↑Y * I - s)) + (log (↑b + ↑Y * I - s) - log (↑b + ↑(-Y) * I - s)) - (log (-(↑a + ↑Y * I - s)) - log (-(↑a + ↑(-Y) * I - s))) = 2 * ↑π * I
  simp only [Complex.log, norm_neg, arg_neg_eq_arg_sub_pi_of_im_pos (x := a + Y * I - s) (by simpa),
    arg_neg_eq_arg_add_pi_of_im_neg (x := a + (-Y : ℝ) * I - s) (by simpa)]
  push_cast; ring

/-- The residue theorem on a rectangle, as a bound. -/
lemma residue_bound {a b Y M : ℝ} {F r : ℂ → ℂ} (S : Finset ℂ) (hab : a ≤ b) (hY : 0 ≤ Y)
    (hS : ∀ s ∈ S, a < s.re ∧ s.re < b ∧ |s.im| < Y) (hr : ∀ s ∈ S, Tendsto (fun z => (z - s) * F z) (𝓝[≠] s) (𝓝 (r s)))
    (hF : ∀ z ∉ S, z.re ∈ Icc a b → DifferentiableAt ℂ F z) (hM : ∀ z, Rim a b Y z → ‖F z‖ ≤ M) :
    2 * π * ‖∑ s ∈ S, r s‖ ≤ (2 * (b - a) + 4 * Y) * M := by
  classical
  let G := fun z => F z - ∑ s ∈ S, r s * (z - s)⁻¹
  let H := fun z => if z ∈ S then limUnder (𝓝[≠] z) G else G z
  have dG : ∀ z ∉ S, z.re ∈ Icc a b → DifferentiableAt ℂ G z := fun z h1 h2 => (hF z h1 h2).sub
    (.fun_sum fun s hs => ((differentiableAt_id.sub_const s).inv (sub_ne_zero.2 fun e : z = s => h1 (e ▸ hs))).const_mul _)
  have dH : ∀ z ∉ S, z.re ∈ Icc a b → DifferentiableAt ℂ H z := fun z h1 h2 => (dG z h1 h2).congr_of_eventuallyEq
    ((S.isClosed.isOpen_compl.eventually_mem h1).mono fun w hw => if_neg hw)
  have cH : ∀ z, z.re ∈ Icc a b → ContinuousAt H z := fun s h2 => by
    --> s : ℂ;  h2 : s.re ∈ Icc a b  ⊢ ContinuousAt H s
    by_cases h1 : s ∉ S
    --> h1 : s ∉ S
    · exact (dH s h1 h2).continuousAt
    --> h1 : ¬s ∉ S
    rw [not_not] at h1
    --> h1 : s ∈ S
    have away : ∀ᶠ z in 𝓝[≠] s, z ∉ S := nhdsNE_le_cofinite s S.eventually_cofinite_notMem
    have inside : ∀ᶠ z in 𝓝[≠] s, z.re ∈ Icc a b :=
      nhdsWithin_le_nhds (continuous_re.tendsto s (Icc_mem_nhds (hS s h1).1 (hS s h1).2.1))
    rw [continuousAt_iff_punctured_nhds, show H s = _ from if_pos h1]
    --> ⊢ Tendsto H (𝓝[≠] s) (𝓝 ((𝓝[≠] s).limUnder G))
    refine (tendsto_limUnder_of_differentiable_on_punctured_nhds_of_isLittleO ((away.and inside).mono fun z h => dG z h.1 h.2) ?_).congr'
      (away.mono fun z h => (if_neg h).symm)
    --> ⊢ (fun z => G z - G s) =o[𝓝[≠] s] fun z => (z - s)⁻¹
    refine (Asymptotics.isLittleO_iff_tendsto fun z h => by rw [sub_eq_zero.1 (inv_eq_zero.1 h), sub_self]).2 ?_
    --> ⊢ Tendsto (fun x => (G x - G s) / (x - s)⁻¹) (𝓝[≠] s) (𝓝 0)
    have c : ContinuousAt (fun z => r s + (z - s) * (G s + ∑ t ∈ S.erase s, r t * (z - t)⁻¹)) s :=
      continuousAt_const.add ((continuousAt_id.sub continuousAt_const).mul (continuousAt_const.add (tendsto_finset_sum _ fun t ht =>
        ((tendsto_id.sub_const t).inv₀ (sub_ne_zero.2 (Finset.ne_of_mem_erase ht).symm)).const_mul _)))
    have := (hr s h1).sub (c.mono_left nhdsWithin_le_nhds)
    --> this : Tendsto (fun x => (x - s) * F x - (r s + (x - s) * (G s + ∑ t ∈ S.erase s, r t * (x - t)⁻¹))) (𝓝[≠] s) (𝓝 (r s - (fun z => r s + (z - s) * (G s + ∑ t ∈ S.erase s, r t * (z - t)⁻¹)) s))
    simp only [sub_self, zero_mul, add_zero] at this
    --> this : Tendsto (fun x => (x - s) * F x - (r s + (x - s) * (G s + ∑ t ∈ S.erase s, r t * (x - t)⁻¹))) (𝓝[≠] s) (𝓝 0)
    refine tendsto_nhdsWithin_congr (fun z hz => ?_) this
    --> z : ℂ;  hz : z ∈ {s}ᶜ
    --> ⊢ (z - s) * F z - (r s + (z - s) * (G s + ∑ t ∈ S.erase s, r t * (z - t)⁻¹)) = (G z - G s) / (z - s)⁻¹
    have e := mul_inv_cancel₀ (sub_ne_zero.2 hz)
    --> e : (z - s) * (z - s)⁻¹ = 1
    rw [div_inv_eq_mul, show G z = F z - _ from rfl, ← Finset.add_sum_erase _ _ h1]
    --> ⊢ … = (F z - (r s * (z - s)⁻¹ + ∑ x ∈ S.erase s, r x * (z - x)⁻¹) - G s) * (z - s)
    linear_combination r s * e
  have side : ∀ (γ : ℝ → ℂ) (u v : ℝ), Continuous γ → u ≤ v → (∀ t ∈ Icc u v, Rim a b Y (γ t)) →
      ‖(∫ t in u..v, H (γ t)) + ∑ s ∈ S, r s * ∫ t in u..v, (γ t - s)⁻¹‖ ≤ M * (v - u) := fun γ u v c huv h => by
    --> γ : ℝ → ℂ;  u v : ℝ;  c : Continuous γ;  huv : u ≤ v;  h : ∀ t ∈ Icc u v, Rim a b Y (γ t)
    --> ⊢ ‖(∫ (t : ℝ) in u..v, H (γ t)) + ∑ s ∈ S, r s * ∫ (t : ℝ) in u..v, (γ t - s)⁻¹‖ ≤ M * (v - u)
    rw [← uIcc_of_le huv] at h
    --> h : ∀ t ∈ uIcc u v, Rim a b Y (γ t)
    have out : ∀ t ∈ uIcc u v, γ t ∉ S := fun t ht k => by have := hS _ k; /-> t : ℝ;  ht : t ∈ uIcc u v;  k : γ t ∈ S;  this : a < (γ t).re ∧ (γ t).re < b ∧ |(γ t).im| < Y  ⊢ False -/ rcases (h t ht).2.2 with e | e | e <;> linarith
    have ci : ∀ s ∈ S, ContinuousOn (fun t => r s * (γ t - s)⁻¹) (uIcc u v) := fun s hs =>
      continuousOn_const.mul (.inv₀ (by fun_prop) fun t ht => sub_ne_zero.2 fun e => out t ht (e ▸ hs))
    simp only [← intervalIntegral.integral_const_mul]
    --> ⊢ ‖(∫ (t : ℝ) in u..v, H (γ t)) + ∑ x ∈ S, ∫ (x_1 : ℝ) in u..v, r x * (γ x_1 - x)⁻¹‖ ≤ M * (v - u)
    rw [← intervalIntegral.integral_finset_sum fun s hs => (ci s hs).intervalIntegrable, ← intervalIntegral.integral_add (f := fun t => H (γ t))
      (ContinuousOn.intervalIntegrable fun t ht => ((cH _ (h t ht).1).comp c.continuousAt).continuousWithinAt)
      (continuousOn_finset_sum _ ci).intervalIntegrable, ← abs_of_nonneg (sub_nonneg.2 huv)]
    --> ⊢ ‖∫ (x : ℝ) in u..v, H (γ x) + ∑ i ∈ S, r i * (γ x - i)⁻¹‖ ≤ M * |v - u|
    refine intervalIntegral.norm_integral_le_of_norm_le_const fun t ht => ?_
    --> t : ℝ;  ht : t ∈ uIoc u v  ⊢ ‖H (γ t) + ∑ i ∈ S, r i * (γ t - i)⁻¹‖ ≤ M
    simpa [H, G, out t (uIoc_subset_uIcc ht)] using hM _ (h t (uIoc_subset_uIcc ht))
  have aY := abs_of_nonneg hY
  --> aY : |Y| = Y
  have s1 := side (fun x => x + (-Y : ℝ) * I) a b (by fun_prop) hab fun t ht => by simpa [Rim, aY] using ht
  --> s1 : ‖(∫ (t : ℝ) in a..b, H (↑t + ↑(-Y) * I)) + ∑ s ∈ S, r s * ∫ (t : ℝ) in a..b, (↑t + ↑(-Y) * I - s)⁻¹‖ ≤ M * (b - a)
  have s2 := side (fun x => x + Y * I) a b (by fun_prop) hab fun t ht => by simpa [Rim, aY] using ht
  --> s2 : ‖(∫ (t : ℝ) in a..b, H (↑t + ↑Y * I)) + ∑ s ∈ S, r s * ∫ (t : ℝ) in a..b, (↑t + ↑Y * I - s)⁻¹‖ ≤ M * (b - a)
  have s3 := side (fun y => b + y * I) (-Y) Y (by fun_prop) (by linarith) fun t ht => by simpa [Rim, hab, abs_le] using ht
  --> s3 : ‖(∫ (t : ℝ) in -Y..Y, H (↑b + ↑t * I)) + ∑ s ∈ S, r s * ∫ (t : ℝ) in -Y..Y, (↑b + ↑t * I - s)⁻¹‖ ≤ M * (Y - -Y)
  have s4 := side (fun y => a + y * I) (-Y) Y (by fun_prop) (by linarith) fun t ht => by simpa [Rim, hab, abs_le] using ht
  --> s4 : ‖(∫ (t : ℝ) in -Y..Y, H (↑a + ↑t * I)) + ∑ s ∈ S, r s * ∫ (t : ℝ) in -Y..Y, (↑a + ↑t * I - s)⁻¹‖ ≤ M * (Y - -Y)
  have cauchy := integral_boundary_rect_eq_zero_of_differentiable_on_off_countable H ⟨a, -Y⟩ ⟨b, Y⟩ S S.countable_toSet
    (fun z hz => (cH z (uIcc_of_le hab ▸ hz.1)).continuousWithinAt)
    fun z hz => dH z hz.2 (uIcc_of_le hab ▸ Ioo_subset_Icc_self hz.1.1)
  have total := Finset.sum_congr rfl fun s hs => congrArg (r s * ·) (winding (hS s hs).1 (hS s hs).2.1 (hS s hs).2.2)
  --> total : ∑ s ∈ S, r s * ((((∫ (x : ℝ) in a..b, (↑x + ↑(-Y) * I - s)⁻¹) - ∫ (x : ℝ) in a..b, (↑x + ↑Y * I - s)⁻¹) + I * ∫ (y : ℝ) in -Y..Y, (↑b + ↑y * I - s)⁻¹) - I * ∫ (y : ℝ) in -Y..Y, (↑a + ↑y * I - s)⁻¹) = ∑ s ∈ S, r s * (2 * ↑π * I)
  simp only [mul_sub, mul_add, Finset.sum_sub_distrib, Finset.sum_add_distrib, mul_left_comm _ I, ← Finset.mul_sum, ← Finset.sum_mul] at total
  --> total : (((∑ x ∈ S, r x * ∫ (x_1 : ℝ) in a..b, (↑x_1 + ↑(-Y) * I - x)⁻¹) - ∑ x ∈ S, r x * ∫ (x_1 : ℝ) in a..b, (↑x_1 + ↑Y * I - x)⁻¹) + I * ∑ i ∈ S, r i * ∫ (y : ℝ) in -Y..Y, (↑b + ↑y * I - i)⁻¹) - I * ∑ i ∈ S, r i * ∫ (y : ℝ) in -Y..Y, (↑a + ↑y * I - i)⁻¹ = (∑ i ∈ S, r i) * (2 * ↑π * I)
  refine le_of_eq_of_le ?_ ((norm_sub_le_of_le (norm_add_le_of_le (norm_sub_le_of_le s1 s2) (norm_mul_le_of_le norm_I.le s3))
    (norm_mul_le_of_le norm_I.le s4)).trans_eq (by ring))
  refine Eq.trans (b := ‖(∑ s ∈ S, r s) * (2 * π * I)‖) (by simp [abs_of_pos Real.pi_pos, mul_comm]) (congrArg _ ?_)
  simp only [smul_eq_mul] at cauchy
  --> cauchy : (((∫ (x : ℝ) in a..b, H (↑x + ↑(-Y) * I)) - ∫ (x : ℝ) in a..b, H (↑x + ↑Y * I)) + I * ∫ (y : ℝ) in -Y..Y, H (↑b + ↑y * I)) - I * ∫ (y : ℝ) in -Y..Y, H (↑a + ↑y * I) = 0
  --> ⊢ (long)
  linear_combination -total - cauchy

lemma exp_nat_le (n : ℕ) : Real.exp n ≤ 3 ^ n := by
  rw [← Real.exp_one_pow]; gcongr; exact Real.exp_one_lt_three.le

lemma lattice_sum {τ Y M : ℝ} {N : ℕ} {f : ℂ → ℂ} (τ0 : 1.07 ≤ τ) (τ1 : τ ≤ 1.08) (hY : 3 ≤ Y)
    (hd : ∀ z : ℂ, 1 / 2 ≤ z.re → DifferentiableAt ℂ f z) (hc : ∀ z, f (conj z) = conj (f z))
    (hM : ∀ z, Rim (1 / 2) (N + 1 / 2) Y z → ‖f z‖ ≤ M * Real.exp (2 * π * |z.im|)) (M0 : 0 ≤ M) :
    |(∑ n ∈ Finset.range N, f (node τ (n + 1))).im| ≤ 10000 * (N + Y) * M := by
  have π3 := Real.pi_gt_three
  --> π3 : 3 < π
  let q := fun z : ℂ => cos (2 * π * (τ * I)) - cos (2 * π * z)
  have dq : ∀ z, HasDerivAt q (2 * π * sin (2 * π * z)) z := fun z =>
    (((hasDerivAt_id' z).const_mul _).ccos.const_sub _).congr_deriv (by ring)
  let ι : ℕ × Bool → ℂ := fun i => node (if i.2 then τ else -τ) (i.1 + 1)
  have inj : Function.Injective ι := by
    rintro ⟨n, a⟩ ⟨m, b⟩ h
    --> n : ℕ;  a : Bool;  m : ℕ;  b : Bool;  h : ι (n, a) = ι (m, b)  ⊢ (n, a) = (m, b)
    have h1 := congrArg re h; have h2 := congrArg im h
    --> h1 : (ι (n, a)).re = (ι (m, b)).re;  h2 : (ι (n, a)).im = (ι (m, b)).im
    cases a <;> cases b <;> simp [ι] at h1 h2 ⊢ <;> linarith
  have per : ∀ t n, 2 * π * node t n = 2 * π * (t * I) + n * (2 * π) := fun t n => by rw [node]; /-> t : ℝ;  n : ℕ  ⊢ 2 * ↑π * (↑n + ↑t * I) = 2 * ↑π * (↑t * I) + ↑n * (2 * ↑π) -/ ring
  have sn : ∀ t n, sin (2 * π * node t n) = Real.sinh (2 * π * t) * I := fun t n => by
    --> t : ℝ;  n : ℕ  ⊢ sin (2 * ↑π * node t n) = ↑(Real.sinh (2 * π * t)) * I
    rw [per, sin_add_nat_mul_two_pi, ← mul_assoc, sin_mul_I]; /-> ⊢ sinh (2 * ↑π * ↑t) * I = ↑(Real.sinh (2 * π * t)) * I -/ simp
  have sp : 0 < Real.sinh (2 * π * τ) := Real.sinh_pos_iff.2 (by positivity)
  have := residue_bound (a := 1 / 2) (b := N + 1 / 2) (Y := Y) (M := 4 * M) (F := fun z => f z / q z)
    (r := fun s => f s / (2 * π * sin (2 * π * s))) ((Finset.range N ×ˢ Finset.univ).map ⟨ι, inj⟩) (by simp) (by linarith) ?_ ?_ ?_ ?_
  --> this : 2 * π * ‖∑ s ∈ Finset.map { toFun := ι, inj' := inj } (Finset.range N ×ˢ Finset.univ), f s / (2 * ↑π * sin (2 * ↑π * s))‖ ≤ (2 * (↑N + 1 / 2 - 1 / 2) + 4 * Y) * (4 * M)
  · have e : ∑ s ∈ (Finset.range N ×ˢ Finset.univ).map ⟨ι, inj⟩, f s / (2 * π * sin (2 * π * s)) =
        (((∑ n ∈ Finset.range N, f (node τ (n + 1))).im / (π * Real.sinh (2 * π * τ)) : ℝ) : ℂ) := by
      rw [Finset.sum_map, Finset.sum_product, im_sum, Finset.sum_div, ofReal_sum]
      --> ⊢ ∑ x ∈ Finset.range N, ∑ y, f ({ toFun := ι, inj' := inj } (x, y)) / (2 * ↑π * sin (2 * ↑π * { toFun := ι, inj' := inj } (x, y))) = ∑ i ∈ Finset.range N, ↑((f (node τ (i + 1))).im / (π * Real.sinh (2 * π * τ)))
      refine Finset.sum_congr rfl fun n _ => ?_
      --> n : ℕ;  x✝ : n ∈ Finset.range N
      --> ⊢ ∑ y, f ({ toFun := ι, inj' := inj } (n, y)) / (2 * ↑π * sin (2 * ↑π * { toFun := ι, inj' := inj } (n, y))) = ↑((f (node τ (n + 1))).im / (π * Real.sinh (2 * π * τ)))
      have : node (-τ) (n + 1) = conj (node τ (n + 1)) := by simp [node]
      simp only [Fintype.sum_bool, Function.Embedding.coeFn_mk, ι, sn, if_true, Bool.false_eq_true, if_false]
      --> ⊢ f (node τ (n + 1)) / (2 * ↑π * (↑(Real.sinh (2 * π * τ)) * I)) + f (node (-τ) (n + 1)) / (2 * ↑π * (↑(Real.sinh (2 * π * -τ)) * I)) = …
      rw [this, hc, mul_neg, Real.sinh_neg, ofReal_div, im_eq_sub_conj, ofReal_neg, ofReal_mul]; /-> ⊢ … + (starRingEnd ℂ) (f (node τ (n + 1))) / (2 * ↑π * (-↑(Real.sinh (2 * π * τ)) * I)) = (f (node τ (n + 1)) - (starRingEnd ℂ) (f (node τ (n + 1)))) / (2 * I) / (↑π * ↑(Real.sinh (2 * π * τ))) -/ ring
    rw [e, norm_real, Real.norm_eq_abs, abs_div, abs_of_pos (a := π * _) (by positivity), ← mul_div_assoc, div_le_iff₀ (by positivity)] at this
    --> this : 2 * π * |(∑ n ∈ Finset.range N, f (node τ (n + 1))).im| ≤ … * (π * Real.sinh (2 * π * τ))
    have big : Real.sinh (2 * π * τ) ≤ 1100 := by
      have := (Real.exp_le_exp.2 (show 2 * π * τ ≤ (7 : ℕ) by push_cast; nlinarith [Real.pi_lt_d2])).trans (exp_nat_le 7)
      --> this : rexp (2 * π * τ) ≤ 3 ^ 7
      rw [Real.sinh_eq]; /-> ⊢ (rexp (2 * π * τ) - rexp (-(2 * π * τ))) / 2 ≤ 1100 -/ linarith [Real.exp_pos (-(2 * π * τ))]
    rw [add_sub_cancel_right] at this
    --> this : … ≤ (2 * ↑N + 4 * Y) * (4 * M) * (π * Real.sinh (2 * π * τ))
    grw [big] at this
    --> this : 2 * π * |(∑ n ∈ Finset.range N, f (node τ (n + 1))).im| ≤ (2 * ↑N + 4 * Y) * (4 * M) * (π * 1100)
    refine le_of_mul_le_mul_left (this.trans ?_) (by positivity)
    --> ⊢ (2 * ↑N + 4 * Y) * (4 * M) * (π * 1100) ≤ 2 * π * (10000 * (↑N + Y) * M)
    linarith [show 0 ≤ π * N * M by positivity, show 0 ≤ π * Y * M by positivity]
  --> ⊢ ∀ s ∈ Finset.map { toFun := ι, inj' := inj } (Finset.range N ×ˢ Finset.univ), 1 / 2 < s.re ∧ s.re < ↑N + 1 / 2 ∧ |s.im| < Y
  · simp only [Finset.forall_mem_map, Finset.mem_product, Finset.mem_range, Function.Embedding.coeFn_mk, ι, node_re, node_im]
    --> ⊢ ∀ (x : ℕ × Bool), x.1 < N ∧ x.2 ∈ Finset.univ → 1 / 2 < ↑(x.1 + 1) ∧ ↑(x.1 + 1) < ↑N + 1 / 2 ∧ |if x.2 = true then τ else -τ| < Y
    rintro ⟨n, b⟩ ⟨h, -⟩
    --> n : ℕ;  b : Bool;  h : (n, b).1 < N
    --> ⊢ 1 / 2 < ↑((n, b).1 + 1) ∧ ↑((n, b).1 + 1) < ↑N + 1 / 2 ∧ |if (n, b).2 = true then τ else -τ| < Y
    have : ((n + 1 : ℕ) : ℝ) ≤ N := Nat.cast_le.2 h
    exact ⟨by push_cast; linarith [n.cast_nonneg (α := ℝ)], by linarith, by split_ifs <;> rw [abs_lt] <;> constructor <;> linarith⟩
  --> ⊢ ∀ s ∈ Finset.map { toFun := ι, inj' := inj } (Finset.range N ×ˢ Finset.univ), Tendsto (fun z => (z - s) * (f z / q z)) (𝓝[≠] s) (𝓝 (f s / (2 * ↑π * sin (2 * ↑π * s))))
  · simp only [Finset.forall_mem_map, Function.Embedding.coeFn_mk]
    --> ⊢ ∀ x ∈ Finset.range N ×ˢ Finset.univ, Tendsto (fun z => (z - ι x) * (f z / q z)) (𝓝[≠] ι x) (𝓝 (f (ι x) / (2 * ↑π * sin (2 * ↑π * ι x))))
    rintro ⟨n, b⟩ -
    --> n : ℕ;  b : Bool
    --> ⊢ Tendsto (fun z => (z - ι (n, b)) * (f z / q z)) (𝓝[≠] ι (n, b)) (𝓝 (f (ι (n, b)) / (2 * ↑π * sin (2 * ↑π * ι (n, b)))))
    have z : q (ι (n, b)) = 0 := by simp only [q, ι, per, cos_add_nat_mul_two_pi]; /-> ⊢ cos (2 * ↑π * (↑τ * I)) - cos (2 * ↑π * (↑(if b = true then τ else -τ) * I)) = 0 -/ cases b <;> simp
    refine (((hd (ι (n, b)) (by simp [ι]; linarith [n.cast_nonneg (α := ℝ)])).continuousAt.mono_left nhdsWithin_le_nhds).div
      (dq _).tendsto_slope ?_).congr fun w => by simp only [Pi.div_apply, slope_def_field, z, sub_zero, div_div_eq_mul_div]; /-> w : ℂ  ⊢ f w * (w - ι (n, b)) / q w = (w - ι (n, b)) * (f w / q w) -/ ring
    --> ⊢ 2 * ↑π * sin (2 * ↑π * ι (n, b)) ≠ 0
    simp only [ι, sn]
    --> ⊢ 2 * ↑π * (↑(Real.sinh (2 * π * if b = true then τ else -τ)) * I) ≠ 0
    exact mul_ne_zero (by simp) (mul_ne_zero (ofReal_ne_zero.2 (by cases b <;> simp <;> linarith)) I_ne_zero)
  --> ⊢ ∀ z ∉ Finset.map { toFun := ι, inj' := inj } (Finset.range N ×ˢ Finset.univ), z.re ∈ Icc (1 / 2) (↑N + 1 / 2) → DifferentiableAt ℂ (fun z => f z / q z) z
  · intro z hz h
    --> z : ℂ;  hz : z ∉ Finset.map { toFun := ι, inj' := inj } (Finset.range N ×ˢ Finset.univ)
    --> h : z.re ∈ Icc (1 / 2) (↑N + 1 / 2)
    refine (hd z h.1).div (dq z).differentiableAt fun e => hz ?_
    --> e : q z = 0  ⊢ z ∈ Finset.map { toFun := ι, inj' := inj } (Finset.range N ×ˢ Finset.univ)
    obtain ⟨k, hk⟩ := cos_eq_cos_iff.1 (sub_eq_zero.1 e)
    --> k : ℤ
    --> hk : 2 * ↑π * z = 2 * ↑k * ↑π + 2 * ↑π * (↑τ * I) ∨ 2 * ↑π * z = 2 * ↑k * ↑π - 2 * ↑π * (↑τ * I)
    obtain ⟨b, rfl⟩ : ∃ b : Bool, z = k + ((if b then τ else -τ : ℝ) : ℂ) * I := hk.elim
      (fun e => ⟨true, mul_left_cancel₀ (by simp) (e.trans (by simp; ring))⟩) fun e => ⟨false, mul_left_cancel₀ (by simp) (e.trans (by simp; /-> e : 2 * ↑π * z = 2 * ↑k * ↑π - 2 * ↑π * (↑τ * I)  ⊢ 2 * ↑k * ↑π - 2 * ↑π * (↑τ * I) = 2 * ↑π * (↑k + -(↑τ * I)) -/ ring))⟩
    --> ⊢ ↑k + ↑(if b = true then τ else -τ) * I ∈ …
    simp only [add_re, intCast_re, re_ofReal_mul, I_re, mul_zero, add_zero] at h
    --> h : ↑k ∈ Icc (1 / 2) (↑N + 1 / 2)
    have k0 : 0 < k := by exact_mod_cast (by linarith [h.1] : (0 : ℝ) < k)
    have k1 : k < N + 1 := by exact_mod_cast (by linarith [h.2] : (k : ℝ) < N + 1)
    obtain ⟨n, rfl⟩ := Int.eq_succ_of_zero_lt k0
    --> n : ℕ;  hz : ↑(↑n + 1) + ↑(if b = true then τ else -τ) * I ∉ …
    --> e : q (↑(↑n + 1) + ↑(if b = true then τ else -τ) * I) = 0
    --> hk : 2 * ↑π * (↑(↑n + 1) + ↑(if b = true then τ else -τ) * I) = 2 * ↑(↑n + 1) * ↑π + 2 * ↑π * (↑τ * I) ∨ 2 * ↑π * (↑(↑n + 1) + ↑(if b = true then τ else -τ) * I) = 2 * ↑(↑n + 1) * ↑π - 2 * ↑π * (↑τ * I)
    --> h : ↑(↑n + 1) ∈ Icc (1 / 2) (↑N + 1 / 2);  k0 : 0 < ↑n + 1;  k1 : ↑n + 1 < ↑N + 1
    --> ⊢ ↑(↑n + 1) + ↑(if b = true then τ else -τ) * I ∈ …
    exact Finset.mem_map.2 ⟨(n, b), by simp; omega, by simp [ι, node]⟩
  --> ⊢ ∀ (z : ℂ), Rim (1 / 2) (↑N + 1 / 2) Y z → ‖f z / q z‖ ≤ 4 * M
  · intro z hz
    --> z : ℂ;  hz : Rim (1 / 2) (↑N + 1 / 2) Y z
    suffices Real.exp (2 * π * |z.im|) / 4 ≤ ‖q z‖ by
      --> this : rexp (2 * π * |z.im|) / 4 ≤ ‖q z‖
      rw [norm_div]; /-> ⊢ ‖f z‖ / ‖q z‖ ≤ 4 * M -/ exact (div_le_div₀ (by positivity) (hM z hz) (by positivity) this).trans_eq (by field_simp)
    have vert : ∀ n : ℕ, z.re = n + 1 / 2 → Real.exp (2 * π * |z.im|) / 4 ≤ ‖q z‖ := fun n h => by
      --> n : ℕ;  h : z.re = ↑n + 1 / 2
      have : q z = ((Real.cosh (2 * π * τ) + Real.cosh (2 * π * z.im) : ℝ) : ℂ) := by
        simp only [q]
        --> ⊢ cos (2 * ↑π * (↑τ * I)) - cos (2 * ↑π * z) = ↑(Real.cosh (2 * π * τ) + Real.cosh (2 * π * z.im))
        rw [show 2 * π * z = 2 * π * z.im * I + π + n * (2 * π) by apply Complex.ext <;> simp [h]; /-> ⊢ 2 * π * (↑n + 2⁻¹) = π + ↑n * (2 * π) -/ ring,
          cos_add_nat_mul_two_pi, cos_add_pi, ← mul_assoc, cos_mul_I, cos_mul_I]; /-> ⊢ cosh (2 * ↑π * ↑τ) - -cosh (2 * ↑π * ↑z.im) = ↑(Real.cosh (2 * π * τ) + Real.cosh (2 * π * z.im)) -/ simp
      rw [this, Complex.norm_of_nonneg (by positivity), ← Real.cosh_abs (2 * π * z.im), abs_mul, abs_of_pos Real.two_pi_pos, Real.cosh_eq (_ * |_|)]
      --> ⊢ rexp (2 * π * |z.im|) / 4 ≤ Real.cosh (2 * π * τ) + (rexp (2 * π * |z.im|) + rexp (-(2 * π * |z.im|))) / 2
      linarith [Real.cosh_pos (2 * π * τ), Real.exp_pos (2 * π * |z.im|), Real.exp_pos (-(2 * π * |z.im|))]
    rcases hz.2.2 with h | h | h
    --> h : z.re = 1 / 2
    · exact vert 0 (by simpa using h)
    --> h : z.re = ↑N + 1 / 2
    · exact vert N h
    --> h : |z.im| = Y
    have c1 : ‖cos (2 * π * (τ * I))‖ ≤ Real.exp (2 * π * τ) := by
      rw [← mul_assoc, cos_mul_I]; norm_cast
      --> ⊢ ‖Real.cosh (2 * π * τ)‖ ≤ rexp (2 * π * τ)
      rw [Real.norm_of_nonneg (by positivity), ← Real.cosh_add_sinh]; /-> ⊢ Real.cosh (2 * π * τ) ≤ Real.cosh (2 * π * τ) + Real.sinh (2 * π * τ) -/ linarith
    have c2 : Real.exp (2 * π * |z.im|) - 1 ≤ 2 * ‖cos (2 * π * z)‖ := by
      have := abs_norm_sub_norm_le (exp (2 * π * z * I)) (-exp (-(2 * π * z) * I))
      --> this : |‖cexp (2 * ↑π * z * I)‖ - ‖-cexp (-(2 * ↑π * z) * I)‖| ≤ ‖cexp (2 * ↑π * z * I) - -cexp (-(2 * ↑π * z) * I)‖
      rw [sub_neg_eq_add, ← two_cos, abs_le] at this
      --> this : -‖2 * cos (2 * ↑π * z)‖ ≤ … ∧ ‖cexp (2 * ↑π * z * I)‖ - ‖-cexp (-(2 * ↑π * z) * I)‖ ≤ ‖2 * cos (2 * ↑π * z)‖
      simp [norm_exp] at this
      --> this : rexp (2 * π * z.im) ≤ rexp (-(2 * π * z.im)) + 2 * ‖cos (2 * ↑π * z)‖ ∧ rexp (-(2 * π * z.im)) ≤ 2 * ‖cos (2 * ↑π * z)‖ + rexp (2 * π * z.im)
      rcases abs_cases z.im with ⟨e, k⟩ | ⟨e, k⟩ <;> rw [e]
      --> e : |z.im| = z.im;  k : 0 ≤ z.im  ⊢ rexp (2 * π * z.im) - 1 ≤ 2 * ‖cos (2 * ↑π * z)‖
      · linarith [Real.exp_le_one_iff.2 (show -(2 * π * z.im) ≤ 0 by nlinarith only [k, π3])]
      --> e : |z.im| = -z.im;  k : z.im < 0  ⊢ rexp (2 * π * -z.im) - 1 ≤ 2 * ‖cos (2 * ↑π * z)‖
      · rw [mul_neg]; /-> ⊢ rexp (-(2 * π * z.im)) - 1 ≤ 2 * ‖cos (2 * ↑π * z)‖ -/ linarith [Real.exp_le_one_iff.2 (show 2 * π * z.im ≤ 0 by nlinarith only [k, π3])]
    have c3 : Real.exp (2 * π * τ) * 8 ≤ Real.exp (2 * π * |z.im|) := by
      rw [← le_div_iff₀' (Real.exp_pos _), ← Real.exp_sub, h]
      --> ⊢ 8 ≤ rexp (2 * π * Y - 2 * π * τ)
      exact le_trans (by nlinarith only [π3, hY, τ1]) (Real.add_one_le_exp _)
    have := norm_sub_norm_le (cos (2 * π * z)) (cos (2 * π * (τ * I)))
    --> this : ‖cos (2 * ↑π * z)‖ - ‖cos (2 * ↑π * (↑τ * I))‖ ≤ ‖cos (2 * ↑π * z) - cos (2 * ↑π * (↑τ * I))‖
    rw [norm_sub_rev] at this
    --> this : ‖cos (2 * ↑π * z)‖ - ‖cos (2 * ↑π * (↑τ * I))‖ ≤ ‖cos (2 * ↑π * (↑τ * I)) - cos (2 * ↑π * z)‖
    linarith [Real.one_le_exp (show 0 ≤ 2 * π * τ by positivity)]

lemma gamma_ratio {z : ℂ} (h : 0 < z.re) : Tendsto (fun n : ℕ => ∏ j ∈ Finset.range (n + 1), (1 + z.im ^ 2 / (z.re + j) ^ 2)) atTop
    (𝓝 ((Real.Gamma z.re / ‖Gamma z‖) ^ 2)) := by
  refine (((Real.GammaSeq_tendsto_Gamma z.re).div (GammaSeq_tendsto_Gamma z).norm (norm_ne_zero_iff.2 (Gamma_ne_zero_of_re_pos h))).pow 2).congr' ?_
  --> ⊢ (fun x => (z.re.GammaSeq / fun x => ‖z.GammaSeq x‖) x ^ 2) =ᶠ[atTop] fun n => …
  filter_upwards [eventually_gt_atTop 0] with n hn
  --> n : ℕ;  hn : 0 < n
  --> ⊢ (z.re.GammaSeq / fun x => ‖z.GammaSeq x‖) n ^ 2 = ∏ j ∈ Finset.range (n + 1), (1 + z.im ^ 2 / (z.re + ↑j) ^ 2)
  simp only [Pi.div_apply, Real.GammaSeq, GammaSeq, norm_div, norm_mul, norm_natCast_cpow_of_pos hn, norm_prod, Complex.norm_natCast]
  --> ⊢ ((↑n ^ z.re * ↑n.factorial / ∏ j ∈ Finset.range (n + 1), (z.re + ↑j)) / (↑n ^ z.re * ↑n.factorial / ∏ b ∈ Finset.range (n + 1), ‖z + ↑b‖)) ^ 2 = …
  rw [div_div_div_cancel_left' _ _ (by positivity), ← Finset.prod_div_distrib, ← Finset.prod_pow]
  --> ⊢ ∏ x ∈ Finset.range (n + 1), (‖z + ↑x‖ / (z.re + ↑x)) ^ 2 = …
  refine Finset.prod_congr rfl fun j _ => ?_
  --> j : ℕ;  x✝ : j ∈ Finset.range (n + 1)
  --> ⊢ (‖z + ↑j‖ / (z.re + ↑j)) ^ 2 = 1 + z.im ^ 2 / (z.re + ↑j) ^ 2
  rw [div_pow, Complex.sq_norm, normSq_apply]; simp; /-> ⊢ ((z.re + ↑j) * (z.re + ↑j) + z.im * z.im) / (z.re + ↑j) ^ 2 = 1 + z.im ^ 2 / (z.re + ↑j) ^ 2 -/ field_simp

lemma gamma_inv_le {z : ℂ} {B : ℝ} (h : 0 < z.re) (k : (Real.Gamma z.re / ‖Gamma z‖) ^ 2 ≤ Real.exp B) :
    ‖(Gamma z)⁻¹‖ ≤ Real.exp (B / 2) / Real.Gamma z.re := by
  rw [le_div_iff₀' (Real.Gamma_pos_of_pos h), Real.exp_half, norm_inv]
  --> ⊢ Real.Gamma z.re * ‖Gamma z‖⁻¹ ≤ √(rexp B)
  exact Real.le_sqrt_of_sq_le k

lemma gamma_mono {x y : ℝ} (h : 2 ≤ x) (k : x ≤ y) : Real.Gamma x ≤ Real.Gamma y :=
  Real.Gamma_strictMonoOn_Ici.monotoneOn h (h.trans k) k

lemma factorial_le_gamma {x : ℝ} {n : ℕ} (h : 1 ≤ n) (k : n + 1 ≤ x) : n.factorial ≤ Real.Gamma x :=
  Real.Gamma_nat_eq_factorial n ▸ gamma_mono (by norm_cast; omega) k

lemma gamma_any {z : ℂ} (h : 1 ≤ z.re) : ‖(Gamma z)⁻¹‖ ≤ Real.exp (π * |z.im| / 2) / Real.Gamma z.re := by
  let w : ℂ := 1 / 2 + z.im * I
  have wr : w.re = 1 / 2 := by simp [w]
  have wi : w.im = z.im := by simp [w]
  refine gamma_inv_le (by linarith) ((le_of_tendsto_of_tendsto' (gamma_ratio (by linarith)) (gamma_ratio (z := w) (by simp [wr])) fun n => ?_).trans ?_)
  --> n : ℕ
  --> ⊢ ∏ j ∈ Finset.range (n + 1), (1 + z.im ^ 2 / (z.re + ↑j) ^ 2) ≤ ∏ j ∈ Finset.range (n + 1), (1 + w.im ^ 2 / (w.re + ↑j) ^ 2)
  · rw [wr, wi]; gcongr; /-> j : ℕ;  a✝ : j ∈ Finset.range (n + 1)  ⊢ 1 / 2 ≤ z.re -/ linarith
  --> ⊢ (Real.Gamma w.re / ‖Gamma w‖) ^ 2 ≤ rexp (π * |z.im|)
  have := congrArg norm (Gamma_mul_Gamma_one_sub w)
  --> this : ‖Gamma w * Gamma (1 - w)‖ = ‖↑π / sin (↑π * w)‖
  rw [show 1 - w = conj w by apply Complex.ext <;> norm_num [wr], Gamma_conj, norm_mul, norm_conj, ← sq,
    show π * w = (π * z.im : ℝ) * I + π / 2 by simp only [w]; push_cast; ring, sin_add_pi_div_two, cos_mul_I, ← ofReal_cosh, ← ofReal_div,
    Complex.norm_of_nonneg (by positivity)] at this
  --> this : ‖Gamma w‖ ^ 2 = π / Real.cosh (π * z.im)
  rw [div_pow, this, wr, Real.Gamma_one_half_eq, Real.sq_sqrt Real.pi_pos.le, div_div_cancel₀ Real.pi_ne_zero, ← Real.cosh_abs, abs_mul,
    abs_of_pos Real.pi_pos, ← Real.cosh_add_sinh]
  --> ⊢ Real.cosh (π * |z.im|) ≤ Real.cosh (π * |z.im|) + Real.sinh (π * |z.im|)
  exact le_add_of_nonneg_right (by positivity)

lemma gamma_near {z : ℂ} (h : 1 ≤ z.re) : ‖(Gamma z)⁻¹‖ ≤ 2 * Real.exp (π * |z.im| / 2) := by
  have : 1 / 2 ≤ Real.Gamma z.re := by
    rcases le_total 2 z.re with k | k
    --> k : 2 ≤ z.re
    · linarith [gamma_mono le_rfl k, Real.Gamma_two]
    --> k : z.re ≤ 2
    · have := gamma_mono le_rfl (show 2 ≤ z.re + 1 by linarith)
      --> this : Real.Gamma 2 ≤ Real.Gamma (z.re + 1)
      rw [Real.Gamma_two, Real.Gamma_add_one (by positivity)] at this; /-> this : 1 ≤ z.re * Real.Gamma z.re -/ nlinarith
  grw [gamma_any h, ← this]; /-> ⊢ rexp (π * |z.im| / 2) / (1 / 2) ≤ 2 * rexp (π * |z.im| / 2) -/ linarith

lemma gamma_far {z : ℂ} {N : ℕ} (hN : 1 ≤ N) (h : N + 1 ≤ z.re) (k : |z.im| ≤ N) : ‖(Gamma z)⁻¹‖ ≤ Real.exp (|z.im| / 2) / N.factorial := by
  have N0 : (0 : ℝ) < N := by positivity
  refine (gamma_inv_le (B := |z.im|) (by linarith) (le_of_tendsto' (gamma_ratio (by linarith)) fun n => ?_)).trans
    (by gcongr; /-> ⊢ ↑N.factorial ≤ Real.Gamma z.re -/ exact factorial_le_gamma hN h)
  --> n : ℕ  ⊢ ∏ j ∈ Finset.range (n + 1), (1 + z.im ^ 2 / (z.re + ↑j) ^ 2) ≤ rexp |z.im|
  refine (Finset.prod_le_prod (g := fun j : ℕ => Real.exp (z.im ^ 2 / (N + j) - z.im ^ 2 / (N + (j + 1 : ℕ)))) (fun j _ => by positivity) fun j _ => ?_).trans ?_
  --> j : ℕ;  x✝ : j ∈ Finset.range (n + 1)
  --> ⊢ 1 + z.im ^ 2 / (z.re + ↑j) ^ 2 ≤ rexp (z.im ^ 2 / (↑N + ↑j) - z.im ^ 2 / (↑N + ↑(j + 1)))
  · grw [← Real.add_one_le_exp, ← h]
    --> ⊢ 1 + z.im ^ 2 / (↑N + 1 + ↑j) ^ 2 ≤ z.im ^ 2 / (↑N + ↑j) - z.im ^ 2 / (↑N + ↑(j + 1)) + 1
    push_cast; field_simp; /-> ⊢ ((↑N + 1 + ↑j) ^ 2 + z.im ^ 2) * (↑N + ↑j) * (↑N + (↑j + 1)) ≤ (↑N + 1 + ↑j) ^ 2 * (z.im ^ 2 * (↑N + (↑j + 1) - (↑N + ↑j)) + (↑N + ↑j) * (↑N + (↑j + 1))) -/ nlinarith [sq_nonneg z.im, mul_nonneg (sq_nonneg z.im) (add_nonneg N0.le j.cast_nonneg)]
  --> ⊢ ∏ i ∈ Finset.range (n + 1), rexp (z.im ^ 2 / (↑N + ↑i) - z.im ^ 2 / (↑N + ↑(i + 1))) ≤ rexp |z.im|
  rw [← Real.exp_sum, Finset.sum_range_sub' fun j : ℕ => z.im ^ 2 / (N + j), Real.exp_le_exp]
  --> ⊢ z.im ^ 2 / (↑N + ↑0) - z.im ^ 2 / (↑N + ↑(n + 1)) ≤ |z.im|
  refine (sub_le_self _ (by positivity)).trans ?_
  --> ⊢ z.im ^ 2 / (↑N + ↑0) ≤ |z.im|
  rw [Nat.cast_zero, add_zero, div_le_iff₀ N0, ← sq_abs, sq]; /-> ⊢ |z.im| * |z.im| ≤ |z.im| * ↑N -/ gcongr

lemma gamma_high {z : ℂ} (h : 1 ≤ z.re) (k : 1 ≤ |z.im|) :
    ‖(Gamma z)⁻¹‖ ≤ 2 * Real.exp (π * |z.im| / 2 + (2 - z.re) * Real.log |z.im|) := by
  obtain ⟨n, hn⟩ := exists_nat_ge z.re
  --> n : ℕ;  hn : z.re ≤ ↑n
  induction n generalizing z with
  --> hn : z.re ≤ ↑0
  | zero => simp at hn; /-> hn : z.re ≤ 0 -/ linarith
  | succ n ih =>
    --> ih : ∀ {z : ℂ}, 1 ≤ z.re → 1 ≤ |z.im| → z.re ≤ ↑n → ‖(Gamma z)⁻¹‖ ≤ 2 * rexp (π * |z.im| / 2 + (2 - z.re) * Real.log |z.im|)
    --> hn : z.re ≤ ↑(n + 1)
    rcases le_total z.re 2 with l | l
    --> l : z.re ≤ 2
    · grw [gamma_near h]; gcongr; /-> ⊢ π * |z.im| / 2 ≤ π * |z.im| / 2 + (2 - z.re) * Real.log |z.im| -/ exact le_add_of_nonneg_right (mul_nonneg (by linarith) (Real.log_nonneg k))
    --> l : 2 ≤ z.re
    obtain ⟨w, rfl⟩ : ∃ w, z = w + 1 := ⟨z - 1, by ring⟩
    --> ⊢ ‖(Gamma (w + 1))⁻¹‖ ≤ 2 * rexp (π * |(w + 1).im| / 2 + (2 - (w + 1).re) * Real.log |(w + 1).im|)
    simp only [add_re, one_re, add_im, one_im, add_zero, Nat.cast_succ] at *
    --> h : 1 ≤ w.re + 1;  l : 2 ≤ w.re + 1;  k : 1 ≤ |w.im|;  hn : w.re + 1 ≤ ↑n + 1
    --> ⊢ ‖(Gamma (w + 1))⁻¹‖ ≤ 2 * rexp (π * |w.im| / 2 + (2 - (w.re + 1)) * Real.log |w.im|)
    have y0 : 0 < |w.im| := by linarith
    rw [Gamma_add_one _ (by rintro rfl; simp at y0), mul_inv, norm_mul, norm_inv w]
    --> ⊢ ‖w‖⁻¹ * ‖(Gamma w)⁻¹‖ ≤ 2 * rexp (π * |w.im| / 2 + (2 - (w.re + 1)) * Real.log |w.im|)
    grw [ih (by linarith) k (by linarith), ← abs_im_le_norm w]
    --> ⊢ |w.im|⁻¹ * (2 * rexp (π * |w.im| / 2 + (2 - w.re) * Real.log |w.im|)) ≤ …
    rw [show π * |w.im| / 2 + (2 - w.re) * Real.log |w.im| = π * |w.im| / 2 + (2 - (w.re + 1)) * Real.log |w.im| + Real.log |w.im| by ring,
      Real.exp_add _ (Real.log _), Real.exp_log y0]
    --> ⊢ |w.im|⁻¹ * (2 * (… * |w.im|)) ≤ 2 * rexp (π * |w.im| / 2 + (2 - (w.re + 1)) * Real.log |w.im|)
    exact le_of_eq (by field_simp)

lemma gamma_norm_le {z : ℂ} (h : 0 < z.re) : ‖Gamma z‖ ≤ Real.Gamma z.re := by
  have := ge_of_tendsto' (gamma_ratio h) (b := 1) fun n => Finset.one_le_prod fun j _ => le_add_of_nonneg_right (by positivity)
  --> this : 1 ≤ (Real.Gamma z.re / ‖Gamma z‖) ^ 2
  have p := norm_pos_iff.2 (Gamma_ne_zero_of_re_pos h)
  --> p : 0 < ‖Gamma z‖
  rwa [one_le_sq_iff₀ (by positivity), one_le_div p] at this

def ripple (u v : ℂ → ℂ) : ℕ → ℂ → ℂ
  | 0 => fun t => u t + v t
  | k + 1 => fun t => (1 + u t) * ripple u v k (t + 1) + v t * ripple u v k (t + 2)

/-- A summable perturbation of `D t = D (t + 1)` has an analytic solution that tends to 1. -/
lemma exists_limit {u v : ℂ → ℂ} (hc : ∀ t, u (conj t) = conj (u t) ∧ v (conj t) = conj (v t))
    (h : ∀ t : ℂ, 1 / 2 < t.re → DifferentiableAt ℂ u t ∧ DifferentiableAt ℂ v t ∧ ‖u t‖ + ‖v t‖ ≤ 20 / t.re ^ 2) :
    ∃ D : ℂ → ℂ, (∀ t, D (conj t) = conj (D t)) ∧ ∀ t : ℂ, 1 / 2 < t.re → DifferentiableAt ℂ D t ∧
      ‖D t - 1‖ ≤ Real.exp (60 / t.re) * (60 / t.re) ∧ D t = (1 + u t) * D (t + 1) + v t * D (t + 2) := by
  have tel : ∀ x : ℝ, 1 / 2 ≤ x → 20 / x ^ 2 ≤ 60 / x - 60 / (x + 1) := fun x hx => by
    --> x : ℝ;  hx : 1 / 2 ≤ x  ⊢ 20 / x ^ 2 ≤ 60 / x - 60 / (x + 1)
    have : 0 < x := by linarith
    field_simp; /-> ⊢ 20 * (x + 1) ≤ x * 60 * (x + 1 - x) -/ linarith
  have key : ∀ k, ∀ t : ℂ, 1 / 2 < t.re → DifferentiableAt ℂ (ripple u v k) t ∧
      ‖ripple u v k t‖ ≤ Real.exp (60 / t.re) * (20 / (t.re + k) ^ 2) := fun k => by
    --> k : ℕ
    --> ⊢ ∀ (t : ℂ), 1 / 2 < t.re → DifferentiableAt ℂ (ripple u v k) t ∧ ‖ripple u v k t‖ ≤ rexp (60 / t.re) * (20 / (t.re + ↑k) ^ 2)
    induction k with (intro t ht; have t0 : 0 < t.re := by linarith)
    --> t : ℂ;  ht : 1 / 2 < t.re;  t0 : 0 < t.re
    --> ⊢ DifferentiableAt ℂ (ripple u v 0) t ∧ ‖ripple u v 0 t‖ ≤ rexp (60 / t.re) * (20 / (t.re + ↑0) ^ 2)
    | zero => exact ⟨(h t ht).1.add (h t ht).2.1, ((norm_add_le _ _).trans (h t ht).2.2).trans (by
        --> ⊢ 20 / t.re ^ 2 ≤ rexp (60 / t.re) * (20 / (t.re + ↑0) ^ 2)
        rw [Nat.cast_zero, add_zero]; /-> ⊢ 20 / t.re ^ 2 ≤ rexp (60 / t.re) * (20 / t.re ^ 2) -/ exact le_mul_of_one_le_left (by positivity) (Real.one_le_exp (by positivity)))⟩
    | succ k ih =>
      --> ih : ∀ (t : ℂ), 1 / 2 < t.re → DifferentiableAt ℂ (ripple u v k) t ∧ ‖ripple u v k t‖ ≤ rexp (60 / t.re) * (20 / (t.re + ↑k) ^ 2)
      --> t : ℂ;  ht : 1 / 2 < t.re;  t0 : 0 < t.re
      --> ⊢ DifferentiableAt ℂ (ripple u v (k + 1)) t ∧ ‖ripple u v (k + 1) t‖ ≤ rexp (60 / t.re) * (20 / (t.re + ↑(k + 1)) ^ 2)
      obtain ⟨d1, b1⟩ := ih (t + 1) (by simp; /-> ⊢ 2⁻¹ < t.re + 1 -/ linarith)
      --> d1 : DifferentiableAt ℂ (ripple u v k) (t + 1)
      --> b1 : ‖ripple u v k (t + 1)‖ ≤ rexp (60 / (t + 1).re) * (20 / ((t + 1).re + ↑k) ^ 2)
      obtain ⟨d2, b2⟩ := ih (t + 2) (by simp; /-> ⊢ 2⁻¹ < t.re + 2 -/ linarith)
      --> d2 : DifferentiableAt ℂ (ripple u v k) (t + 2)
      --> b2 : ‖ripple u v k (t + 2)‖ ≤ rexp (60 / (t + 2).re) * (20 / ((t + 2).re + ↑k) ^ 2)
      refine ⟨(((h t ht).1.const_add 1).mul (differentiableAt_comp_add_const.2 d1)).add ((h t ht).2.1.mul (differentiableAt_comp_add_const.2 d2)), ?_⟩
      --> ⊢ ‖ripple u v (k + 1) t‖ ≤ rexp (60 / t.re) * (20 / (t.re + ↑(k + 1)) ^ 2)
      simp only [add_re, one_re, re_ofNat] at b1 b2
      --> b1 : ‖ripple u v k (t + 1)‖ ≤ rexp (60 / (t.re + 1)) * (20 / (t.re + 1 + ↑k) ^ 2)
      --> b2 : ‖ripple u v k (t + 2)‖ ≤ rexp (60 / (t.re + 2)) * (20 / (t.re + 2 + ↑k) ^ 2)
      replace b2 : _ ≤ Real.exp (60 / (t.re + 1)) * (20 / (t.re + 1 + k) ^ 2) := b2.trans (by gcongr <;> norm_num)
      --> b2 : ‖ripple u v k (t + 2)‖ ≤ rexp (60 / (t.re + 1)) * (20 / (t.re + 1 + ↑k) ^ 2)
      refine (norm_add_le_of_le (norm_mul_le_of_le (norm_add_le _ _) b1) (norm_mul_le_of_le le_rfl b2)).trans ?_
      --> ⊢ (‖1‖ + ‖u t‖) * (rexp (60 / (t.re + 1)) * (20 / (t.re + 1 + ↑k) ^ 2)) + ‖v t‖ * (rexp (60 / (t.re + 1)) * (20 / (t.re + 1 + ↑k) ^ 2)) ≤ …
      rw [← add_mul, ← mul_assoc, show t.re + (k + 1 : ℕ) = t.re + 1 + k by push_cast; /-> ⊢ t.re + (↑k + 1) = t.re + 1 + ↑k -/ ring]
      --> ⊢ (‖1‖ + ‖u t‖ + ‖v t‖) * rexp (60 / (t.re + 1)) * (20 / (t.re + 1 + ↑k) ^ 2) ≤ rexp (60 / t.re) * (20 / (t.re + 1 + ↑k) ^ 2)
      gcongr
      --> ⊢ (‖1‖ + ‖u t‖ + ‖v t‖) * rexp (60 / (t.re + 1)) ≤ rexp (60 / t.re)
      rw [← le_div_iff₀ (Real.exp_pos _), ← Real.exp_sub, norm_one]
      --> ⊢ 1 + ‖u t‖ + ‖v t‖ ≤ rexp (60 / t.re - 60 / (t.re + 1))
      exact le_trans (by linarith [(h t ht).2.2, tel _ ht.le]) (Real.add_one_le_exp _)
  have part : ∀ x : ℝ, 1 / 2 ≤ x → ∀ n, ∑ k ∈ Finset.range n, Real.exp (60 / x) * (20 / (x + k) ^ 2) ≤ Real.exp (60 / x) * (60 / x) := fun x hx n => by
    --> x : ℝ;  hx : 1 / 2 ≤ x;  n : ℕ
    --> ⊢ ∑ k ∈ Finset.range n, rexp (60 / x) * (20 / (x + ↑k) ^ 2) ≤ rexp (60 / x) * (60 / x)
    rw [← Finset.mul_sum]; gcongr
    --> ⊢ ∑ i ∈ Finset.range n, 20 / (x + ↑i) ^ 2 ≤ 60 / x
    refine (Finset.sum_le_sum (g := fun k : ℕ => 60 / (x + k) - 60 / (x + (k + 1 : ℕ))) fun k _ => by
      --> k : ℕ;  x✝ : k ∈ Finset.range n  ⊢ 20 / (x + ↑k) ^ 2 ≤ 60 / (x + ↑k) - 60 / (x + ↑(k + 1))
      simpa [add_assoc] using tel (x + k) (by linarith [k.cast_nonneg (α := ℝ)])).trans ?_
    --> ⊢ ∑ i ∈ Finset.range n, (60 / (x + ↑i) - 60 / (x + ↑(i + 1))) ≤ 60 / x
    rw [Finset.sum_range_sub' fun k : ℕ => 60 / (x + k)]; simp; /-> ⊢ 0 ≤ 60 / (x + ↑n) -/ positivity
  have sm := fun x hx => summable_of_sum_range_le (fun k => by positivity) (part x hx)
  --> sm : ∀ (x : ℝ), 1 / 2 ≤ x → Summable fun i => rexp (60 / x) * (20 / (x + ↑i) ^ 2)
  have sr : ∀ t : ℂ, 1 / 2 < t.re → Summable (ripple u v · t) := fun t ht => (sm _ ht.le).of_norm_bounded fun k => (key k t ht).2
  have op : IsOpen {t : ℂ | 1 / 2 < t.re} := isOpen_lt continuous_const continuous_re
  refine ⟨fun t => 1 + ∑' k, ripple u v k t, fun t => ?_, fun t ht => ⟨?_, ?_, ?_⟩⟩
  --> t : ℂ
  --> ⊢ (fun t => 1 + ∑' (k : ℕ), ripple u v k t) ((starRingEnd ℂ) t) = (starRingEnd ℂ) ((fun t => 1 + ∑' (k : ℕ), ripple u v k t) t)
  · rw [map_add, map_one, conj_tsum]
    --> ⊢ … = 1 + ∑' (a : ℕ), (starRingEnd ℂ) (ripple u v a t)
    refine congrArg _ (tsum_congr fun k => ?_)
    --> k : ℕ  ⊢ ripple u v k ((starRingEnd ℂ) t) = (starRingEnd ℂ) (ripple u v k t)
    induction k generalizing t with
    --> ⊢ ripple u v 0 ((starRingEnd ℂ) t) = (starRingEnd ℂ) (ripple u v 0 t)
    | zero => simp [ripple, hc]
    --> ih : ∀ (t : ℂ), ripple u v k ((starRingEnd ℂ) t) = (starRingEnd ℂ) (ripple u v k t)
    --> ⊢ ripple u v (k + 1) ((starRingEnd ℂ) t) = (starRingEnd ℂ) (ripple u v (k + 1) t)
    | succ k ih => simp [ripple, hc, ← ih, map_ofNat]
  --> t : ℂ;  ht : 1 / 2 < t.re  ⊢ DifferentiableAt ℂ (fun t => 1 + ∑' (k : ℕ), ripple u v k t) t
  · refine ((differentiableOn_tsum_of_summable_norm (sm _ le_rfl) (fun k t ht => (key k t ht).1.differentiableWithinAt) op
      fun k t ht => (key k t ht).2.trans ?_).differentiableAt (op.mem_nhds ht)).const_add 1
    --> ht✝ : 1 / 2 < t✝.re;  k : ℕ;  ht : t ∈ fun t => Real.lt✝ (1 / 2) t.re
    --> ⊢ rexp (60 / t.re) * (20 / (t.re + ↑k) ^ 2) ≤ rexp (60 / (1 / 2)) * (20 / (1 / 2 + ↑k) ^ 2)
    have : 1 / 2 ≤ t.re := le_of_lt ht
    gcongr
  --> t : ℂ;  ht : 1 / 2 < t.re
  --> ⊢ ‖(fun t => 1 + ∑' (k : ℕ), ripple u v k t) t - 1‖ ≤ rexp (60 / t.re) * (60 / t.re)
  · rw [add_sub_cancel_left]
    --> ⊢ ‖∑' (k : ℕ), ripple u v k t‖ ≤ rexp (60 / t.re) * (60 / t.re)
    exact (tsum_of_norm_bounded (sm _ ht.le).hasSum fun k => (key k t ht).2).trans ((sm _ ht.le).tsum_le_of_sum_range_le (part _ ht.le))
  --> t : ℂ;  ht : 1 / 2 < t.re
  --> ⊢ (fun t => 1 + ∑' (k : ℕ), ripple u v k t) t = (1 + u t) * (fun t => 1 + ∑' (k : ℕ), ripple u v k t) (t + 1) + v t * (fun t => 1 + ∑' (k : ℕ), ripple u v k t) (t + 2)
  · dsimp only
    --> ⊢ 1 + ∑' (k : ℕ), ripple u v k t = (1 + u t) * (1 + ∑' (k : ℕ), ripple u v k (t + 1)) + v t * (1 + ∑' (k : ℕ), ripple u v k (t + 2))
    rw [(sr t ht).tsum_eq_zero_add]
    --> ⊢ 1 + (ripple u v 0 t + ∑' (b : ℕ), ripple u v (b + 1) t) = …
    simp only [ripple]
    --> ⊢ 1 + (u t + v t + ∑' (b : ℕ), ((1 + u t) * ripple u v b (t + 1) + v t * ripple u v b (t + 2))) = …
    rw [((sr (t + 1) (by simp; linarith)).mul_left _).tsum_add ((sr (t + 2) (by simp; linarith)).mul_left _), tsum_mul_left, tsum_mul_left]
    --> ⊢ 1 + (u t + v t + ((1 + u t) * ∑' (x : ℕ), ripple u v x (t + 1) + v t * ∑' (x : ℕ), ripple u v x (t + 2))) = …
    ring

/-- The minimal solution `e`, as an analytic function. -/
structure Minimal (p κ l : ℝ) (e : ℂ → ℂ) : Prop where
  real : ∀ z, e (conj z) = conj (e z)
  diff : ∀ z : ℂ, 0 ≤ z.re → DifferentiableAt ℂ e z
  upper : ∀ z : ℂ, 0 ≤ z.re → ‖e z‖ ≤ 10 ^ 31 * ‖(Gamma (z + 1))⁻¹‖ ^ 3
  far : ∀ z : ℂ, 1000 ≤ z.re → 1 / 2 * ‖(Gamma (z + 1))⁻¹‖ ^ 3 ≤ ‖e z‖ ∧ ‖e z‖ ≤ 2 * ‖(Gamma (z + 1))⁻¹‖ ^ 3
  rel : ∀ z : ℂ, 0 ≤ z.re → e z = (z + 1) * ((z + 1) ^ 2 + l) * e (z + 1) +
    p ^ 2 * ((z + 1 + 1 / 2) ^ 2 - κ ^ 2) * ((z + 1 + 1 / 2) ^ 2 * e (z + 1 + 1))

lemma exists_minimal {p κ l τ : ℝ} (B : Box p κ l τ) : ∃ e, Minimal p κ l e := by
  obtain ⟨-, ⟨κ1, κ2⟩, ⟨l1, l2⟩, -, -, -, p2⟩ := B.bounds
  --> κ1 : 1.4448 ≤ κ;  κ2 : κ ≤ 1.4449;  l1 : -2.3804 ≤ l;  l2 : l ≤ -2.3803;  p2 : p ^ 2 ≤ 3.4915
  obtain ⟨D, hc, hD⟩ := exists_limit (u := fun t => l / t ^ 2)
    (v := fun t => p ^ 2 * (t + 1 / 2) ^ 2 * (t + 1 / 2 - κ) * (t + 1 / 2 + κ) / (t ^ 3 * (t + 1) ^ 3)) (fun t => by simp [map_ofNat]) fun t ht => by
    --> t : ℂ;  ht : 1 / 2 < t.re
    --> ⊢ DifferentiableAt ℂ (fun t => ↑l / t ^ 2) t ∧ DifferentiableAt ℂ (fun t => ↑p ^ 2 * (t + 1 / 2) ^ 2 * (t + 1 / 2 - ↑κ) * (t + 1 / 2 + ↑κ) / (t ^ 3 * (t + 1) ^ 3)) t ∧ ‖↑l / t ^ 2‖ + ‖↑p ^ 2 * (t + 1 / 2) ^ 2 * (t + 1 / 2 - ↑κ) * (t + 1 / 2 + ↑κ) / (t ^ 3 * (t + 1) ^ 3)‖ ≤ 20 / t.re ^ 2
    have n0 : t ≠ 0 := ne_zero_of_re_pos (by linarith)
    have n1 : t + 1 ≠ 0 := ne_zero_of_re_pos (by simp; /-> ⊢ 0 < t.re + 1 -/ linarith)
    refine ⟨.div (by fun_prop) (by fun_prop) (by simpa), .div (by fun_prop) (by fun_prop) (by simp [n0, n1]), ?_⟩
    --> ⊢ ‖↑l / t ^ 2‖ + ‖↑p ^ 2 * (t + 1 / 2) ^ 2 * (t + 1 / 2 - ↑κ) * (t + 1 / 2 + ↑κ) / (t ^ 3 * (t + 1) ^ 3)‖ ≤ 20 / t.re ^ 2
    have a1 : ‖t + 1 / 2‖ ≤ ‖t + 1‖ := by rw [← sq_le_sq₀ (norm_nonneg _) (norm_nonneg _)]; simp [Complex.sq_norm, normSq_apply]; /-> ⊢ (t.re + 2⁻¹) * (t.re + 2⁻¹) ≤ (t.re + 1) * (t.re + 1) -/ nlinarith
    have a2 : ‖t + 1 / 2 - κ‖ ≤ ‖t + 1‖ := by rw [← sq_le_sq₀ (norm_nonneg _) (norm_nonneg _)]; simp [Complex.sq_norm, normSq_apply]; /-> ⊢ (t.re + 2⁻¹ - κ) * (t.re + 2⁻¹ - κ) ≤ (t.re + 1) * (t.re + 1) -/ nlinarith
    have a3 : ‖t + 1 / 2 + κ‖ ≤ 5 * ‖t‖ := norm_add₃_le.trans (by rw [Complex.norm_of_nonneg (by linarith)]; norm_num; /-> ⊢ ‖t‖ + 1 / 2 + κ ≤ 5 * ‖t‖ -/ linarith [re_le_norm t])
    have a4 : |l| ≤ 2.5 := abs_le.2 ⟨by linarith, by linarith⟩
    have a5 : p ^ 2 ≤ 3.5 := by linarith
    have t0 : 0 < t.re := by linarith
    simp only [norm_div, norm_mul, norm_pow, norm_real, Real.norm_eq_abs, sq_abs]
    --> ⊢ |l| / ‖t‖ ^ 2 + p ^ 2 * ‖t + 1 / 2‖ ^ 2 * ‖t + 1 / 2 - ↑κ‖ * ‖t + 1 / 2 + ↑κ‖ / (‖t‖ ^ 3 * ‖t + 1‖ ^ 3) ≤ 20 / t.re ^ 2
    refine le_trans (b := 20 / ‖t‖ ^ 2) ?_ (by gcongr; /-> ⊢ t.re ≤ ‖t‖ -/ exact re_le_norm t)
    --> ⊢ … ≤ 20 / ‖t‖ ^ 2
    grw [a1, a2, a3, a4, a5]
    --> ⊢ 2.5 / ‖t‖ ^ 2 + 3.5 * ‖t + 1‖ ^ 2 * ‖t + 1‖ * (5 * ‖t‖) / (‖t‖ ^ 3 * ‖t + 1‖ ^ 3) ≤ 20 / ‖t‖ ^ 2
    exact le_of_eq (by field_simp; /-> ⊢ 2.5 + 3.5 * 5 = 20 -/ norm_num)
  --> D : ℂ → ℂ;  hc : ∀ (t : ℂ), D ((starRingEnd ℂ) t) = (starRingEnd ℂ) (D t)
  --> hD : ∀ (t : ℂ), 1 / 2 < t.re → DifferentiableAt ℂ D t ∧ ‖D t - 1‖ ≤ rexp (60 / t.re) * (60 / t.re) ∧ D t = (1 + ↑l / t ^ 2) * D (t + 1) + ↑p ^ 2 * (t + 1 / 2) ^ 2 * (t + 1 / 2 - ↑κ) * (t + 1 / 2 + ↑κ) / (t ^ 3 * (t + 1) ^ 3) * D (t + 2)
  have hD' := fun (z : ℂ) (hz : 0 ≤ z.re) => hD (z + 1) (by simp; /-> z : ℂ;  hz : 0 ≤ z.re  ⊢ 2⁻¹ < z.re + 1 -/ linarith)
  --> hD' : ∀ (z : ℂ), 0 ≤ z.re → DifferentiableAt ℂ D (z + 1) ∧ ‖D (z + 1) - 1‖ ≤ rexp (60 / (z + 1).re) * (60 / (z + 1).re) ∧ D (z + 1) = (1 + ↑l / (z + 1) ^ 2) * D (z + 1 + 1) + ↑p ^ 2 * (z + 1 + 1 / 2) ^ 2 * (z + 1 + 1 / 2 - ↑κ) * (z + 1 + 1 / 2 + ↑κ) / ((z + 1) ^ 3 * (z + 1 + 1) ^ 3) * D (z + 1 + 2)
  simp only [add_re, one_re] at hD'
  --> hD' : ∀ (z : ℂ), 0 ≤ z.re → DifferentiableAt ℂ D (z + 1) ∧ ‖D (z + 1) - 1‖ ≤ rexp (60 / (z.re + 1)) * (60 / (z.re + 1)) ∧ …
  refine ⟨fun z => D (z + 1) * (Gamma (z + 1))⁻¹ ^ 3, fun z => by simp [← hc, ← Gamma_conj], fun z hz =>
    (differentiableAt_comp_add_const (f := fun t => D t * (Gamma t)⁻¹ ^ 3)).2 ((hD' z hz).1.mul ((differentiable_one_div_Gamma _).pow 3)),
    fun z hz => ?_, fun z hz => ?_, fun z hz => ?_⟩
  --> z : ℂ;  hz : 0 ≤ z.re  ⊢ ‖D (z + 1) * (Gamma (z + 1))⁻¹ ^ 3‖ ≤ 10 ^ 31 * ‖(Gamma (z + 1))⁻¹‖ ^ 3
  · have b := (hD' z hz).2.1
    --> b : ‖D (z + 1) - 1‖ ≤ rexp (60 / (z.re + 1)) * (60 / (z.re + 1))
    have : 60 / (z.re + 1) ≤ (60 : ℕ) := div_le_self (by norm_num) (by linarith)
    grw [this, exp_nat_le, ← norm_sub_norm_le] at b
    --> b : ‖D (z + 1)‖ - ‖1‖ ≤ 3 ^ 60 * (60 / (z.re + 1))
    rw [norm_mul, norm_pow]; gcongr; norm_num at b; /-> b : ‖D (z + 1)‖ ≤ 42391158275216203514294433201 * (60 / (z.re + 1)) + 1  ⊢ ‖D (z + 1)‖ ≤ 10 ^ 31 -/ linarith
  --> z : ℂ;  hz : 1000 ≤ z.re
  --> ⊢ 1 / 2 * ‖(Gamma (z + 1))⁻¹‖ ^ 3 ≤ ‖D (z + 1) * (Gamma (z + 1))⁻¹ ^ 3‖ ∧ ‖D (z + 1) * (Gamma (z + 1))⁻¹ ^ 3‖ ≤ 2 * ‖(Gamma (z + 1))⁻¹‖ ^ 3
  · have b := (hD' z (by linarith)).2.1
    --> b : ‖D (z + 1) - 1‖ ≤ rexp (60 / (z.re + 1)) * (60 / (z.re + 1))
    have : 60 / (z.re + 1) ≤ 0.1 := by rw [div_le_iff₀] <;> linarith
    have e : Real.exp 0.1 ≤ 3 := (Real.exp_le_exp.2 (by norm_num)).trans Real.exp_one_lt_three.le
    grw [this, e, ← abs_norm_sub_norm_le, norm_one, abs_le] at b
    --> b : -(3 * (60 / (z.re + 1))) ≤ ‖D (z + 1)‖ - 1 ∧ ‖D (z + 1)‖ - 1 ≤ 3 * (60 / (z.re + 1))
    rw [norm_mul, norm_pow]; /-> ⊢ 1 / 2 * ‖(Gamma (z + 1))⁻¹‖ ^ 3 ≤ ‖D (z + 1)‖ * ‖(Gamma (z + 1))⁻¹‖ ^ 3 ∧ ‖D (z + 1)‖ * ‖(Gamma (z + 1))⁻¹‖ ^ 3 ≤ 2 * ‖(Gamma (z + 1))⁻¹‖ ^ 3 -/ constructor <;> gcongr <;> linarith
  --> z : ℂ;  hz : 0 ≤ z.re
  --> ⊢ D (z + 1) * (Gamma (z + 1))⁻¹ ^ 3 = (z + 1) * ((z + 1) ^ 2 + ↑l) * (D (z + 1 + 1) * (Gamma (z + 1 + 1))⁻¹ ^ 3) + ↑p ^ 2 * ((z + 1 + 1 / 2) ^ 2 - ↑κ ^ 2) * ((z + 1 + 1 / 2) ^ 2 * (D (z + 1 + 1 + 1) * (Gamma (z + 1 + 1 + 1))⁻¹ ^ 3))
  · have n0 : z + 1 ≠ 0 := ne_zero_of_re_pos (by simp; /-> ⊢ 0 < z.re + 1 -/ linarith)
    have n1 : z + 1 + 1 ≠ 0 := ne_zero_of_re_pos (by simp; /-> ⊢ 0 < z.re + 1 + 1 -/ linarith)
    rw [(hD' z hz).2.2, Gamma_add_one _ n1, Gamma_add_one _ n0, show z + 1 + 1 + 1 = z + 1 + 2 by ring]
    --> ⊢ ((1 + ↑l / (z + 1) ^ 2) * D (z + 1 + 1) + ↑p ^ 2 * (z + 1 + 1 / 2) ^ 2 * (z + 1 + 1 / 2 - ↑κ) * (z + 1 + 1 / 2 + ↑κ) / ((z + 1) ^ 3 * (z + 1 + 1) ^ 3) * D (z + 1 + 2)) * (Gamma (z + 1))⁻¹ ^ 3 = (z + 1) * ((z + 1) ^ 2 + ↑l) * (D (z + 1 + 1) * ((z + 1) * Gamma (z + 1))⁻¹ ^ 3) + … * ((z + 1 + 1 / 2) ^ 2 * (D (z + 1 + 2) * ((z + 1 + 1) * ((z + 1) * Gamma (z + 1)))⁻¹ ^ 3))
    field_simp; /-> ⊢ ((z + 1) * ((z + 1) ^ 2 + ↑l) * (z + 1 + 1) ^ 3 * D (z + 1 + 1) * 2 ^ 4 + ↑p ^ 2 * ((z + 1) * 2 + 1) ^ 2 * ((z + 1) * 2 + 1 - 2 * ↑κ) * ((z + 1) * 2 + 1 + 2 * ↑κ) * D (z + 1 + 2)) / Gamma (z + 1) ^ 3 = ((z + 1) * ((z + 1) ^ 2 + ↑l) * (z + 1 + 1) ^ 3 * D (z + 1 + 1) * 2 ^ 4 + ↑p ^ 2 * ((z + 1) * 2 + 1) ^ 2 * D (z + 1 + 2) * (((z + 1) * 2 + 1) ^ 2 - 2 ^ 2 * ↑κ ^ 2)) / Gamma (z + 1) ^ 3 -/ ring

/-- The window that weights the finite sum. -/
def window (κ : ℝ) (N W : ℕ) (z : ℂ) : ℂ := exp (z * Real.log W) * (Gamma (N + 3 / 2 - z))⁻¹ * (Gamma (N + 3 / 2 + κ - z))⁻¹

structure Sizes (N W : ℕ) : Prop where
  N0 : 1000 ≤ N
  W0 : 1 ≤ W
  WN : W ≤ N
  left : (N.factorial : ℝ) ≤ (W : ℝ) ^ N
  top : (N.factorial : ℝ) ^ 2 * Real.exp (π * N / 2) ≤ (N : ℝ) ^ (2 * N)

lemma window_sum {p κ l τ : ℝ} {N W : ℕ} {e : ℂ → ℂ} (B : Box p κ l τ) (E : Minimal p κ l e) (S : Sizes N W) :
    |(∑ n ∈ Finset.range N, e (node τ (n + 1)) * window κ N W (node τ (n + 1))).im| ≤
      (N : ℝ) ^ 20 * (‖e (node τ N)‖ * ‖window κ N W (node τ (N + 1))‖) := by
  obtain ⟨-, ⟨κ1, κ2⟩, -, ⟨τ1, τ2⟩, -⟩ := B.bounds
  --> κ1 : 1.4448 ≤ κ;  κ2 : κ ≤ 1.4449;  τ1 : 1.07 ≤ τ;  τ2 : τ ≤ 1.08
  have N1 : 1 ≤ N := le_trans (by norm_num) S.N0
  have N0 : (1000 : ℝ) ≤ N := by exact_mod_cast S.N0
  have W0 : (1 : ℝ) ≤ W := by exact_mod_cast S.W0
  have WN : (W : ℝ) ≤ N := by exact_mod_cast S.WN
  have lW := Real.log_nonneg W0
  --> lW : 0 ≤ Real.log ↑W
  have π3 := Real.pi_gt_three
  --> π3 : 3 < π
  have pw : ∀ n : ℕ, Real.exp (n * Real.log W) = (W : ℝ) ^ n := fun n => by rw [Real.exp_nat_mul, Real.exp_log (by linarith)]
  have low : 1 / (N.factorial : ℝ) ^ 2 ≤ (W : ℝ) ^ N / N.factorial ^ 3 := by grw [← S.left]; /-> ⊢ 1 / ↑N.factorial ^ 2 ≤ ↑N.factorial / ↑N.factorial ^ 3 -/ exact le_of_eq (by field_simp)
  have N4 : (W : ℝ) ≤ N ^ 4 := WN.trans (le_self_pow₀ (by linarith) (by norm_num))
  refine (lattice_sum (f := fun z => e z * window κ N W z) (Y := N) (M := 32 * 10 ^ 31 * (N : ℝ) ^ 4 * ((W : ℝ) ^ N / N.factorial ^ 3)) τ1 τ2 (by linarith)
    (fun z hz => (E.diff z (by linarith)).mul (.mul (.mul (by fun_prop) ((differentiable_one_div_Gamma _).comp z (by fun_prop)))
      ((differentiable_one_div_Gamma _).comp z (by fun_prop))))
    (fun z => by simp only [window, map_mul, E.real, map_inv₀, ← Gamma_conj, ← exp_conj, conj_ofReal, map_sub, map_add, map_natCast, map_div₀, map_ofNat])
    ?_ (by positivity)).trans ?_
  --> ⊢ ∀ (z : ℂ), Rim (1 / 2) (↑N + 1 / 2) (↑N) z → ‖e z * window κ N W z‖ ≤ 32 * 10 ^ 31 * ↑N ^ 4 * (↑W ^ N / ↑N.factorial ^ 3) * rexp (2 * π * |z.im|)
  · rintro z ⟨⟨x0, x1⟩, y1, h⟩
    --> z : ℂ;  x0 : 1 / 2 ≤ z.re;  x1 : z.re ≤ ↑N + 1 / 2;  y1 : |z.im| ≤ ↑N
    --> h : z.re = 1 / 2 ∨ z.re = ↑N + 1 / 2 ∨ |z.im| = ↑N
    simp only [window, norm_mul, norm_exp, re_mul_ofReal]
    --> ⊢ ‖e z‖ * (rexp (z.re * Real.log ↑W) * ‖(Gamma (↑N + 3 / 2 - z))⁻¹‖ * ‖(Gamma (↑N + 3 / 2 + ↑κ - z))⁻¹‖) ≤ …
    grw [E.upper z (by linarith)]
    --> ⊢ 10 ^ 31 * ‖(Gamma (z + 1))⁻¹‖ ^ 3 * … ≤ …
    have y0 := abs_nonneg z.im
    --> y0 : 0 ≤ |z.im|
    rcases h with h | h | h
    --> h : z.re = 1 / 2
    · have a : Real.exp (z.re * Real.log W) ≤ (N : ℝ) ^ 4 := le_trans (by gcongr; norm_num [h]) ((pw 1).trans_le (by simpa))
      have b : Real.exp (π * |z.im| / 2) ^ 3 * Real.exp (|z.im| / 2) ^ 2 ≤ Real.exp (2 * π * |z.im|) := by
        simp only [← Real.exp_nat_mul, ← Real.exp_add]; gcongr; push_cast; /-> ⊢ 3 * (π * |z.im| / 2) + 2 * (|z.im| / 2) ≤ 2 * π * |z.im| -/ nlinarith only [π3, y0]
      grw [gamma_near (z := z + 1) (by simp; linarith), gamma_far (z := N + 3 / 2 - z) N1 (by simp; linarith) (by simpa),
        gamma_far (z := N + 3 / 2 + κ - z) N1 (by simp; linarith) (by simpa), a, ← low, ← b]
      --> ⊢ 10 ^ 31 * (2 * rexp (π * |(z + 1).im| / 2)) ^ 3 * (↑N ^ 4 * (rexp (|(↑N + 3 / 2 - z).im| / 2) / ↑N.factorial) * (rexp (|(↑N + 3 / 2 + ↑κ - z).im| / 2) / ↑N.factorial)) ≤ 32 * 10 ^ 31 * ↑N ^ 4 * (1 / ↑N.factorial ^ 2) * (rexp (π * |z.im| / 2) ^ 3 * rexp (|z.im| / 2) ^ 2)
      simp; field_simp; /-> ⊢ 2 ^ 3 ≤ 32 -/ norm_num
    --> h : z.re = ↑N + 1 / 2
    · have a : Real.exp (z.re * Real.log W) ≤ (W : ℝ) ^ N * N ^ 4 := le_trans (by gcongr; norm_num [h]) ((pw (N + 1)).trans_le (by rw [pow_succ]; /-> ⊢ ↑W ^ N * ↑W ≤ ↑W ^ N * ↑N ^ 4 -/ gcongr))
      have b : Real.exp (π * |z.im| / 2) ^ 2 * Real.exp (|z.im| / 2) ^ 3 ≤ Real.exp (2 * π * |z.im|) := by
        simp only [← Real.exp_nat_mul, ← Real.exp_add]; gcongr; push_cast; /-> ⊢ 2 * (π * |z.im| / 2) + 3 * (|z.im| / 2) ≤ 2 * π * |z.im| -/ nlinarith only [π3, y0]
      grw [gamma_far (z := z + 1) N1 (by simp; linarith) (by simpa), gamma_near (z := N + 3 / 2 - z) (by simp; /-> ⊢ 1 ≤ ↑N + 3 / 2 - z.re -/ linarith),
        gamma_near (z := N + 3 / 2 + κ - z) (by simp; linarith), a, ← b]
      --> ⊢ 10 ^ 31 * (rexp (|(z + 1).im| / 2) / ↑N.factorial) ^ 3 * (↑W ^ N * ↑N ^ 4 * (2 * rexp (π * |(↑N + 3 / 2 - z).im| / 2)) * (2 * rexp (π * |(↑N + 3 / 2 + ↑κ - z).im| / 2))) ≤ … * (rexp (π * |z.im| / 2) ^ 2 * rexp (|z.im| / 2) ^ 3)
      simp; field_simp; /-> ⊢ 2 ^ 2 ≤ 32 -/ norm_num
    --> h : |z.im| = ↑N
    · have lN : Real.log W ≤ Real.log N := by gcongr
      have a : Real.exp (π * N / 2) / (N : ℝ) ^ (2 * N) ≤ 1 / (N.factorial : ℝ) ^ 2 := by
        rw [div_le_div_iff₀ (by positivity) (by positivity)]; /-> ⊢ rexp (π * ↑N / 2) * ↑N.factorial ^ 2 ≤ 1 * ↑N ^ (2 * N) -/ linarith [S.top]
      have pn : ∀ n : ℕ, (N : ℝ) ^ n = Real.exp (n * Real.log N) := fun n => by rw [Real.exp_nat_mul, Real.exp_log (by linarith)]
      grw [gamma_high (z := z + 1) (by simp; linarith) (by simp; linarith), gamma_high (z := N + 3 / 2 - z) (by simp; linarith) (by simp; /-> ⊢ 1 ≤ |z.im| -/ linarith),
        gamma_high (z := N + 3 / 2 + κ - z) (by simp; linarith) (by simp; linarith), ← low, ← a, pn, pn]
      have : ∀ a b c d f g i j : ℝ, a + a + a + b + c + d ≤ f + g - i + j → 10 ^ 31 * (2 * Real.exp a) ^ 3 * (Real.exp b * (2 * Real.exp c) * (2 * Real.exp d)) ≤
          32 * 10 ^ 31 * Real.exp f * (Real.exp g / Real.exp i) * Real.exp j := fun a b c d f g i j k => by
        --> a b c d f g i j : ℝ;  k : a + a + a + b + c + d ≤ f + g - i + j
        --> ⊢ 10 ^ 31 * (2 * rexp a) ^ 3 * (rexp b * (2 * rexp c) * (2 * rexp d)) ≤ 32 * 10 ^ 31 * rexp f * (rexp g / rexp i) * rexp j
        have := Real.exp_le_exp.2 k
        --> this : rexp (a + a + a + b + c + d) ≤ rexp (f + g - i + j)
        simp only [Real.exp_add, Real.exp_sub, div_eq_mul_inv] at this ⊢; /-> this : rexp a * rexp a * rexp a * rexp b * rexp c * rexp d ≤ rexp f * rexp g * (rexp i)⁻¹ * rexp j  ⊢ … ≤ 32 * 10 ^ 31 * rexp f * (rexp g * (rexp i)⁻¹) * rexp j -/ linarith only [this]
      apply this
      simp [h]
      --> ⊢ π * ↑N / 2 + (2 - (z.re + 1)) * Real.log ↑N + (π * ↑N / 2 + (2 - (z.re + 1)) * Real.log ↑N) + (π * ↑N / 2 + (2 - (z.re + 1)) * Real.log ↑N) + z.re * Real.log ↑W + (π * ↑N / 2 + (2 - (↑N + 3 / 2 - z.re)) * Real.log ↑N) + (π * ↑N / 2 + (2 - (↑N + 3 / 2 + κ - z.re)) * Real.log ↑N) ≤ 4 * Real.log ↑N + π * ↑N / 2 - 2 * ↑N * Real.log ↑N + 2 * π * ↑N
      nlinarith only [lN, lW, x0, κ1]
  --> ⊢ 10000 * (↑N + ↑N) * (32 * 10 ^ 31 * ↑N ^ 4 * (↑W ^ N / ↑N.factorial ^ 3)) ≤ …
  · have g1 := gamma_norm_le (z := node τ N + 1) (by simp; /-> ⊢ 0 < ↑N + 1 -/ linarith)
    --> g1 : ‖Gamma (node τ N + 1)‖ ≤ Real.Gamma (node τ N + 1).re
    have g2 : ‖Gamma (N + 3 / 2 - node τ (N + 1))‖ ≤ 2 := by
      have : (N + 3 / 2 - node τ (N + 1)).re = 1 / 2 := by norm_num
      refine (gamma_norm_le (by linarith)).trans ?_
      --> ⊢ Real.Gamma (↑N + 3 / 2 - node τ (N + 1)).re ≤ 2
      rw [this, Real.Gamma_one_half_eq, Real.sqrt_le_iff]; /-> ⊢ 0 ≤ 2 ∧ π ≤ 2 ^ 2 -/ constructor <;> linarith [Real.pi_le_four]
    have g3 : ‖Gamma (N + 3 / 2 + κ - node τ (N + 1))‖ ≤ 2 := by
      have : (N + 3 / 2 + κ - node τ (N + 1)).re = 1 / 2 + κ := by simp; /-> ⊢ ↑N + 3 / 2 + κ - (↑N + 1) = 2⁻¹ + κ -/ ring
      refine (gamma_norm_le (by linarith)).trans ?_
      --> ⊢ Real.Gamma (↑N + 3 / 2 + ↑κ - node τ (N + 1)).re ≤ 2
      have k := gamma_mono (x := 1 / 2 + κ + 1) (y := 3) (by linarith) (by linarith)
      --> k : Real.Gamma (1 / 2 + κ + 1) ≤ Real.Gamma 3
      rw [Real.Gamma_add_one (by positivity)] at k
      --> k : (1 / 2 + κ) * Real.Gamma (1 / 2 + κ) ≤ Real.Gamma 3
      rw [this]; norm_num at k; /-> k : (1 / 2 + κ) * Real.Gamma (1 / 2 + κ) ≤ 2  ⊢ Real.Gamma (1 / 2 + κ) ≤ 2 -/ nlinarith only [k, κ1]
    simp only [add_re, node_re, one_re, Real.Gamma_nat_eq_factorial] at g1
    --> g1 : ‖Gamma (node τ N + 1)‖ ≤ ↑N.factorial
    have p1 := norm_pos_iff.2 (Gamma_ne_zero_of_re_pos (s := node τ N + 1) (by simp; linarith))
    --> p1 : 0 < ‖Gamma (node τ N + 1)‖
    have p2 := norm_pos_iff.2 (Gamma_ne_zero_of_re_pos (s := N + 3 / 2 - node τ (N + 1)) (by norm_num))
    --> p2 : 0 < ‖Gamma (↑N + 3 / 2 - node τ (N + 1))‖
    have p3 := norm_pos_iff.2 (Gamma_ne_zero_of_re_pos (s := N + 3 / 2 + κ - node τ (N + 1)) (by simp; /-> ⊢ ↑N + 1 < ↑N + 3 / 2 + κ -/ linarith))
    --> p3 : 0 < ‖Gamma (↑N + 3 / 2 + ↑κ - node τ (N + 1))‖
    grw [← (E.far (node τ N) (by rwa [node_re])).1]
    --> ⊢ … ≤ ↑N ^ 20 * (1 / 2 * ‖(Gamma (node τ N + 1))⁻¹‖ ^ 3 * ‖window κ N W (node τ (N + 1))‖)
    simp only [window, norm_mul, norm_exp, re_mul_ofReal, norm_inv, node_re, pw]
    --> ⊢ … ≤ ↑N ^ 20 * (1 / 2 * ‖Gamma (node τ N + 1)‖⁻¹ ^ 3 * (↑W ^ (N + 1) * ‖Gamma (↑N + 3 / 2 - node τ (N + 1))‖⁻¹ * ‖Gamma (↑N + 3 / 2 + ↑κ - node τ (N + 1))‖⁻¹))
    grw [g1, g2, g3, show (N : ℝ) ^ 20 ≥ 1000 ^ 15 * N ^ 5 by rw [pow_add _ 15 5]; gcongr, ← pow_le_pow_right₀ W0 N.le_succ]
    --> ⊢ … ≤ 1000 ^ 15 * ↑N ^ 5 * (1 / 2 * (↑N.factorial)⁻¹ ^ 3 * (↑W ^ N * 2⁻¹ * 2⁻¹))
    field_simp; /-> ⊢ 10000 * (1 + 1) * 32 * 10 ^ 31 * 2 ^ 3 ≤ 1000 ^ 15 -/ norm_num

/-- The factor that turns `e` into the coefficients of the Legendre series. -/
def gauge' (p κ : ℝ) (z : ℂ) : ℂ := exp (z * Real.log p) * Gamma (z + 1 / 2) * Gamma (z + 1 / 2 - κ)

lemma gauge_succ {p κ : ℝ} {z : ℂ} (hp : 0 < p) (hz : z.im ≠ 0) :
    gauge' p κ (z + 1) = p * (z + 1 / 2) * (z + 1 / 2 - κ) * gauge' p κ z := by
  rw [gauge', gauge', show z + 1 + 1 / 2 - κ = z + 1 / 2 - κ + 1 by ring, add_right_comm z 1, Gamma_add_one _ fun h => hz (by simpa using congrArg im h),
    Gamma_add_one _ fun h => hz (by simpa using congrArg im h), add_one_mul, exp_add, ← ofReal_exp, Real.exp_log hp]
  --> ⊢ cexp (z * ↑(Real.log p)) * ↑p * ((z + 1 / 2) * Gamma (z + 1 / 2)) * ((z + 1 / 2 - ↑κ) * Gamma (z + 1 / 2 - ↑κ)) = ↑p * (z + 1 / 2) * (z + 1 / 2 - ↑κ) * (cexp (z * ↑(Real.log p)) * Gamma (z + 1 / 2) * Gamma (z + 1 / 2 - ↑κ))
  ring

lemma window_succ (κ : ℝ) (N : ℕ) {W : ℕ} (hW : 1 ≤ W) (z : ℂ) :
    window κ N W (z + 1) = W * (N + 1 / 2 - z) * (N + 1 / 2 + κ - z) * window κ N W z := by
  rw [window, window, one_div_Gamma_eq_self_mul_one_div_Gamma_add_one (N + 3 / 2 - (z + 1)),
    one_div_Gamma_eq_self_mul_one_div_Gamma_add_one (N + 3 / 2 + κ - (z + 1)), add_one_mul, exp_add, ← ofReal_exp, Real.exp_log (by positivity)]
  --> ⊢ cexp (z * ↑(Real.log ↑W)) * ↑↑W * ((↑N + 3 / 2 - (z + 1)) * (Gamma (↑N + 3 / 2 - (z + 1) + 1))⁻¹) * ((↑N + 3 / 2 + ↑κ - (z + 1)) * (Gamma (↑N + 3 / 2 + ↑κ - (z + 1) + 1))⁻¹) = … * (cexp (z * ↑(Real.log ↑W)) * (Gamma (↑N + 3 / 2 - z))⁻¹ * (Gamma (↑N + 3 / 2 + ↑κ - z))⁻¹)
  simp only [← sub_sub, sub_add_cancel, ofReal_natCast]; /-> ⊢ cexp (z * ↑(Real.log ↑W)) * ↑W * ((↑N + 3 / 2 - z - 1) * (Gamma (↑N + 3 / 2 - z))⁻¹) * ((↑N + 3 / 2 + ↑κ - z - 1) * (Gamma (↑N + 3 / 2 + ↑κ - z))⁻¹) = … -/ ring_nf

lemma window_phase (p κ τ : ℝ) (N W : ℕ) : ∃ ρ : ℝ, 0 < ρ ∧ (τ ≠ 0 → window κ N W (node τ (N + 1)) =
    ρ * gauge' p κ (node τ 0) * (exp ((τ * (Real.log W - Real.log p) - π * κ : ℝ) * I) * (1 + exp (2 * π * (τ + κ * I))))) := by
  refine ⟨Real.exp ((N + 1) * Real.log W - π * τ) * Real.cosh (π * τ) / (2 * π ^ 2), by positivity, fun hτ => ?_⟩
  --> hτ : τ ≠ 0
  --> ⊢ window κ N W (node τ (N + 1)) = ↑(rexp ((↑N + 1) * Real.log ↑W - π * τ) * Real.cosh (π * τ) / (2 * π ^ 2)) * gauge' p κ (node τ 0) * …
  have refl : ∀ z : ℂ, z.im ≠ 0 → (Gamma (1 / 2 - z))⁻¹ = Gamma (z + 1 / 2) * cos (π * z) / π := fun z hz => by
    --> z : ℂ;  hz : z.im ≠ 0  ⊢ (Gamma (1 / 2 - z))⁻¹ = Gamma (z + 1 / 2) * cos (↑π * z) / ↑π
    have := Gamma_mul_Gamma_one_sub (z + 1 / 2)
    --> this : Gamma (z + 1 / 2) * Gamma (1 - (z + 1 / 2)) = ↑π / sin (↑π * (z + 1 / 2))
    have n : Gamma (z + 1 / 2) ≠ 0 := Gamma_ne_zero fun m h => hz (by simpa using congrArg im h)
    rw [mul_add, mul_one_div, sin_add_pi_div_two, show 1 - (z + 1 / 2) = 1 / 2 - z by ring] at this
    --> this : Gamma (z + 1 / 2) * Gamma (1 / 2 - z) = ↑π / cos (↑π * z)
    rw [mul_div_assoc, ← inv_div (π : ℂ), ← this, mul_inv, mul_inv_cancel_left₀ n]
  rw [window, gauge', show N + 3 / 2 - node τ (N + 1) = 1 / 2 - node τ 0 by simp [node]; /-> ⊢ ↑N + 3 / 2 - (↑N + 1 + ↑τ * I) = 2⁻¹ - ↑τ * I -/ ring,
    show N + 3 / 2 + κ - node τ (N + 1) = 1 / 2 - (node τ 0 - κ) by simp [node]; ring, refl _ (by simpa), refl _ (by simpa), sub_add_eq_add_sub]
  --> ⊢ cexp (node τ (N + 1) * ↑(Real.log ↑W)) * (Gamma (node τ 0 + 1 / 2) * cos (↑π * node τ 0) / ↑π) * (Gamma (node τ 0 + 1 / 2 - ↑κ) * cos (↑π * (node τ 0 - ↑κ)) / ↑π) = … * (cexp (node τ 0 * ↑(Real.log p)) * Gamma (node τ 0 + 1 / 2) * Gamma (node τ 0 + 1 / 2 - ↑κ)) * …
  have e1 : cos (π * node τ 0) = cosh (π * τ) := by simp [node, ← mul_assoc, cos_mul_I]
  generalize Real.log W = a; generalize Real.log p = b
  --> a b : ℝ
  --> ⊢ cexp (node τ (N + 1) * ↑a) * … * … = ↑(rexp ((↑N + 1) * a - π * τ) * Real.cosh (π * τ) / (2 * π ^ 2)) * (cexp (node τ 0 * ↑b) * Gamma (node τ 0 + 1 / 2) * Gamma (node τ 0 + 1 / 2 - ↑κ)) * (cexp (↑(τ * (a - b) - π * κ) * I) * (1 + cexp (2 * ↑π * (↑τ + ↑κ * I))))
  have e2 : exp (node τ (N + 1) * a) * (2 * cos (π * (node τ 0 - κ))) = exp ((N + 1) * a - π * τ) * exp (node τ 0 * b) *
      exp ((τ * (a - b) - π * κ) * I) * (1 + exp (2 * π * (τ + κ * I))) := by
    rw [two_cos, mul_add, mul_one_add]
    --> ⊢ cexp (node τ (N + 1) * ↑a) * cexp (↑π * (node τ 0 - ↑κ) * I) + cexp (node τ (N + 1) * ↑a) * cexp (-(↑π * (node τ 0 - ↑κ)) * I) = … + cexp ((↑N + 1) * ↑a - ↑π * ↑τ) * cexp (node τ 0 * ↑b) * cexp ((↑τ * (↑a - ↑b) - ↑π * ↑κ) * I) * cexp (2 * ↑π * (↑τ + ↑κ * I))
    simp only [← exp_add, node]
    --> ⊢ cexp ((↑(N + 1) + ↑τ * I) * ↑a + ↑π * (↑0 + ↑τ * I - ↑κ) * I) + cexp ((↑(N + 1) + ↑τ * I) * ↑a + -(↑π * (↑0 + ↑τ * I - ↑κ)) * I) = cexp ((↑N + 1) * ↑a - ↑π * ↑τ + (↑0 + ↑τ * I) * ↑b + (↑τ * (↑a - ↑b) - ↑π * ↑κ) * I) + cexp ((↑N + 1) * ↑a - ↑π * ↑τ + (↑0 + ↑τ * I) * ↑b + (↑τ * (↑a - ↑b) - ↑π * ↑κ) * I + 2 * ↑π * (↑τ + ↑κ * I))
    congr 2 <;> push_cast <;> ring_nf <;> simp only [I_sq] <;> ring
  push_cast; rw [e1]
  --> ⊢ cexp (node τ (N + 1) * ↑a) * (Gamma (node τ 0 + 1 / 2) * cosh (↑π * ↑τ) / ↑π) * … = cexp ((↑N + 1) * ↑a - ↑π * ↑τ) * cosh (↑π * ↑τ) / (2 * ↑π ^ 2) * … * (cexp ((↑τ * (↑a - ↑b) - ↑π * ↑κ) * I) * (1 + cexp (2 * ↑π * (↑τ + ↑κ * I))))
  linear_combination Gamma (node τ 0 + 1 / 2) * Gamma (node τ 0 + 1 / 2 - κ) * cosh (π * τ) / (2 * π ^ 2) * e2

lemma coefficients_of_minimal {p κ l τ : ℝ} {e : ℂ → ℂ} (B : Box p κ l τ) (E : Minimal p κ l e) (c : ℝ) :
    Coefficients p κ l τ fun n => c * (gauge' p κ (node τ n) * e (node τ n)) := by
  obtain ⟨⟨p1, p2⟩, ⟨κ1, κ2⟩, -, ⟨τ1, τ2⟩, -⟩ := B.bounds
  --> p1 : 1.8685 ≤ p;  p2 : p ≤ 1.8686;  κ1 : 1.4448 ≤ κ;  κ2 : κ ≤ 1.4449;  τ1 : 1.07 ≤ τ;  τ2 : τ ≤ 1.08
  have p0 : 0 < p := by linarith
  let g := fun z => c * (gauge' p κ z * e z)
  obtain ⟨C, C0, hg⟩ : ∃ C, 0 ≤ C ∧ ∀ z : ℂ, 3.5 ≤ z.re → ∀ n : ℕ, 1 ≤ n → n ≤ z.re →
      ‖g z‖ ≤ C * Real.exp (z.re * Real.log p) * Real.exp (π * |z.im| / 2) ^ 3 / n.factorial := ⟨‖(c : ℂ)‖ * 10 ^ 31, by positivity, fun z hz n n1 hn => by
    --> z : ℂ;  hz : 3.5 ≤ z.re;  n : ℕ;  n1 : 1 ≤ n;  hn : ↑n ≤ z.re
    --> ⊢ ‖g z‖ ≤ ‖↑c‖ * 10 ^ 31 * rexp (z.re * Real.log p) * rexp (π * |z.im| / 2) ^ 3 / ↑n.factorial
    have a1 := (gamma_norm_le (z := z + 1 / 2) (by simp; linarith)).trans (gamma_mono (y := z.re + 1) (by simp; linarith) (by norm_num))
    --> a1 : ‖Gamma (z + 1 / 2)‖ ≤ Real.Gamma (z.re + 1)
    have a2 := (gamma_norm_le (z := z + 1 / 2 - κ) (by simp; linarith)).trans (gamma_mono (y := z.re + 1) (by simp; linarith) (by simp; /-> ⊢ z.re + 2⁻¹ ≤ z.re + 1 + κ -/ linarith))
    --> a2 : ‖Gamma (z + 1 / 2 - ↑κ)‖ ≤ Real.Gamma (z.re + 1)
    have a3 := gamma_any (z := z + 1) (by simp; /-> ⊢ 0 ≤ z.re -/ linarith)
    --> a3 : ‖(Gamma (z + 1))⁻¹‖ ≤ rexp (π * |(z + 1).im| / 2) / Real.Gamma (z + 1).re
    simp only [add_re, one_re, add_im, one_im, add_zero] at a3
    --> a3 : ‖(Gamma (z + 1))⁻¹‖ ≤ rexp (π * |z.im| / 2) / Real.Gamma (z.re + 1)
    simp only [g, gauge', norm_mul, norm_exp, re_mul_ofReal]
    --> ⊢ ‖↑c‖ * (rexp (z.re * Real.log p) * ‖Gamma (z + 1 / 2)‖ * ‖Gamma (z + 1 / 2 - ↑κ)‖ * ‖e z‖) ≤ …
    grw [E.upper z (by linarith), a1, a2, a3, factorial_le_gamma n1 (show n + 1 ≤ z.re + 1 by linarith)]
    --> ⊢ ‖↑c‖ * (rexp (z.re * Real.log p) * Real.Gamma (z.re + 1) * Real.Gamma (z.re + 1) * (10 ^ 31 * (rexp (π * |z.im| / 2) / Real.Gamma (z.re + 1)) ^ 3)) ≤ … / Real.Gamma (z.re + 1)
    exact le_of_eq (by field_simp)⟩
  refine ⟨fun n => ?_, fun K K0 => ?_, ?_⟩
  --> n : ℕ
  --> ⊢ ↑p * (node τ (n + 1) + 1 / 2) * (node τ (n + 1) + 1 / 2 + ↑κ) * (↑c * (gauge' p κ (node τ (n + 2)) * e (node τ (n + 2)))) = ↑p * (node τ (n + 1) - 1 / 2) * (node τ (n + 1) - 1 / 2 - ↑κ) * (↑c * …) - node τ (n + 1) * (node τ (n + 1) ^ 2 + ↑l) * (↑c * (gauge' p κ (node τ (n + 1)) * e (node τ (n + 1))))
  · have : τ ≠ 0 := by positivity
    simp only [node_succ]
    --> ⊢ ↑p * (node τ n + 1 + 1 / 2) * (node τ n + 1 + 1 / 2 + ↑κ) * (↑c * (gauge' p κ (node τ n + 1 + 1) * e (node τ n + 1 + 1))) = ↑p * (node τ n + 1 - 1 / 2) * (node τ n + 1 - 1 / 2 - ↑κ) * … - (node τ n + 1) * ((node τ n + 1) ^ 2 + ↑l) * (↑c * (gauge' p κ (node τ n + 1) * e (node τ n + 1)))
    rw [E.rel (node τ n) (by simp), gauge_succ p0 (by simpa), gauge_succ p0 (by simpa)]; ring
  --> K : ℝ;  K0 : 0 ≤ K  ⊢ Summable fun n => ‖↑c * (gauge' p κ (node τ n) * e (node τ n))‖ * K ^ n
  · refine ((Real.summable_pow_div_factorial (p * K)).mul_left (C * Real.exp (π * |τ| / 2) ^ 3)).of_norm_bounded_eventually_nat ?_
    --> ⊢ ∀ᶠ (i : ℕ) in atTop, ‖‖↑c * (gauge' p κ (node τ i) * e (node τ i))‖ * K ^ i‖ ≤ C * rexp (π * |τ| / 2) ^ 3 * ((p * K) ^ i / ↑i.factorial)
    filter_upwards [eventually_ge_atTop 4] with n hn
    --> n : ℕ;  hn : 4 ≤ n
    --> ⊢ ‖‖↑c * (gauge' p κ (node τ n) * e (node τ n))‖ * K ^ n‖ ≤ C * rexp (π * |τ| / 2) ^ 3 * ((p * K) ^ n / ↑n.factorial)
    have n4 : (4 : ℝ) ≤ n := by exact_mod_cast hn
    rw [Real.norm_of_nonneg (by positivity)]
    --> ⊢ ‖↑c * (gauge' p κ (node τ n) * e (node τ n))‖ * K ^ n ≤ C * rexp (π * |τ| / 2) ^ 3 * ((p * K) ^ n / ↑n.factorial)
    refine (mul_le_mul_of_nonneg_right (hg (node τ n) (by simp; linarith) n (by omega) (by simp)) (by positivity)).trans_eq ?_
    --> ⊢ C * rexp ((node τ n).re * Real.log p) * rexp (π * |(node τ n).im| / 2) ^ 3 / ↑n.factorial * K ^ n = …
    rw [node_re, node_im, Real.exp_nat_mul, Real.exp_log p0]; /-> ⊢ C * p ^ n * rexp (π * |τ| / 2) ^ 3 / ↑n.factorial * K ^ n = … -/ ring
  --> ⊢ ∃ C, ∀ (w : ℝ), 0 < w → |(∑' (n : ℕ), node τ (n + 1) * (↑c * (gauge' p κ (node τ (n + 1)) * e (node τ (n + 1)))) * cexp (node τ (n + 1) * ↑(Real.log w))).im| ≤ C * (w + 1) ^ 5
  obtain ⟨C', hC'⟩ : ∃ C', C' = C * Real.exp ((2 * π - 1 / 2) * |τ|) := ⟨_, rfl⟩
  refine ⟨∑ n ∈ Finset.range 3, ‖node τ (n + 1) * g (node τ (n + 1))‖ + 90000 * C * 6 ^ 5 + 2 * C' * 6 ^ 5, fun w w0 => ?_⟩
  --> w : ℝ;  w0 : 0 < w
  --> ⊢ … ≤ (∑ n ∈ Finset.range 3, ‖node τ (n + 1) * g (node τ (n + 1))‖ + 90000 * C * 6 ^ 5 + 2 * C' * 6 ^ 5) * (w + 1) ^ 5
  let f := fun z => z * g z * exp (z * Real.log w)
  obtain ⟨V, hV⟩ : ∃ V, V = 6 * (w + 1) := ⟨_, rfl⟩
  have V1 : 1 ≤ V := by linarith
  have hf : ∀ z : ℂ, 1 / 2 ≤ z.re → ∀ n : ℕ, n ≤ z.re → z.re ≤ n + 1 →
      ‖f (z + 3)‖ ≤ C * V ^ 4 * (V ^ n / n.factorial) * Real.exp ((2 * π - 1 / 2) * |z.im|) := fun z hz n n1 n2 => by
    --> z : ℂ;  hz : 1 / 2 ≤ z.re;  n : ℕ;  n1 : ↑n ≤ z.re;  n2 : z.re ≤ ↑n + 1
    --> ⊢ ‖f (z + 3)‖ ≤ C * V ^ 4 * (V ^ n / ↑n.factorial) * rexp ((2 * π - 1 / 2) * |z.im|)
    have a1 := hg (z + 3) (by simp; linarith) (n + 1) (by omega) (by simp; /-> ⊢ ↑n + 1 ≤ z.re + 3 -/ linarith)
    --> a1 : ‖g (z + 3)‖ ≤ C * rexp ((z + 3).re * Real.log p) * rexp (π * |(z + 3).im| / 2) ^ 3 / ↑(n + 1).factorial
    have a2 : ‖z + 3‖ ≤ Real.exp (z.re + 3 + |z.im|) := (norm_le_abs_re_add_abs_im _).trans (le_trans (by
      --> ⊢ |(z + 3).re| + |(z + 3).im| ≤ z.re + 3 + |z.im| + 1
      simp [abs_of_pos (show 0 < z.re + 3 by linarith)]) (Real.add_one_le_exp _))
    have a3 : 1 + Real.log p + Real.log w ≤ Real.log V := by
      rw [Real.le_log_iff_exp_le (by linarith), Real.exp_add, Real.exp_add, Real.exp_log p0, Real.exp_log w0]
      --> ⊢ rexp 1 * p * w ≤ V
      grw [Real.exp_one_lt_three.le, p2]; /-> ⊢ 3 * 1.8686 * w ≤ V -/ linarith
    have a4 : Real.exp (z.re + 3 + |z.im|) * Real.exp ((z.re + 3) * Real.log p) * Real.exp (π * |z.im| / 2) ^ 3 * Real.exp ((z.re + 3) * Real.log w) ≤
        Real.exp (Real.log V) ^ (n + 4) * Real.exp ((2 * π - 1 / 2) * |z.im|) := by
      simp only [← Real.exp_nat_mul, ← Real.exp_add, Real.exp_le_exp]; push_cast
      --> ⊢ z.re + 3 + |z.im| + (z.re + 3) * Real.log p + 3 * (π * |z.im| / 2) + (z.re + 3) * Real.log w ≤ (↑n + 4) * Real.log V + (2 * π - 1 / 2) * |z.im|
      linarith [mul_le_mul_of_nonneg_left a3 (show 0 ≤ z.re + 3 by linarith), mul_le_mul_of_nonneg_left n2 (Real.log_nonneg V1),
        mul_le_mul_of_nonneg_left Real.pi_gt_three.le (abs_nonneg z.im)]
    rw [Real.exp_log (by linarith)] at a4
    --> a4 : … ≤ V ^ (n + 4) * rexp ((2 * π - 1 / 2) * |z.im|)
    simp only [f]; rw [norm_mul, norm_mul, norm_exp, re_mul_ofReal]
    --> ⊢ ‖z + 3‖ * ‖g (z + 3)‖ * rexp ((z + 3).re * Real.log w) ≤ …
    grw [a1, a2, ← Nat.factorial_le n.le_succ]
    --> ⊢ rexp (z.re + 3 + |z.im|) * (C * rexp ((z + 3).re * Real.log p) * rexp (π * |(z + 3).im| / 2) ^ 3 / ↑n.factorial) * rexp ((z + 3).re * Real.log w) ≤ …
    simp only [add_re, add_im, re_ofNat, im_ofNat, add_zero]
    --> ⊢ rexp (z.re + 3 + |z.im|) * (C * rexp ((z.re + 3) * Real.log p) * rexp (π * |z.im| / 2) ^ 3 / ↑n.factorial) * rexp ((z.re + 3) * Real.log w) ≤ …
    exact le_of_eq_of_le (by ring) ((mul_le_mul_of_nonneg_left a4 (show 0 ≤ C / n.factorial by positivity)).trans_eq (by ring))
  obtain ⟨N, N1, N2⟩ : ∃ N : ℕ, 4 * V ≤ N ∧ N ≤ 5 * V := ⟨⌈4 * V⌉₊, Nat.le_ceil _, by linarith [Nat.ceil_lt_add_one (show 0 ≤ 4 * V by linarith)]⟩
  have small : ∀ n, V ^ (n + N) / (n + N).factorial ≤ (1 / 2) ^ n := fun n => by
    --> n : ℕ  ⊢ V ^ (n + N) / ↑(n + N).factorial ≤ (1 / 2) ^ n
    have : Real.exp (2 * V) ≤ 2 ^ N := by
      rw [← Real.le_log_iff_exp_le (by positivity), Real.log_pow]; /-> ⊢ 2 * V ≤ ↑N * Real.log 2 -/ nlinarith only [Real.log_two_gt_d9, N1, V1]
    have k := (Real.pow_div_factorial_le_exp (2 * V) (by linarith) (n + N)).trans this
    --> k : (2 * V) ^ (n + N) / ↑(n + N).factorial ≤ 2 ^ N
    rw [mul_pow, mul_div_assoc, ← le_div_iff₀' (by positivity)] at k
    --> k : V ^ (n + N) / ↑(n + N).factorial ≤ 2 ^ N / 2 ^ (n + N)
    exact k.trans_eq (by rw [pow_add, one_div_pow]; /-> ⊢ 2 ^ N / (2 ^ n * 2 ^ N) = 1 / 2 ^ n -/ field_simp)
  have mid := lattice_sum (f := fun z => f (z + 3)) (N := N) (Y := 4 * V) (M := C * V ^ 4) τ1 τ2 (by linarith) (fun z hz => by
      --> z : ℂ;  hz : 1 / 2 ≤ z.re  ⊢ DifferentiableAt ℂ (fun z => f (z + 3)) z
      have G : ∀ a : ℂ, 0 < a.re → DifferentiableAt ℂ Gamma a := fun a ha => differentiableAt_Gamma a fun m h => by
        --> a : ℂ;  ha : 0 < a.re;  m : ℕ;  h : a = -↑m  ⊢ False
        rw [h] at ha; simp at ha; /-> ha : ↑m < 0 -/ linarith [m.cast_nonneg (α := ℝ)]
      exact differentiableAt_comp_add_const.2 ((differentiableAt_id.mul (((DifferentiableAt.mul (.mul (by fun_prop)
        ((G _ (by simp; linarith)).comp (z + 3) (f := fun z => z + 1 / 2) (by fun_prop)))
        ((G _ (by simp; linarith)).comp (z + 3) (f := fun z : ℂ => z + 1 / 2 - κ) (by fun_prop))).mul (E.diff _ (by simp; linarith))).const_mul _)).mul (by fun_prop)))
    (fun z => by simp only [f, g, gauge', map_mul, ← E.real, ← Gamma_conj, ← exp_conj, conj_ofReal, map_sub, map_add, map_div₀, map_ofNat, map_one])
    (fun z ⟨⟨x0, _⟩, _, h⟩ => by
      --> z : ℂ;  x✝ : Rim (1 / 2) (↑N + 1 / 2) (4 * V) z;  x0 : 1 / 2 ≤ z.re;  right✝ : z.re ≤ ↑N + 1 / 2
      --> left✝ : |z.im| ≤ 4 * V;  h : z.re = 1 / 2 ∨ z.re = ↑N + 1 / 2 ∨ |z.im| = 4 * V
      --> ⊢ ‖f (z + 3)‖ ≤ C * V ^ 4 * rexp (2 * π * |z.im|)
      have y0 := abs_nonneg z.im
      --> y0 : 0 ≤ |z.im|
      rcases h with h | h | h
      --> h : z.re = 1 / 2
      · grw [hf z x0 0 (by simp [h]) (by norm_num [h])]; simp; gcongr; /-> ⊢ 2 * π - 2⁻¹ ≤ 2 * π -/ norm_num
      --> h : z.re = ↑N + 1 / 2
      · have := small 0
        --> this : V ^ (0 + N) / ↑(0 + N).factorial ≤ (1 / 2) ^ 0
        rw [zero_add] at this
        --> this : V ^ N / ↑N.factorial ≤ (1 / 2) ^ 0
        grw [hf z x0 N (by linarith) (by linarith), this]; simp; gcongr; norm_num
      --> h : |z.im| = 4 * V
      · grw [hf z x0 ⌊z.re⌋₊ (Nat.floor_le (by linarith)) (Nat.lt_floor_add_one _).le, Real.pow_div_factorial_le_exp V (by linarith), mul_assoc, ← Real.exp_add]
        --> ⊢ C * V ^ 4 * rexp (V + (2 * π - 1 / 2) * |z.im|) ≤ C * V ^ 4 * rexp (2 * π * |z.im|)
        gcongr; linarith) (by positivity)
  --> mid : |(∑ n ∈ Finset.range N, f (node τ (n + 1) + 3)).im| ≤ 10000 * (↑N + 4 * V) * (C * V ^ 4)
  have sh : ∀ n, node τ (n + 1) + 3 = node τ (n + 3 + 1) := fun n => by simp only [node_succ]; /-> n : ℕ  ⊢ node τ n + 1 + 3 = node τ n + 1 + 1 + 1 + 1 -/ ring
  have C'0 : 0 ≤ C' := by rw [hC']; /-> ⊢ 0 ≤ C * rexp ((2 * π - 1 / 2) * |τ|) -/ positivity
  have tail : ∀ n, ‖f (node τ (n + N + 3 + 1))‖ ≤ C' * V ^ 5 * (1 / 2) ^ n := fun n => by
    --> n : ℕ  ⊢ ‖f (node τ (n + N + 3 + 1))‖ ≤ C' * V ^ 5 * (1 / 2) ^ n
    grw [← sh, hf _ (by rw [node_re, Nat.cast_succ]; linarith [(n + N).cast_nonneg (α := ℝ)]) (n + N) (by simp) (by simp), small,
      pow_le_pow_right₀ V1 (show 4 ≤ 5 by norm_num), node_im, hC']
    --> ⊢ C * V ^ 5 * (1 / 2) ^ n * rexp ((2 * π - 1 / 2) * |τ|) ≤ C * rexp ((2 * π - 1 / 2) * |τ|) * V ^ 5 * (1 / 2) ^ n
    exact le_of_eq (by ring)
  have s1 := (summable_geometric_two.mul_left _).of_norm_bounded tail
  --> s1 : Summable fun i => f (node τ (i + N + 3 + 1))
  have s2 := (summable_nat_add_iff (f := fun n => f (node τ (n + 3 + 1))) N).1 s1
  --> s2 : Summable fun n => f (node τ (n + 3 + 1))
  have s3 := (summable_nat_add_iff (f := fun n => f (node τ (n + 1))) 3).1 s2
  --> s3 : Summable fun n => f (node τ (n + 1))
  simp only [sh] at mid
  --> mid : |(∑ x ∈ Finset.range N, f (node τ (x + 3 + 1))).im| ≤ 10000 * (↑N + 4 * V) * (C * V ^ 4)
  change |(∑' n, f (node τ (n + 1))).im| ≤ _
  --> ⊢ |(∑' (n : ℕ), f (node τ (n + 1))).im| ≤ …
  rw [← s3.sum_add_tsum_nat_add 3, ← s2.sum_add_tsum_nat_add N, add_im, add_im, ← add_assoc, add_mul, add_mul]
  --> ⊢ |(∑ i ∈ Finset.range 3, f (node τ (i + 1))).im + (∑ i ∈ Finset.range N, f (node τ (i + 3 + 1))).im + (∑' (i : ℕ), f (node τ (i + N + 3 + 1))).im| ≤ (∑ n ∈ Finset.range 3, …) * (w + 1) ^ 5 + 90000 * C * 6 ^ 5 * (w + 1) ^ 5 + 2 * C' * 6 ^ 5 * (w + 1) ^ 5
  refine (abs_add_three _ _ _).trans (add_le_add_three ((abs_im_le_norm _).trans ?_) (mid.trans ?_)
    ((abs_im_le_norm _).trans ((tsum_of_norm_bounded (hasSum_geometric_two.mul_left _) tail).trans_eq (by rw [hV]; /-> ⊢ C' * (6 * (w + 1)) ^ 5 * 2 = 2 * C' * 6 ^ 5 * (w + 1) ^ 5 -/ ring))))
  --> ⊢ ‖∑ i ∈ Finset.range 3, f (node τ (i + 1))‖ ≤ …
  · rw [Finset.sum_mul]
    --> ⊢ … ≤ ∑ i ∈ Finset.range 3, ‖node τ (i + 1) * g (node τ (i + 1))‖ * (w + 1) ^ 5
    refine norm_sum_le_of_le _ fun n hn => norm_mul_le_of_le le_rfl ?_
    --> n : ℕ;  hn : n ∈ Finset.range 3  ⊢ ‖cexp (node τ (n + 1) * ↑(Real.log w))‖ ≤ (w + 1) ^ 5
    rw [norm_exp, re_mul_ofReal, node_re, Real.exp_nat_mul, Real.exp_log w0]
    --> ⊢ w ^ (n + 1) ≤ (w + 1) ^ 5
    exact (pow_le_pow_left₀ w0.le (by linarith) _).trans (pow_le_pow_right₀ (a := w + 1) (by linarith) (by simp at hn; /-> hn : n < 3  ⊢ n + 1 ≤ 5 -/ omega))
  --> ⊢ 10000 * (↑N + 4 * V) * (C * V ^ 4) ≤ 90000 * C * 6 ^ 5 * (w + 1) ^ 5
  · grw [N2]; rw [hV]; /-> ⊢ 10000 * (5 * (6 * (w + 1)) + 4 * (6 * (w + 1))) * (C * (6 * (w + 1)) ^ 4) ≤ 90000 * C * 6 ^ 5 * (w + 1) ^ 5 -/ exact le_of_eq (by ring)

end TwoCentre
end

/-! ## The radial function as a series of Legendre functions of complex degree -/
noncomputable section
namespace TwoCentre
open Set Filter Topology Complex
open scoped Real

def lapl (x φ : ℝ) : ℝ := x + √(x ^ 2 - 1) * Real.cos φ

lemma lapl_bounds {x : ℝ} (h : 1 ≤ x) (φ : ℝ) : 0 < lapl x φ ∧ |Real.log (lapl x φ)| ≤ Real.log (2 * x) ∧ lapl x φ ≤ 2 * x := by
  have s := Real.sq_sqrt (show 0 ≤ x ^ 2 - 1 by nlinarith)
  --> s : √(x ^ 2 - 1) ^ 2 = x ^ 2 - 1
  have a : 1 ≤ lapl x φ * (2 * x - lapl x φ) := by
    rw [lapl]; /-> ⊢ 1 ≤ (x + √(x ^ 2 - 1) * Real.cos φ) * (2 * x - (x + √(x ^ 2 - 1) * Real.cos φ)) -/ nlinarith [mul_le_mul_of_nonneg_left (Real.cos_sq_le_one φ) (sq_nonneg √(x ^ 2 - 1))]
  have b : 0 < lapl x φ := by nlinarith
  have c : lapl x φ ≤ 2 * x := by nlinarith
  refine ⟨b, abs_le.2 ⟨?_, Real.log_le_log b c⟩, c⟩
  --> ⊢ -Real.log (2 * x) ≤ Real.log (lapl x φ)
  rw [neg_le_iff_add_nonneg, ← Real.log_mul b.ne' (by positivity)]
  --> ⊢ 0 ≤ Real.log (lapl x φ * (2 * x))
  exact Real.log_nonneg (by nlinarith)

def pw (μ : ℂ) (x φ : ℝ) : ℂ := exp (μ * Real.log (lapl x φ))

/-- `π` times the Legendre function of degree `μ`, by Laplace's integral. -/
def leg (μ : ℂ) (x : ℝ) : ℂ := ∫ φ in 0..π, pw μ x φ

def flux (μ : ℂ) (x : ℝ) : ℂ := μ * (x * leg μ x - leg (μ - 1) x)

lemma pw_cont (μ : ℂ) {x : ℝ} (h : 1 ≤ x) : Continuous (pw μ x) :=
  (continuous_const.mul (continuous_ofReal.comp (.log (by unfold lapl; fun_prop) fun φ => (lapl_bounds h φ).1.ne'))).cexp

lemma pw_int (μ : ℂ) {x : ℝ} (h : 1 ≤ x) : IntervalIntegrable (pw μ x) volume 0 π := (pw_cont μ h).intervalIntegrable _ _

lemma pw_succ (μ : ℂ) {x : ℝ} (h : 1 ≤ x) (φ : ℝ) : pw (μ + 1) x φ = pw μ x φ * lapl x φ := by
  rw [pw, pw, add_one_mul, exp_add, ← ofReal_exp, Real.exp_log (lapl_bounds h φ).1]

lemma pw_pred (μ : ℂ) {x : ℝ} (h : 1 ≤ x) (φ : ℝ) : pw (μ - 1) x φ = pw μ x φ / lapl x φ := by
  rw [pw, pw, sub_one_mul, exp_sub, ← ofReal_exp, Real.exp_log (lapl_bounds h φ).1]

lemma pw_le (μ : ℂ) {x B : ℝ} (h : 1 ≤ x) (hB : x ≤ B) (φ : ℝ) : ‖pw μ x φ‖ ≤ Real.exp (|μ.re| * Real.log (2 * B)) := by
  rw [pw, norm_exp, re_mul_ofReal, Real.exp_le_exp]
  --> ⊢ μ.re * Real.log (lapl x φ) ≤ |μ.re| * Real.log (2 * B)
  grw [← hB, ← (lapl_bounds h φ).2.1, ← abs_mul]; /-> ⊢ μ.re * Real.log (lapl x φ) ≤ |μ.re * Real.log (lapl x φ)| -/ exact le_abs_self _

lemma leg_one (μ : ℂ) : leg μ 1 = π := by simp [leg, pw, lapl]
lemma flux_one (μ : ℂ) : flux μ 1 = 0 := by simp [flux, leg_one]

lemma leg_cont (μ : ℂ) : ContinuousOn (leg μ) (Ici 1) :=
  continuousOn_iff_continuous_restrict.2 (intervalIntegral.continuous_parametric_intervalIntegral_of_continuous' (f := fun x : Ici (1 : ℝ) => pw μ x)
    (continuous_const.mul (continuous_ofReal.comp (Continuous.log (f := fun q : Ici (1 : ℝ) × ℝ => lapl q.1 q.2)
      (by unfold lapl; fun_prop) fun q => (lapl_bounds q.1.2 q.2).1.ne'))).cexp _ _)

lemma flux_cont (μ : ℂ) : ContinuousOn (flux μ) (Ici 1) :=
  continuousOn_const.mul ((continuous_ofReal.continuousOn.mul (leg_cont _)).sub (leg_cont _))

lemma leg_deriv (μ : ℂ) {x : ℝ} (h : 1 < x) : HasDerivAt (leg μ) (flux μ x / (x ^ 2 - 1 : ℝ)) x := by
  obtain ⟨a, a1, ax⟩ := exists_between h
  --> a : ℝ;  a1 : 1 < a;  ax : a < x
  refine (intervalIntegral.hasDerivAt_integral_of_dominated_loc_of_deriv_le (F := pw μ)
    (F' := fun x φ => μ * (x * pw μ x φ - pw (μ - 1) x φ) / (x ^ 2 - 1 : ℝ))
    (bound := fun _ => ‖μ‖ * ((x + 1) * Real.exp (|μ.re| * Real.log (2 * (x + 1))) + Real.exp (|(μ - 1).re| * Real.log (2 * (x + 1)))) / (a ^ 2 - 1))
    (Icc_mem_nhds ax (lt_add_one x)) ((lt_mem_nhds h).mono fun t ht => (pw_cont μ ht.le).aestronglyMeasurable) (pw_int μ h.le)
    (((((pw_cont μ h.le).const_mul _).sub (pw_cont _ h.le)).const_mul _).div_const _).aestronglyMeasurable
    (.of_forall fun φ _ t ⟨t1, t2⟩ => ?_) intervalIntegrable_const (.of_forall fun φ _ t ⟨t1, _⟩ => ?_)).2.congr_deriv ?_
  --> φ : ℝ;  x✝¹ : φ ∈ uIoc 0 π;  t : ℝ;  x✝ : t ∈ Icc a (x + 1);  t1 : a ≤ t;  t2 : t ≤ x + 1
  --> ⊢ ‖μ * (↑t * pw μ t φ - pw (μ - 1) t φ) / ↑(t ^ 2 - 1)‖ ≤ ‖μ‖ * ((x + 1) * rexp (|μ.re| * Real.log (2 * (x + 1))) + rexp (|(μ - 1).re| * Real.log (2 * (x + 1)))) / (a ^ 2 - 1)
  · have t0 := a1.trans_le t1
    --> t0 : 1 < t
    have := xi_pos a1
    --> this : 0 < a ^ 2 - 1
    rw [norm_div, norm_mul, Complex.norm_of_nonneg (xi_pos t0).le]; gcongr
    --> ⊢ ‖↑t * pw μ t φ - pw (μ - 1) t φ‖ ≤ … + …
    exact norm_sub_le_of_le (norm_mul_le_of_le (by rwa [Complex.norm_of_nonneg (by linarith)]) (pw_le _ t0.le t2 φ)) (pw_le _ t0.le t2 φ)
  --> φ : ℝ;  x✝¹ : φ ∈ uIoc 0 π;  t : ℝ;  x✝ : t ∈ Icc a (x + 1);  t1 : a ≤ t;  right✝ : t ≤ x + 1
  --> ⊢ HasDerivAt (fun x => pw μ x φ) (μ * (↑t * pw μ t φ - pw (μ - 1) t φ) / ↑(t ^ 2 - 1)) t
  · have t0 := a1.trans_le t1
    --> t0 : 1 < t
    have w := (lapl_bounds t0.le φ).1.ne'
    --> w : lapl t φ ≠ 0
    have P := xi_pos t0
    --> P : 0 < t ^ 2 - 1
    have d : HasDerivAt (lapl · φ) ((t * lapl t φ - 1) / (t ^ 2 - 1)) t := ((hasDerivAt_id' t).add ((hasDeriv_xi t0).mul_const _)).congr_deriv (by
      --> ⊢ 1 + t / √(t ^ 2 - 1) * Real.cos φ = (t * lapl t φ - 1) / (t ^ 2 - 1)
      rw [lapl]; field_simp; /-> ⊢ (t ^ 2 - 1) * (√(t ^ 2 - 1) + t * Real.cos φ) = √(t ^ 2 - 1) * (t * (t + √(t ^ 2 - 1) * Real.cos φ) - 1) -/ linear_combination (-t * Real.cos φ) * Real.sq_sqrt P.le)
    refine ((d.log w).ofReal_comp.const_mul μ).cexp.congr_deriv ?_
    --> ⊢ cexp (μ * ↑(Real.log (lapl t φ))) * (μ * ↑((t * lapl t φ - 1) / (t ^ 2 - 1) / lapl t φ)) = … / ↑(t ^ 2 - 1)
    have := ofReal_ne_zero.2 w
    --> this : ↑(lapl t φ) ≠ 0
    rw [pw_pred μ t0.le, pw]; push_cast; /-> ⊢ cexp (μ * ↑(Real.log (lapl t φ))) * (μ * ((↑t * ↑(lapl t φ) - 1) / (↑t ^ 2 - 1) / ↑(lapl t φ))) = μ * (↑t * cexp (μ * ↑(Real.log (lapl t φ))) - cexp (μ * ↑(Real.log (lapl t φ))) / ↑(lapl t φ)) / (↑t ^ 2 - 1) -/ field_simp
  --> ⊢ ∫ (t : ℝ) in 0..π, μ * (↑x * pw μ x t - pw (μ - 1) x t) / ↑(x ^ 2 - 1) = flux μ x / ↑(x ^ 2 - 1)
  · rw [intervalIntegral.integral_div, intervalIntegral.integral_const_mul,
      intervalIntegral.integral_sub ((pw_int _ h.le).const_mul _) (pw_int _ h.le), intervalIntegral.integral_const_mul]; /-> ⊢ μ * ((↑x * ∫ (x_1 : ℝ) in 0..π, pw μ x x_1) - ∫ (x_1 : ℝ) in 0..π, pw (μ - 1) x x_1) / ↑(x ^ 2 - 1) = flux μ x / ↑(x ^ 2 - 1) -/ rfl

lemma leg_rel (μ : ℂ) {x : ℝ} (h : 1 < x) : flux μ x = (μ + 1) * (leg (μ + 1) x - x * leg μ x) := by
  have i := fun μ => pw_int μ h.le
  --> i : ∀ (μ : ℂ), IntervalIntegrable (pw μ x) volume 0 π
  have := intervalIntegral.integral_eq_sub_of_hasDerivAt (f := fun φ => (√(x ^ 2 - 1) * Real.sin φ : ℝ) * pw μ x φ) (fun φ _ => by
    --> φ : ℝ;  x✝ : φ ∈ uIcc 0 π
    --> ⊢ HasDerivAt (fun φ => ↑(√(x ^ 2 - 1) * Real.sin φ) * pw μ x φ) ((μ + 1) * pw (μ + 1) x φ - (2 * μ + 1) * ↑x * pw μ x φ + μ * pw (μ - 1) x φ) φ
    have w := (lapl_bounds h.le φ).1.ne'
    --> w : lapl x φ ≠ 0
    have d : HasDerivAt (lapl x) _ φ := ((Real.hasDerivAt_cos φ).const_mul _).const_add x
    --> d : HasDerivAt (lapl x) (√(x ^ 2 - 1) * -Real.sin φ) φ
    refine (((Real.hasDerivAt_sin φ).const_mul _).ofReal_comp.mul ((d.log w).ofReal_comp.const_mul μ).cexp).congr_deriv ?_
    --> ⊢ ↑(√(x ^ 2 - 1) * Real.cos φ) * cexp (μ * ↑(Real.log (lapl x φ))) + ↑(√(x ^ 2 - 1) * Real.sin φ) * (cexp (μ * ↑(Real.log (lapl x φ))) * (μ * ↑(√(x ^ 2 - 1) * -Real.sin φ / lapl x φ))) = … + μ * pw (μ - 1) x φ
    have e1 : √(x ^ 2 - 1) * Real.cos φ = lapl x φ - x := by simp [lapl]
    have e2 : (√(x ^ 2 - 1) * Real.sin φ) ^ 2 = x ^ 2 - 1 - (lapl x φ - x) ^ 2 := by
      rw [← e1, mul_pow, mul_pow, Real.sq_sqrt (xi_pos h).le, Real.sin_sq]; /-> ⊢ (x ^ 2 - 1) * (1 - Real.cos φ ^ 2) = x ^ 2 - 1 - (x ^ 2 - 1) * Real.cos φ ^ 2 -/ ring
    rw [pw_pred μ h.le, pw_succ μ h.le, pw, mul_neg, e1]
    --> ⊢ ↑(lapl x φ - x) * cexp (μ * ↑(Real.log (lapl x φ))) + ↑(√(x ^ 2 - 1) * Real.sin φ) * (cexp (μ * ↑(Real.log (lapl x φ))) * (μ * ↑(-(√(x ^ 2 - 1) * Real.sin φ) / lapl x φ))) = (μ + 1) * (cexp (μ * ↑(Real.log (lapl x φ))) * ↑(lapl x φ)) - (2 * μ + 1) * ↑x * cexp (μ * ↑(Real.log (lapl x φ))) + μ * (cexp (μ * ↑(Real.log (lapl x φ))) / ↑(lapl x φ))
    generalize √(x ^ 2 - 1) * Real.sin φ = S at e2
    --> S : ℝ;  e2 : S ^ 2 = x ^ 2 - 1 - (lapl x φ - x) ^ 2
    --> ⊢ … + ↑S * (cexp (μ * ↑(Real.log (lapl x φ))) * (μ * ↑(-S / lapl x φ))) = …
    have := ofReal_ne_zero.2 w
    --> this : ↑(lapl x φ) ≠ 0
    have e3 := congrArg ofReal e2
    --> e3 : ↑(S ^ 2) = ↑(x ^ 2 - 1 - (lapl x φ - x) ^ 2)
    push_cast at e3 ⊢; field_simp; /-> e3 : ↑S ^ 2 = ↑x ^ 2 - 1 - (↑(lapl x φ) - ↑x) ^ 2  ⊢ ↑(lapl x φ) * (↑(lapl x φ) - ↑x) + -(μ * ↑S ^ 2) = ↑(lapl x φ) * (↑(lapl x φ) * (μ + 1) - ↑x * (μ * 2 + 1)) + μ -/ linear_combination -μ * e3)
    ((((i (μ + 1)).const_mul (μ + 1)).sub ((i μ).const_mul ((2 * μ + 1) * x))).add ((i (μ - 1)).const_mul μ))
  --> this : ∫ (y : ℝ) in 0..π, (μ + 1) * pw (μ + 1) x y - (2 * μ + 1) * ↑x * pw μ x y + μ * pw (μ - 1) x y = ↑(√(x ^ 2 - 1) * Real.sin π) * pw μ x π - ↑(√(x ^ 2 - 1) * Real.sin 0) * pw μ x 0
  rw [intervalIntegral.integral_add (((i _).const_mul _).sub ((i _).const_mul _)) ((i _).const_mul _),
    intervalIntegral.integral_sub ((i _).const_mul _) ((i _).const_mul _)] at this
  --> this : ((∫ (x_1 : ℝ) in 0..π, (μ + 1) * pw (μ + 1) x x_1) - ∫ (x_1 : ℝ) in 0..π, (2 * μ + 1) * ↑x * pw μ x x_1) + ∫ (x_1 : ℝ) in 0..π, μ * pw (μ - 1) x x_1 = …
  simp only [intervalIntegral.integral_const_mul, Real.sin_pi, Real.sin_zero, mul_zero, ofReal_zero] at this
  --> this : (((μ + 1) * ∫ (x_1 : ℝ) in 0..π, pw (μ + 1) x x_1) - (2 * μ + 1) * ↑x * ∫ (x_1 : ℝ) in 0..π, pw μ x x_1) + μ * ∫ (x_1 : ℝ) in 0..π, pw (μ - 1) x x_1 = 0 * pw μ x π - 0 * pw μ x 0
  simp only [flux, leg]; /-> ⊢ μ * ((↑x * ∫ (φ : ℝ) in 0..π, pw μ x φ) - ∫ (φ : ℝ) in 0..π, pw (μ - 1) x φ) = (μ + 1) * ((∫ (φ : ℝ) in 0..π, pw (μ + 1) x φ) - ↑x * ∫ (φ : ℝ) in 0..π, pw μ x φ) -/ linear_combination -this

lemma flux_deriv (μ : ℂ) {x : ℝ} (h : 1 < x) : HasDerivAt (flux μ) (μ * (μ + 1) * leg μ x) x := by
  refine ((((hasDerivAt_id' x).ofReal_comp.mul (leg_deriv μ h)).sub (leg_deriv (μ - 1) h)).const_mul μ).congr_deriv ?_
  --> ⊢ μ * (↑1 * leg μ x + ↑x * (flux μ x / ↑(x ^ 2 - 1)) - flux (μ - 1) x / ↑(x ^ 2 - 1)) = μ * (μ + 1) * leg μ x
  have := ofReal_ne_zero.2 (xi_pos h).ne'
  --> this : ↑(x ^ 2 - 1) ≠ 0
  rw [leg_rel (μ - 1) h, flux, sub_add_cancel]; field_simp; push_cast; /-> ⊢ μ * (1 * leg μ x * (↑x ^ 2 - 1) + μ * ↑x * (leg μ x * ↑x - leg (μ - 1) x) - μ * (leg μ x - ↑x * leg (μ - 1) x)) = μ * leg μ x * (↑x ^ 2 - 1) * (μ + 1) -/ ring

lemma energy {v u : ℝ → ℝ} {k x : ℝ} (cv : ContinuousOn v (Ici 1)) (cu : ContinuousOn u (Ici 1)) (u1 : u 1 = 0)
    (dv : ∀ x, 1 < x → HasDerivAt v (u x / (x ^ 2 - 1)) x) (du : ∀ x, 1 < x → HasDerivAt u (-k * v x) x) (h : 1 < x) :
    k * v x ^ 2 + u x ^ 2 / (x ^ 2 - 1) - k * v 1 ^ 2 ≤ 0 := by
  have dP := fun x : ℝ => (hasDerivAt_pow 2 x).sub_const 1
  --> dP : ∀ (x : ℝ), HasDerivAt (fun x => x ^ 2 - 1) (↑2 * x ^ (2 - 1)) x
  have c : ContinuousOn (fun x => u x ^ 2 / (x ^ 2 - 1)) (Ici 1) := fun x hx => by
    --> h : 1 < x✝;  hx : x ∈ Ici 1  ⊢ ContinuousWithinAt (fun x => u x ^ 2 / (x ^ 2 - 1)) (Ici 1) x
    rcases (mem_Ici.1 hx).eq_or_lt with rfl | k
    --> h : 1 < x;  hx : 1 ∈ Ici 1  ⊢ ContinuousWithinAt (fun x => u x ^ 2 / (x ^ 2 - 1)) (Ici 1) 1
    · have tu := ((cu 1 hx).mono Ioi_subset_Ici_self).tendsto; have tv := ((cv 1 hx).mono Ioi_subset_Ici_self).tendsto
      --> tu : Tendsto u (𝓝[>] 1) (𝓝 (u 1));  tv : Tendsto v (𝓝[>] 1) (𝓝 (v 1))
      have tx : Tendsto (fun x : ℝ => x) (𝓝[>] 1) (𝓝 1) := nhdsWithin_le_nhds
      refine continuousWithinAt_Ioi_iff_Ici.1 (HasDerivAt.lhopital_zero_right_on_Ioo one_lt_two (fun x hx => (du x hx.1).fun_pow 2)
        (fun x _ => dP x) (fun x hx => by simp; linarith [hx.1]) (by simpa [u1] using tu.pow 2) (by simpa using (tx.pow 2).sub_const 1) ?_)
      --> ⊢ Tendsto (fun x => ↑2 * u x ^ (2 - 1) * (-k * v x) / (↑2 * x ^ (2 - 1))) (𝓝[>] 1) (𝓝 ((fun x => u x ^ 2 / (x ^ 2 - 1)) 1))
      simpa [u1, Pi.div_def] using ((tu.const_mul 2).mul (tv.const_mul (-k))).div (tx.const_mul 2) (by simp)
    --> du : ∀ (x : ℝ), 1 < x → HasDerivAt u (-k✝ * v x) x;  k : 1 < x
    · exact ((cu x hx).pow 2).div (by fun_prop) (xi_pos k).ne'
  refine left_barrier (g := fun x => k * v x ^ 2 + u x ^ 2 / (x ^ 2 - 1) - k * v 1 ^ 2) 0 h.le (.sub (.add (by fun_prop) c) (by fun_prop)) (by simp [u1])
    fun x hx _ _ => ⟨_, ((((dv x hx).fun_pow 2).const_mul k).add (((du x hx).fun_pow 2).div (dP x) (xi_pos hx).ne')).sub_const _, ?_⟩
  --> h : 1 < x✝²;  hx : 1 < x;  x✝¹ : x < x✝²;  x✝ : 0 < k * v x ^ 2 + u x ^ 2 / (x ^ 2 - 1) - k * v 1 ^ 2
  --> ⊢ k * (↑2 * v x ^ (2 - 1) * (u x / (x ^ 2 - 1))) + (↑2 * u x ^ (2 - 1) * (-k * v x) * (x ^ 2 - 1) - u x ^ 2 * (↑2 * x ^ (2 - 1))) / (x ^ 2 - 1) ^ 2 ≤ 0 * (k * v x ^ 2 + u x ^ 2 / (x ^ 2 - 1) - k * v 1 ^ 2)
  have := xi_pos hx
  --> this : 0 < x ^ 2 - 1
  rw [zero_mul]
  --> ⊢ k * (↑2 * v x ^ (2 - 1) * (u x / (x ^ 2 - 1))) + (↑2 * u x ^ (2 - 1) * (-k * v x) * (x ^ 2 - 1) - u x ^ 2 * (↑2 * x ^ (2 - 1))) / (x ^ 2 - 1) ^ 2 ≤ 0
  exact le_of_eq_of_le (b := -(2 * x * (u x / (x ^ 2 - 1)) ^ 2)) (by norm_num; field_simp; ring) (neg_nonpos.2 (by positivity))

lemma hasDeriv_im {f : ℝ → ℂ} {f' : ℂ} {x : ℝ} (h : HasDerivAt f f' x) : HasDerivAt (fun t => (f t).im) f'.im x :=
  imCLM.hasFDerivAt.comp_hasDerivAt x h

/-- The conical function is real and bounded. -/
lemma conical {τ x : ℝ} (τ0 : 1.07 ≤ τ) (τ1 : τ ≤ 1.08) (h : 1 < x) :
    ∃ L U : ℝ, leg (node τ 0 - 1 / 2) x = L ∧ flux (node τ 0 - 1 / 2) x = U ∧ |L| ≤ 4 ∧ |U| ≤ 5 * x := by
  have e : (node τ 0 - 1 / 2) * (node τ 0 - 1 / 2 + 1) = (-(τ ^ 2 + 1 / 4) : ℝ) := by
    rw [node]; push_cast; /-> ⊢ (0 + ↑τ * I - 1 / 2) * (0 + ↑τ * I - 1 / 2 + 1) = -(↑τ ^ 2 + 1 / 4) -/ linear_combination τ ^ 2 * I_sq
  generalize node τ 0 - 1 / 2 = μ at e
  --> μ : ℂ;  e : μ * (μ + 1) = ↑(-(τ ^ 2 + 1 / 4))
  --> ⊢ ∃ L U, leg μ x = ↑L ∧ flux μ x = ↑U ∧ |L| ≤ 4 ∧ |U| ≤ 5 * x
  have key := fun c : ℂ => energy (v := fun x => (c * leg μ x).im) (u := fun x => (c * flux μ x).im) (k := τ ^ 2 + 1 / 4)
    (continuous_im.comp_continuousOn ((leg_cont μ).const_mul c)) (continuous_im.comp_continuousOn ((flux_cont μ).const_mul c)) (by simp [flux_one])
    (fun x hx => (hasDeriv_im ((leg_deriv μ hx).const_mul c)).congr_deriv (by rw [← mul_div_assoc, div_ofReal_im]))
    (fun x hx => (hasDeriv_im ((flux_deriv μ hx).const_mul c)).congr_deriv (by rw [e, mul_left_comm, im_ofReal_mul])) h
  --> key : ∀ (c : ℂ), (τ ^ 2 + 1 / 4) * (c * leg μ x).im ^ 2 + (c * flux μ x).im ^ 2 / (x ^ 2 - 1) - (τ ^ 2 + 1 / 4) * (c * leg μ 1).im ^ 2 ≤ 0
  have a := key 1; have b := key I
  --> a : (τ ^ 2 + 1 / 4) * (1 * leg μ x).im ^ 2 + (1 * flux μ x).im ^ 2 / (x ^ 2 - 1) - (τ ^ 2 + 1 / 4) * (1 * leg μ 1).im ^ 2 ≤ 0
  --> b : (τ ^ 2 + 1 / 4) * (I * leg μ x).im ^ 2 + (I * flux μ x).im ^ 2 / (x ^ 2 - 1) - (τ ^ 2 + 1 / 4) * (I * leg μ 1).im ^ 2 ≤ 0
  simp only [one_mul, leg_one, ofReal_im, I_mul_im, ofReal_re] at a b
  --> a : (τ ^ 2 + 1 / 4) * (leg μ x).im ^ 2 + (flux μ x).im ^ 2 / (x ^ 2 - 1) - (τ ^ 2 + 1 / 4) * 0 ^ 2 ≤ 0
  --> b : (τ ^ 2 + 1 / 4) * (leg μ x).re ^ 2 + (flux μ x).re ^ 2 / (x ^ 2 - 1) - (τ ^ 2 + 1 / 4) * π ^ 2 ≤ 0
  have P := xi_pos h
  --> P : 0 < x ^ 2 - 1
  have k0 : 1 ≤ τ ^ 2 + 1 / 4 := by nlinarith only [τ0]
  have k1 : τ ^ 2 + 1 / 4 ≤ 1.5 := by nlinarith only [τ0, τ1]
  generalize τ ^ 2 + 1 / 4 = k at *
  --> k : ℝ;  e : μ * (μ + 1) = ↑(-k)
  --> key : ∀ (c : ℂ), k * (c * leg μ x).im ^ 2 + (c * flux μ x).im ^ 2 / (x ^ 2 - 1) - k * (c * leg μ 1).im ^ 2 ≤ 0
  --> a : k * (leg μ x).im ^ 2 + (flux μ x).im ^ 2 / (x ^ 2 - 1) - k * 0 ^ 2 ≤ 0
  --> b : k * (leg μ x).re ^ 2 + (flux μ x).re ^ 2 / (x ^ 2 - 1) - k * π ^ 2 ≤ 0;  k0 : 1 ≤ k;  k1 : k ≤ 1.5
  grw [Real.pi_le_four] at b
  --> b : k * (leg μ x).re ^ 2 + (flux μ x).re ^ 2 / (x ^ 2 - 1) - k * 4 ^ 2 ≤ 0
  have n1 := fun t : ℝ => show 0 ≤ t ^ 2 / (x ^ 2 - 1) by positivity
  --> n1 : ∀ (t : ℝ), 0 ≤ t ^ 2 / (x ^ 2 - 1)
  have n2 := fun t : ℝ => show 0 ≤ k * t ^ 2 by positivity
  --> n2 : ∀ (t : ℝ), 0 ≤ k * t ^ 2
  refine ⟨(leg μ x).re, (flux μ x).re, Complex.ext rfl ((sq_nonpos_iff _).1 ?_), Complex.ext rfl ((sq_nonpos_iff _).1 ?_),
    abs_le_of_sq_le_sq ?_ (by norm_num), abs_le_of_sq_le_sq ?_ (by positivity)⟩
  --> ⊢ (leg μ x).im ^ 2 ≤ 0
  · nlinarith only [a, n1 (flux μ x).im, k0]
  --> ⊢ (flux μ x).im ^ 2 ≤ 0
  · have : (flux μ x).im ^ 2 / (x ^ 2 - 1) ≤ 0 := by linarith [n2 (leg μ x).im]
    rwa [div_le_iff₀ P, zero_mul] at this
  --> ⊢ (leg μ x).re ^ 2 ≤ 4 ^ 2
  · nlinarith only [b, n1 (flux μ x).re, k0]
  --> ⊢ (flux μ x).re ^ 2 ≤ (5 * x) ^ 2
  · have : (flux μ x).re ^ 2 / (x ^ 2 - 1) ≤ 25 := by linarith [n2 (leg μ x).re]
    rw [div_le_iff₀ P] at this; /-> this : (flux μ x).re ^ 2 ≤ 25 * (x ^ 2 - 1) -/ linarith

/-- Continuous terms that grow at most geometrically, locally uniformly. -/
def Tame (t : ℕ → ℝ → ℂ) : Prop := (∀ n, ContinuousOn (t n) (Ici 1)) ∧
  ∀ B, ∃ C K : ℝ, 0 ≤ C ∧ 0 ≤ K ∧ ∀ n, ∀ x ∈ Icc 1 B, ‖t n x‖ ≤ C * K ^ n

lemma Tame.const (c : ℂ) : Tame fun _ _ => c := ⟨fun _ => continuousOn_const, fun _ => ⟨‖c‖, 1, by simp⟩⟩

lemma Tame.var : Tame fun _ x => x := ⟨fun _ => by fun_prop, fun B => ⟨|B|, 1, by simp, by simp, fun n x hx => by
  --> ⊢ ‖(fun x x_1 => ↑x_1) n x‖ ≤ |B| * 1 ^ n
  simpa using abs_le_abs_of_nonneg (zero_le_one.trans hx.1) hx.2⟩⟩

lemma Tame.index (τ : ℝ) : Tame fun n _ => node τ n := ⟨fun _ => continuousOn_const, fun _ => ⟨1 + |τ|, 2, by positivity, by simp, fun n _ _ => by
  --> ⊢ ‖(fun n x => node τ n) n x✝¹‖ ≤ (1 + |τ|) * 2 ^ n
  have : (n : ℝ) + 1 ≤ 2 ^ n := by exact_mod_cast n.lt_two_pow_self
  refine (norm_le_abs_re_add_abs_im _).trans ?_
  --> ⊢ |((fun n x => node τ n) n x✝¹).re| + |((fun n x => node τ n) n x✝¹).im| ≤ (1 + |τ|) * 2 ^ n
  simp; /-> ⊢ ↑n + |τ| ≤ (1 + |τ|) * 2 ^ n -/ nlinarith [abs_nonneg τ, n.cast_nonneg (α := ℝ)]⟩⟩

lemma Tame.legendre (τ : ℝ) (c : ℂ) : Tame fun n x => leg (node τ n - c) x := ⟨fun _ => leg_cont _, fun B =>
  ⟨Real.exp (|c.re| * Real.log (2 * B)) * |π - 0|, Real.exp (Real.log (2 * B)), by positivity, by positivity, fun n x hx => by
    --> ⊢ ‖(fun n x => leg (node τ n - c) x) n x‖ ≤ rexp (|c.re| * Real.log (2 * B)) * |π - 0| * rexp (Real.log (2 * B)) ^ n
    refine (intervalIntegral.norm_integral_le_of_norm_le_const fun φ _ => pw_le _ hx.1 hx.2 φ).trans ?_
    --> ⊢ rexp (|(node τ n - c).re| * Real.log (2 * B)) * |π - 0| ≤ …
    rw [mul_right_comm, ← Real.exp_nat_mul, ← Real.exp_add, ← add_mul]; gcongr
    --> ⊢ 0 ≤ Real.log (2 * B)
    · exact Real.log_nonneg (by linarith [hx.1, hx.2])
    --> ⊢ |(node τ n - c).re| ≤ |c.re| + ↑n
    · simpa [add_comm] using abs_sub (n : ℝ) c.re⟩⟩

lemma Tame.mul {s t : ℕ → ℝ → ℂ} (a : Tame s) (b : Tame t) : Tame fun n x => s n x * t n x := ⟨fun n => (a.1 n).mul (b.1 n), fun B => by
  --> ⊢ ∃ C K, 0 ≤ C ∧ 0 ≤ K ∧ ∀ (n : ℕ), ∀ x ∈ Icc 1 B, ‖(fun n x => s n x * t n x) n x‖ ≤ C * K ^ n
  obtain ⟨C, K, _, _, h⟩ := a.2 B; obtain ⟨D, L, _, _, k⟩ := b.2 B
  --> C K : ℝ;  left✝³ : 0 ≤ C;  left✝² : 0 ≤ K;  h : ∀ (n : ℕ), ∀ x ∈ Icc 1 B, ‖s n x‖ ≤ C * K ^ n
  --> D L : ℝ;  left✝¹ : 0 ≤ D;  left✝ : 0 ≤ L;  k : ∀ (n : ℕ), ∀ x ∈ Icc 1 B, ‖t n x‖ ≤ D * L ^ n
  exact ⟨C * D, K * L, by positivity, by positivity, fun n x hx => (norm_mul_le_of_le (h n x hx) (k n x hx)).trans_eq (by ring)⟩⟩

lemma Tame.add {s t : ℕ → ℝ → ℂ} (a : Tame s) (b : Tame t) : Tame fun n x => s n x + t n x := ⟨fun n => (a.1 n).add (b.1 n), fun B => by
  --> ⊢ ∃ C K, 0 ≤ C ∧ 0 ≤ K ∧ ∀ (n : ℕ), ∀ x ∈ Icc 1 B, ‖(fun n x => s n x + t n x) n x‖ ≤ C * K ^ n
  obtain ⟨C, K, _, _, h⟩ := a.2 B; obtain ⟨D, L, _, _, k⟩ := b.2 B
  --> C K : ℝ;  left✝³ : 0 ≤ C;  left✝² : 0 ≤ K;  h : ∀ (n : ℕ), ∀ x ∈ Icc 1 B, ‖s n x‖ ≤ C * K ^ n
  --> D L : ℝ;  left✝¹ : 0 ≤ D;  left✝ : 0 ≤ L;  k : ∀ (n : ℕ), ∀ x ∈ Icc 1 B, ‖t n x‖ ≤ D * L ^ n
  exact ⟨C + D, K + L, by positivity, by positivity, fun n x hx => (norm_add_le_of_le (h n x hx) (k n x hx)).trans (by rw [add_mul]; /-> n : ℕ;  x : ℝ;  hx : x ∈ Icc 1 B  ⊢ C * K ^ n + D * L ^ n ≤ C * (K + L) ^ n + D * (K + L) ^ n -/ gcongr <;> linarith)⟩⟩

lemma Tame.sub {s t : ℕ → ℝ → ℂ} (a : Tame s) (b : Tame t) : Tame fun n x => s n x - t n x := by
  simpa [sub_eq_add_neg] using a.add ((Tame.const (-1)).mul b)

section
variable {p κ l τ : ℝ} {g : ℕ → ℂ} (G : Coefficients p κ l τ g) {s t : ℕ → ℝ → ℂ}
include G

lemma Tame.major (a : Tame t) (B : ℝ) : ∃ m : ℕ → ℝ, Summable m ∧ ∀ n, ∀ x ∈ Icc 1 B, ‖g (n + 1) * t (n + 1) x‖ ≤ m n := by
  obtain ⟨C, K, _, K0, h⟩ := a.2 B
  --> C K : ℝ;  left✝ : 0 ≤ C;  K0 : 0 ≤ K;  h : ∀ (n : ℕ), ∀ x ∈ Icc 1 B, ‖t n x‖ ≤ C * K ^ n
  exact ⟨_, (summable_nat_add_iff 1).2 ((G.decay K K0).mul_left C), fun n x hx => (norm_mul_le_of_le le_rfl (h _ x hx)).trans_eq (by ring)⟩

lemma Tame.sum (a : Tame t) {x : ℝ} (h : 1 ≤ x) : Summable fun n => g (n + 1) * t (n + 1) x := by
  obtain ⟨m, sm, k⟩ := a.major G x
  --> m : ℕ → ℝ;  sm : Summable m;  k : ∀ (n : ℕ), ∀ x_1 ∈ Icc 1 x, ‖g (n + 1) * t (n + 1) x_1‖ ≤ m n
  exact sm.of_norm_bounded fun n => k n x ⟨h, le_rfl⟩

lemma Tame.cont (a : Tame t) : ContinuousOn (fun x => ∑' n, g (n + 1) * t (n + 1) x) (Ici 1) := fun x hx => by
  --> ⊢ ContinuousWithinAt (fun x => ∑' (n : ℕ), g (n + 1) * t (n + 1) x) (Ici 1) x
  obtain ⟨m, sm, k⟩ := a.major G (x + 1)
  --> m : ℕ → ℝ;  sm : Summable m;  k : ∀ (n : ℕ), ∀ x_1 ∈ Icc 1 (x + 1), ‖g (n + 1) * t (n + 1) x_1‖ ≤ m n
  exact (continuousOn_tsum (fun n => ((a.1 _).const_mul _).mono Icc_subset_Ici_self) sm k x ⟨hx, by simp⟩).mono_of_mem_nhdsWithin
    (inter_mem_nhdsWithin _ (Iic_mem_nhds (lt_add_one x)))

lemma Tame.deriv (a : Tame s) (b : Tame t) {k : ℝ → ℝ} (k0 : ∀ x, 1 < x → 0 < k x) (k1 : ∀ x y, 1 < x → x ≤ y → k x ≤ k y)
    (d : ∀ n x, 1 < x → HasDerivAt (s n) (t n x / k x) x) {x : ℝ} (h : 1 < x) :
    HasDerivAt (fun x => ∑' n, g (n + 1) * s (n + 1) x) ((∑' n, g (n + 1) * t (n + 1) x) / k x) x := by
  obtain ⟨m, sm, hm⟩ := b.major G (x + 1)
  --> m : ℕ → ℝ;  sm : Summable m;  hm : ∀ (n : ℕ), ∀ x_1 ∈ Icc 1 (x + 1), ‖g (n + 1) * t (n + 1) x_1‖ ≤ m n
  obtain ⟨c, c1, cx⟩ := exists_between h
  --> c : ℝ;  c1 : 1 < c;  cx : c < x
  rw [← tsum_div_const]
  --> ⊢ HasDerivAt … (∑' (x_1 : ℕ), g (x_1 + 1) * t (x_1 + 1) x / ↑(k x)) x
  refine hasDerivAt_tsum_of_isPreconnected (t := Ioo c (x + 1)) (g := fun n x => g (n + 1) * s (n + 1) x) (g' := fun n x => g (n + 1) * t (n + 1) x / k x)
    (sm.div_const (k c)) isOpen_Ioo isPreconnected_Ioo
    (fun n y hy => ((d _ y (c1.trans hy.1)).const_mul _).congr_deriv (by ring)) (fun n y hy => ?_) ⟨cx, by simp⟩ (a.sum G h.le) ⟨cx, by simp⟩
  --> n : ℕ;  y : ℝ;  hy : y ∈ Ioo c (x + 1)  ⊢ ‖g (n + 1) * t (n + 1) y / ↑(k y)‖ ≤ m n / k c
  have := hm n y ⟨(c1.trans hy.1).le, hy.2.le⟩
  --> this : ‖g (n + 1) * t (n + 1) y‖ ≤ m n
  rw [norm_div, Complex.norm_of_nonneg (k0 y (c1.trans hy.1)).le]
  --> ⊢ ‖g (n + 1) * t (n + 1) y‖ / k y ≤ m n / k c
  exact div_le_div₀ ((norm_nonneg _).trans this) this (k0 c c1) (k1 c y c1 hy.1.le)

/-- The Legendre series is an approximate radial eigenfunction if `g 0` is nearly real and the recurrence nearly closes. -/
theorem radSol_of_series {ε : ℝ} (B : Box p κ l τ) (ε1 : ε ≤ 1 / 1000000) (h0 : |(g 0).im| ≤ ε)
    (h1 : |(node τ 0 * (node τ 0 ^ 2 + l) * g 0 + 2 * p * (node τ 0 + 1 / 2) * (node τ 0 + 1 / 2 + κ) * g 1).im| ≤ ε)
    (big : 1 / 2 ≤ |(node τ 0 * g 0 + ∑' n, 2 * node τ (n + 1) * g (n + 1)).im|) :
    ∃ X u u', RadSol (p * κ) (p ^ 2) (l + 1 / 4 + p ^ 2) (100 * ε) X u u' := by
  obtain ⟨⟨p1, p2⟩, ⟨κ1, κ2⟩, ⟨l1, l2⟩, ⟨τ1, τ2⟩, ⟨R1, R2⟩, -⟩ := B.bounds
  --> p1 : 1.8685 ≤ p;  p2 : p ≤ 1.8686;  κ1 : 1.4448 ≤ κ;  κ2 : κ ≤ 1.4449;  l1 : -2.3804 ≤ l
  --> l2 : l ≤ -2.3803;  τ1 : 1.07 ≤ τ;  τ2 : τ ≤ 1.08;  R1 : 2.6996 ≤ p * κ;  R2 : p * κ ≤ 2.6998
  have ε0 : 0 ≤ ε := (abs_nonneg _).trans h0
  have tz := (Tame.const 2).mul (Tame.index τ)
  --> tz : Tame fun n x => 2 * node τ n
  have tμ := (Tame.index τ).sub (Tame.const (1 / 2))
  --> tμ : Tame fun n x => node τ n - 1 / 2
  have tL := Tame.legendre τ (1 / 2)
  --> tL : Tame fun n x => leg (node τ n - 1 / 2) x
  have tM : Tame fun n x => leg (node τ n - 1 / 2 - 1) x := by simpa only [sub_sub] using Tame.legendre τ (1 / 2 + 1)
  have tY := tz.mul tL
  --> tY : Tame fun n x => 2 * node τ n * leg (node τ n - 1 / 2) x
  have tF : Tame fun n x => 2 * node τ n * flux (node τ n - 1 / 2) x := tz.mul (tμ.mul ((Tame.var.mul tL).sub tM))
  have tD := tz.mul ((tμ.mul (tμ.add (.const 1))).mul tL)
  --> tD : Tame fun n x => 2 * node τ n * ((node τ n - 1 / 2) * (node τ n - 1 / 2 + 1) * leg (node τ n - 1 / 2) x)
  let Y := fun x => node τ 0 * g 0 * leg (node τ 0 - 1 / 2) x + ∑' n, g (n + 1) * (2 * node τ (n + 1) * leg (node τ (n + 1) - 1 / 2) x)
  let F := fun x => node τ 0 * g 0 * flux (node τ 0 - 1 / 2) x + ∑' n, g (n + 1) * (2 * node τ (n + 1) * flux (node τ (n + 1) - 1 / 2) x)
  have cY : ContinuousOn (fun x => (Y x).im) (Ici 1) := continuous_im.comp_continuousOn (((leg_cont _).const_mul _).add (tY.cont G))
  have cF : ContinuousOn (fun x => (F x).im) (Ici 1) := continuous_im.comp_continuousOn (((flux_cont _).const_mul _).add (tF.cont G))
  have F1 : (F 1).im = 0 := by simp [F, flux_one]
  have Y1 : 1 ≤ |(Y 1).im| := by
    have : Y 1 = π * (node τ 0 * g 0 + ∑' n, 2 * node τ (n + 1) * g (n + 1)) := by
      simp only [Y, leg_one, mul_add, ← tsum_mul_left]; /-> ⊢ node τ 0 * g 0 * ↑π + ∑' (n : ℕ), g (n + 1) * (2 * node τ (n + 1) * ↑π) = ↑π * (node τ 0 * g 0) + ∑' (x : ℕ), ↑π * (2 * node τ (x + 1) * g (x + 1)) -/ exact congrArg₂ _ (by ring) (tsum_congr fun n => by ring)
    rw [this, im_ofReal_mul, abs_mul, abs_of_pos Real.pi_pos]; /-> ⊢ 1 ≤ π * |(node τ 0 * g 0 + ∑' (n : ℕ), 2 * node τ (n + 1) * g (n + 1)).im| -/ nlinarith only [big, Real.pi_gt_three]
  have dY : ∀ x, 1 < x → HasDerivAt (fun x => (Y x).im) ((F x).im / (x ^ 2 - 1)) x := fun x hx => by
    --> x : ℝ;  hx : 1 < x  ⊢ HasDerivAt (fun x => (Y x).im) ((F x).im / (x ^ 2 - 1)) x
    rw [← div_ofReal_im]
    --> ⊢ HasDerivAt (fun x => (Y x).im) (F x / ↑(x ^ 2 - 1)).im x
    exact hasDeriv_im ((((leg_deriv _ hx).const_mul _).add (tY.deriv G tF (k := fun x => x ^ 2 - 1) (fun _ => xi_pos) (fun x y _ _ => by gcongr)
      (fun n x hx => ((leg_deriv _ hx).const_mul _).congr_deriv (mul_div_assoc _ _ _).symm) hx)).congr_deriv (by rw [← mul_div_assoc, ← add_div]))
  have dF : ∀ x, 1 < x → ∃ ρ, |ρ| ≤ 100 * ε * x ∧
      HasDerivAt (fun x => (F x).im) (2 * p * (F x).im - (2 * p * (κ - 1) * x + (l + 1 / 4)) * (Y x).im + ρ) x := fun x hx => by
    --> x : ℝ;  hx : 1 < x
    --> ⊢ ∃ ρ, |ρ| ≤ 100 * ε * x ∧ HasDerivAt (fun x => (F x).im) (2 * p * (F x).im - (2 * p * (κ - 1) * x + (l + 1 / 4)) * (Y x).im + ρ) x
    obtain ⟨L, U, eL, eU, bL, bU⟩ := conical τ1 τ2 hx
    --> L U : ℝ;  eL : leg (node τ 0 - 1 / 2) x = ↑L;  eU : flux (node τ 0 - 1 / 2) x = ↑U;  bL : |L| ≤ 4
    --> bU : |U| ≤ 5 * x
    have d : HasDerivAt F _ x := ((flux_deriv _ hx).const_mul _).add (tF.deriv G tD (k := fun _ => 1) (by simp) (by simp)
      (fun n x hx => ((flux_deriv _ hx).const_mul _).congr_deriv (by rw [ofReal_one, div_one])) hx)
    --> d : HasDerivAt F (node τ 0 * g 0 * ((node τ 0 - 1 / 2) * (node τ 0 - 1 / 2 + 1) * leg (node τ 0 - 1 / 2) x) + (∑' (n : ℕ), g (n + 1) * (2 * node τ (n + 1) * ((node τ (n + 1) - 1 / 2) * (node τ (n + 1) - 1 / 2 + 1) * leg (node τ (n + 1) - 1 / 2) x))) / ↑1) x
    let a := fun n => g n * (2 * p * (node τ n - 1 / 2) * (node τ n - 1 / 2 + κ) * leg (node τ n - 1 / 2 - 1) x)
    let b := fun n => g n * (2 * p * (node τ n - 1 / 2 + (1 - κ)) * (flux (node τ n - 1 / 2) x + (node τ n - 1 / 2 + 1) * (x * leg (node τ n - 1 / 2) x)))
    have sa : Summable fun n => a (n + 1) := ((((Tame.const (2 * p)).mul tμ).mul (tμ.add (.const κ))).mul tM).sum G hx.le
    have sb : Summable fun n => b (n + 1) := (((Tame.const (2 * p)).mul (tμ.add (.const (1 - κ)))).mul
      ((tμ.mul ((Tame.var.mul tL).sub tM)).add ((tμ.add (.const 1)).mul (Tame.var.mul tL)))).sum G hx.le
    have tel := (sa.hasSum.sub ((hasSum_nat_add_iff' 1).2 sa.hasSum)).add (((hasSum_nat_add_iff (f := b) 1).1 sb.hasSum).sub sb.hasSum)
    --> tel : HasSum (fun b_1 => a (b_1 + 1) - a (b_1 + 1 + 1) + (b b_1 - b (b_1 + 1))) (∑' (b : ℕ), a (b + 1) - (∑' (b : ℕ), a (b + 1) - ∑ i ∈ Finset.range 1, a (i + 1)) + (∑' (b_1 : ℕ), b (b_1 + 1) + ∑ i ∈ Finset.range 1, b i - ∑' (b_1 : ℕ), b (b_1 + 1)))
    have e := (((tD.sum G hx.le).hasSum.sub ((tF.sum G hx.le).hasSum.mul_left (2 * p : ℂ))).add
      ((tY.sum G hx.le).hasSum.mul_left (2 * p * (κ - 1) * x + (l + 1 / 4) : ℂ))).unique (tel.congr_fun fun n => by
        --> n : ℕ
        --> ⊢ g (n + 1) * (2 * node τ (n + 1) * ((node τ (n + 1) - 1 / 2) * (node τ (n + 1) - 1 / 2 + 1) * leg (node τ (n + 1) - 1 / 2) x)) - 2 * ↑p * (g (n + 1) * (2 * node τ (n + 1) * flux (node τ (n + 1) - 1 / 2) x)) + (2 * ↑p * (↑κ - 1) * ↑x + (↑l + 1 / 4)) * (g (n + 1) * (2 * node τ (n + 1) * leg (node τ (n + 1) - 1 / 2) x)) = a (n + 1) - a (n + 1 + 1) + (b n - b (n + 1))
        have r := G.rel n
        --> r : ↑p * (node τ (n + 1) + 1 / 2) * (node τ (n + 1) + 1 / 2 + ↑κ) * g (n + 2) = ↑p * (node τ (n + 1) - 1 / 2) * (node τ (n + 1) - 1 / 2 - ↑κ) * g n - node τ (n + 1) * (node τ (n + 1) ^ 2 + ↑l) * g (n + 1)
        simp only [a, b]
        rw [leg_rel (node τ n - 1 / 2) hx, show node τ (n + 1 + 1) - 1 / 2 - 1 = node τ (n + 1) - 1 / 2 by rw [node_succ τ (n + 1)]; /-> ⊢ node τ (n + 1) + 1 - 1 / 2 - 1 = node τ (n + 1) - 1 / 2 -/ ring,
          show node τ n - 1 / 2 + 1 = node τ (n + 1) - 1 / 2 by rw [node_succ]; ring, flux]
        generalize leg (node τ (n + 1) - 1 / 2) x = L
        --> eL : leg (node τ 0 - 1 / 2) x = ↑L✝;  bL : |L✝| ≤ 4;  L : ℂ  ⊢ (long)
        simp only [node_succ] at r ⊢
        --> r : ↑p * (node τ n + 1 + 1 / 2) * (node τ n + 1 + 1 / 2 + ↑κ) * g (n + 2) = ↑p * (node τ n + 1 - 1 / 2) * (node τ n + 1 - 1 / 2 - ↑κ) * g n - (node τ n + 1) * ((node τ n + 1) ^ 2 + ↑l) * g (n + 1)
        --> ⊢ (long)
        linear_combination 2 * L * r)
    refine ⟨(2 * p * (1 / 2 - κ) * U + 2 * p * (1 / 4 - τ ^ 2 - κ / 2) * (x * L)) * (g 0).im +
      L * (node τ 0 * (node τ 0 ^ 2 + l) * g 0 + 2 * p * (node τ 0 + 1 / 2) * (node τ 0 + 1 / 2 + κ) * g 1).im, ?_, (hasDeriv_im d).congr_deriv ?_⟩
    --> ⊢ |(2 * p * (1 / 2 - κ) * U + 2 * p * (1 / 4 - τ ^ 2 - κ / 2) * (x * L)) * (g 0).im + L * (node τ 0 * (node τ 0 ^ 2 + ↑l) * g 0 + 2 * ↑p * (node τ 0 + 1 / 2) * (node τ 0 + 1 / 2 + ↑κ) * g 1).im| ≤ 100 * ε * x
    · have c1 : |2 * p * (1 / 2 - κ)| ≤ 4 := abs_le.2 ⟨by linarith, by linarith⟩
      have c2 : |2 * p * (1 / 4 - τ ^ 2 - κ / 2)| ≤ 4 * 2 := by
        rw [abs_mul]; /-> ⊢ |2 * p| * |1 / 4 - τ ^ 2 - κ / 2| ≤ 4 * 2 -/ gcongr <;> rw [abs_le] <;> constructor <;> nlinarith only [p1, p2, τ1, τ2, κ1, κ2]
      simp only [← Real.norm_eq_abs] at c1 c2 bL bU h0 h1 ⊢
      --> h0 : ‖(g 0).im‖ ≤ ε
      --> h1 : ‖(node τ 0 * (node τ 0 ^ 2 + ↑l) * g 0 + 2 * ↑p * (node τ 0 + 1 / 2) * (node τ 0 + 1 / 2 + ↑κ) * g 1).im‖ ≤ ε
      --> bL : ‖L‖ ≤ 4;  bU : ‖U‖ ≤ 5 * x;  c1 : ‖2 * p * (1 / 2 - κ)‖ ≤ 4
      --> c2 : ‖2 * p * (1 / 4 - τ ^ 2 - κ / 2)‖ ≤ 4 * 2  ⊢ ‖…‖ ≤ 100 * ε * x
      refine (norm_add_le_of_le (norm_mul_le_of_le (norm_add_le_of_le (norm_mul_le_of_le c1 bU) (norm_mul_le_of_le c2
        (norm_mul_le_of_le (Real.norm_of_nonneg (by linarith)).le bL))) h0) (norm_mul_le_of_le bL h1)).trans ?_
      --> ⊢ (4 * (5 * x) + 4 * 2 * (x * 4)) * ε + 4 * ε ≤ 100 * ε * x
      nlinarith only [ε0, hx]
    · simp only [← im_ofReal_mul, ← sub_im, ← add_im]
      refine congrArg im ?_
      simp only [Finset.sum_range_one, a, b, zero_add, show node τ 1 = node τ 0 + 1 from node_succ τ 0,
        show node τ 0 + 1 - 1 / 2 - 1 = node τ 0 - 1 / 2 by ring, eL, eU, sub_sub_cancel, add_sub_cancel_left] at e
      have z : node τ 0 ^ 2 = -τ ^ 2 := by simp [node, mul_pow]
      simp only [Y, F, eL, eU]; push_cast; linear_combination e + 2 * g 0 * L * p * x * z
  have bY : ∃ C, 0 ≤ C ∧ ∀ x, 1 ≤ x → |(Y x).im| ≤ C * x ^ 6 := by
    obtain ⟨C, hC⟩ := G.mild
    --> C : ℝ
    --> hC : ∀ (w : ℝ), 0 < w → |(∑' (n : ℕ), node τ (n + 1) * g (n + 1) * cexp (node τ (n + 1) * ↑(Real.log w))).im| ≤ C * (w + 1) ^ 5
    have C0 : 0 ≤ C := nonneg_of_mul_nonneg_left ((abs_nonneg _).trans (hC 1 one_pos)) (by norm_num)
    refine ⟨‖node τ 0 * g 0‖ * 2 * π + 972 * C * π, by positivity, fun x hx => ?_⟩
    --> x : ℝ;  hx : 1 ≤ x  ⊢ |(Y x).im| ≤ (‖node τ 0 * g 0‖ * 2 * π + 972 * C * π) * x ^ 6
    have l2 : 0 ≤ Real.log (2 * x) := Real.log_nonneg (by linarith)
    have x2 : 0 < 2 * x := by linarith
    have bw : ∀ n φ, ‖pw (node τ n - 1 / 2) x φ‖ ≤ (2 * x) ^ (n + 1) := fun n φ => (pw_le _ hx le_rfl φ).trans (by
      --> n : ℕ;  φ : ℝ  ⊢ rexp (|(node τ n - 1 / 2).re| * Real.log (2 * x)) ≤ (2 * x) ^ (n + 1)
      rw [← Real.le_log_iff_exp_le (by positivity), Real.log_pow]; gcongr; /-> ⊢ |(node τ n - 1 / 2).re| ≤ ↑(n + 1) -/ exact (abs_sub _ _).trans (by norm_num))
    obtain ⟨D, K, _, _, hK⟩ := tz.2 x
    --> D K : ℝ;  left✝¹ : 0 ≤ D;  left✝ : 0 ≤ K
    --> hK : ∀ (n : ℕ), ∀ x_1 ∈ Icc 1 x, ‖(fun n x => 2 * node τ n) n x_1‖ ≤ D * K ^ n
    have hs := intervalIntegral.hasSum_integral_of_dominated_convergence (μ := volume) (a := 0) (b := π)
      (F := fun n φ => (g (n + 1) * (2 * node τ (n + 1) * pw (node τ (n + 1) - 1 / 2) x φ)).im)
      (f := fun φ => (∑' n, g (n + 1) * (2 * node τ (n + 1) * pw (node τ (n + 1) - 1 / 2) x φ)).im)
      (fun n _ => D * (2 * x) * (‖g (n + 1)‖ * (K * (2 * x)) ^ (n + 1)))
      (fun n => (continuous_im.comp (((pw_cont _ hx).const_mul _).const_mul _)).aestronglyMeasurable)
    have bd : ∀ n φ, ‖g (n + 1) * (2 * node τ (n + 1) * pw (node τ (n + 1) - 1 / 2) x φ)‖ ≤ D * (2 * x) * (‖g (n + 1)‖ * (K * (2 * x)) ^ (n + 1)) :=
      fun n φ => (norm_mul_le_of_le le_rfl (norm_mul_le_of_le (hK _ x ⟨hx, le_rfl⟩) (bw _ φ))).trans_eq (by ring)
    have sm := (summable_nat_add_iff 1).2 ((G.decay (K * (2 * x)) (by positivity)).mul_left (D * (2 * x)))
    --> sm : Summable fun n => D * (2 * x) * (‖g (n + 1)‖ * (K * (2 * x)) ^ (n + 1))
    have e := (hasSum_im (tY.sum G hx).hasSum).unique ((hs (fun n => .of_forall fun φ _ => (abs_im_le_norm _).trans (bd n φ))
      (.of_forall fun _ _ => sm) intervalIntegrable_const (.of_forall fun φ _ => hasSum_im (sm.of_norm_bounded (bd · φ)).hasSum)).congr_fun fun n => by
        --> n : ℕ
        --> ⊢ (g (n + 1) * (2 * node τ (n + 1) * leg (node τ (n + 1) - 1 / 2) x)).im = ∫ (t : ℝ) in 0..π, (g (n + 1) * (2 * node τ (n + 1) * pw (node τ (n + 1) - 1 / 2) x t)).im
        simp only [leg, ← intervalIntegral.integral_const_mul]
        --> ⊢ (∫ (x_1 : ℝ) in 0..π, g (n + 1) * (2 * node τ (n + 1) * pw (node τ (n + 1) - 1 / 2) x x_1)).im = …
        exact (imCLM.intervalIntegral_comp_comm (((pw_int _ hx).const_mul _).const_mul _)).symm)
    --> e : (∑' (b : ℕ), g (b + 1) * (2 * node τ (b + 1) * leg (node τ (b + 1) - 1 / 2) x)).im = ∫ (t : ℝ) in 0..π, (∑' (n : ℕ), g (n + 1) * (2 * node τ (n + 1) * pw (node τ (n + 1) - 1 / 2) x t)).im
    simp only [Y]; rw [add_im, e, add_mul]
    --> ⊢ |(node τ 0 * g 0 * leg (node τ 0 - 1 / 2) x).im + ∫ (t : ℝ) in 0..π, (∑' (n : ℕ), g (n + 1) * (2 * node τ (n + 1) * pw (node τ (n + 1) - 1 / 2) x t)).im| ≤ ‖node τ 0 * g 0‖ * 2 * π * x ^ 6 + 972 * C * π * x ^ 6
    refine (abs_add_le _ _).trans (add_le_add ((abs_im_le_norm _).trans ((norm_mul_le_of_le le_rfl
      (intervalIntegral.norm_integral_le_of_norm_le_const fun φ _ => bw 0 φ)).trans ?_))
      ((intervalIntegral.norm_integral_le_of_norm_le_const (E := ℝ) (C := 2 * (2 * x) * (C * (3 * x) ^ 5)) fun φ _ => ?_).trans_eq ?_))
    --> ⊢ ‖node τ 0 * g 0‖ * ((2 * x) ^ (0 + 1) * |π - 0|) ≤ ‖node τ 0 * g 0‖ * 2 * π * x ^ 6
    · grw [sub_zero, abs_of_pos Real.pi_pos, ← le_self_pow₀ hx (n := 6) (by norm_num)]; /-> ⊢ ‖node τ 0 * g 0‖ * ((2 * x) ^ (0 + 1) * π) ≤ ‖node τ 0 * g 0‖ * 2 * π * x -/ exact le_of_eq (by ring)
    --> φ : ℝ;  x✝ : φ ∈ uIoc 0 π
    --> ⊢ ‖(∑' (n : ℕ), g (n + 1) * (2 * node τ (n + 1) * pw (node τ (n + 1) - 1 / 2) x φ)).im‖ ≤ 2 * (2 * x) * (C * (3 * x) ^ 5)
    · obtain ⟨w0, w1, w2⟩ := lapl_bounds hx φ
      --> w0 : 0 < lapl x φ;  w1 : |Real.log (lapl x φ)| ≤ Real.log (2 * x);  w2 : lapl x φ ≤ 2 * x
      rw [tsum_congr (g := fun n => (2 * Real.exp (-Real.log (lapl x φ) / 2) : ℝ) * (node τ (n + 1) * g (n + 1) * exp (node τ (n + 1) * Real.log (lapl x φ))))
        fun n => by rw [pw, sub_mul, sub_eq_add_neg, exp_add]; push_cast; ring_nf, tsum_mul_left, im_ofReal_mul]
      --> ⊢ ‖2 * rexp (-Real.log (lapl x φ) / 2) * (∑' (x_1 : ℕ), node τ (x_1 + 1) * g (x_1 + 1) * cexp (node τ (x_1 + 1) * ↑(Real.log (lapl x φ)))).im‖ ≤ 2 * (2 * x) * (C * (3 * x) ^ 5)
      refine norm_mul_le_of_le ?_ ((hC _ w0).trans (by gcongr; /-> ⊢ lapl x φ + 1 ≤ 3 * x -/ linarith))
      --> ⊢ ‖2 * rexp (-Real.log (lapl x φ) / 2)‖ ≤ 2 * (2 * x)
      rw [Real.norm_of_nonneg (by positivity)]; gcongr
      --> ⊢ rexp (-Real.log (lapl x φ) / 2) ≤ 2 * x
      rw [← Real.le_log_iff_exp_le x2]; /-> ⊢ -Real.log (lapl x φ) / 2 ≤ Real.log (2 * x) -/ linarith [(abs_le.1 w1).1]
    --> ⊢ 2 * (2 * x) * (C * (3 * x) ^ 5) * |π - 0| = 972 * C * π * x ^ 6
    · rw [sub_zero, abs_of_pos Real.pi_pos]; /-> ⊢ 2 * (2 * x) * (C * (3 * x) ^ 5) * π = 972 * C * π * x ^ 6 -/ ring
  clear_value Y F
  choose! ρ bρ dF using dF
  --> ρ : ℝ → ℝ;  bρ : ∀ (x : ℝ), 1 < x → |ρ x| ≤ 100 * ε * x
  --> dF : ∀ (x : ℝ), 1 < x → HasDerivAt (fun x => (F x).im) (… + ρ x) x
  obtain ⟨C, C0, bY⟩ := bY
  --> C : ℝ;  C0 : 0 ≤ C;  bY : ∀ (x : ℝ), 1 ≤ x → |(Y x).im| ≤ C * x ^ 6
  have shrink : ∀ t, |t / (Y 1).im| ≤ |t| := fun t => by rw [abs_div]; /-> t : ℝ  ⊢ |t| / |(Y 1).im| ≤ |t| -/ exact div_le_self (abs_nonneg _) Y1
  refine radSol_of_ode (ρ := fun x => ρ x / (Y 1).im) B (by positivity) (by linarith) (cY.div_const (Y 1).im) (cF.div_const (Y 1).im)
    (div_self (abs_pos.1 (by linarith))) (by simp [F1]) ⟨20 * C + 1, 8, fun x hx => ?_⟩ (fun x hx => ((dY x hx).div_const _).congr_deriv (by ring))
    (fun x hx => ((dF x hx).div_const _).congr_deriv (by ring)) fun x hx => (shrink _).trans (bρ x hx)
  --> x : ℝ;  hx : 1 ≤ x
  --> ⊢ (fun x => |(F x).im / (Y 1).im| + x * |(Y x).im / (Y 1).im|) x ≤ (20 * C + 1) * x ^ 8
  dsimp only; grw [shrink, shrink, bY x hx]
  --> ⊢ |(F x).im| + x * (C * x ^ 6) ≤ (20 * C + 1) * x ^ 8
  rcases hx.eq_or_lt with rfl | h
  --> hx : 1 ≤ 1  ⊢ |(F 1).im| + 1 * (C * 1 ^ 6) ≤ (20 * C + 1) * 1 ^ 8
  · rw [F1]; simp; /-> ⊢ C ≤ 20 * C + 1 -/ linarith
  --> h : 1 < x
  obtain ⟨t, ⟨t1, t2⟩, e⟩ := exists_hasDerivAt_eq_slope (fun x => (F x).im - 2 * p * (x ^ 2 - 1) * (Y x).im)
    (fun x => ρ x - (2 * p * (κ + 1) * x + (l + 1 / 4)) * (Y x).im) h ((cF.sub (.mul (by fun_prop) cY)).mono Icc_subset_Ici_self) fun x hx =>
    ((dF x hx.1).sub ((((hasDerivAt_pow 2 x).sub_const 1).const_mul _).mul (dY x hx.1))).congr_deriv (by have := xi_pos hx.1; norm_num; field_simp; /-> hx✝ : 1 ≤ x✝;  h : 1 < x✝;  hx : x ∈ Ioo 1 x✝;  this : 0 < x ^ 2 - 1  ⊢ 2 * p * (F x).im * 4 - (2 * p * (κ - 1) * x * 4 + (l * 4 + 1)) * (Y x).im + 4 * ρ x - 2 * p * 4 * (2 * x * (Y x).im + (F x).im) = 4 * ρ x - (Y x).im * (2 * p * x * 4 * (κ + 1) + (l * 4 + 1)) -/ ring)
  --> t : ℝ
  --> e : ρ t - (2 * p * (κ + 1) * t + (l + 1 / 4)) * (Y t).im = ((F x).im - 2 * p * (x ^ 2 - 1) * (Y x).im - ((F 1).im - 2 * p * (1 ^ 2 - 1) * (Y 1).im)) / (x - 1)
  --> t1 : 1 < t;  t2 : t < x
  rw [eq_div_iff (by linarith), F1] at e
  --> e : (ρ t - …) * (x - 1) = … - (0 - 2 * p * (1 ^ 2 - 1) * (Y 1).im)
  rw [show (F x).im = (ρ t - (2 * p * (κ + 1) * t + (l + 1 / 4)) * (Y t).im) * (x - 1) + 2 * p * (x ^ 2 - 1) * (Y x).im by linarith only [e]]
  --> ⊢ |(ρ t - (2 * p * (κ + 1) * t + (l + 1 / 4)) * (Y t).im) * (x - 1) + 2 * p * (x ^ 2 - 1) * (Y x).im| + x * (C * x ^ 6) ≤ (20 * C + 1) * x ^ 8
  have a1 : ‖ρ t‖ ≤ x := (bρ t t1).trans (by nlinarith only [ε1, t1, t2])
  have a2 : ‖2 * p * (κ + 1) * t + (l + 1 / 4)‖ ≤ 10 * x := abs_le.2 (by constructor <;> nlinarith only [R1, R2, p1, p2, l1, l2, t1, t2])
  have a3 : ‖(Y t).im‖ ≤ C * x ^ 6 := (bY t t1.le).trans (by gcongr)
  have a4 : ‖x - 1‖ ≤ x := abs_le.2 ⟨by linarith, by linarith⟩
  have a5 : ‖2 * p * (x ^ 2 - 1)‖ ≤ 4 * x ^ 2 := abs_le.2 (by constructor <;> nlinarith only [p1, p2, xi_pos h])
  have := norm_add_le_of_le (norm_mul_le_of_le (norm_sub_le_of_le a1 (norm_mul_le_of_le a2 a3)) a4) (norm_mul_le_of_le (a₂ := (Y x).im) a5 (bY x hx))
  --> this : ‖(ρ t - (2 * p * (κ + 1) * t + (l + 1 / 4)) * (Y t).im) * (x - 1) + 2 * p * (x ^ 2 - 1) * (Y x).im‖ ≤ (x + 10 * x * (C * x ^ 6)) * x + 4 * x ^ 2 * (C * x ^ 6)
  rw [Real.norm_eq_abs] at this
  --> this : |(ρ t - (2 * p * (κ + 1) * t + (l + 1 / 4)) * (Y t).im) * (x - 1) + 2 * p * (x ^ 2 - 1) * (Y x).im| ≤ (x + 10 * x * (C * x ^ 6)) * x + 4 * x ^ 2 * (C * x ^ 6)
  linarith only [this, pow_le_pow_right₀ hx (show 2 ≤ 8 by norm_num), mul_le_mul_of_nonneg_left (pow_le_pow_right₀ hx (show 7 ≤ 8 by norm_num)) C0,
    show 0 ≤ C * x ^ 8 by positivity]

omit G in
lemma coefficient_sizes (B : Box p κ l τ) (n : ℕ) :
    ‖p * (node τ n - 1 / 2) * (node τ n - 1 / 2 - κ)‖ ≤ 2 * (n + 4) * (n + 4) ∧ ‖p * (node τ n + 1 / 2) * (node τ n + 1 / 2 + κ)‖ ≤ 2 * (n + 4) * (n + 4) ∧
    1 * 1 * 1 ≤ ‖p * (node τ n + 1 / 2) * (node τ n + 1 / 2 + κ)‖ ∧ ‖node τ n‖ ≤ n + 2 ∧ ‖(l : ℂ)‖ ≤ 3 := by
  obtain ⟨⟨p1, p2⟩, ⟨κ1, κ2⟩, ⟨l1, l2⟩, ⟨τ1, τ2⟩, -⟩ := B.bounds
  --> p1 : 1.8685 ≤ p;  p2 : p ≤ 1.8686;  κ1 : 1.4448 ≤ κ;  κ2 : κ ≤ 1.4449;  l1 : -2.3804 ≤ l
  --> l2 : l ≤ -2.3803;  τ1 : 1.07 ≤ τ;  τ2 : τ ≤ 1.08
  have aτ := abs_of_pos (show 0 < τ by linarith)
  --> aτ : |τ| = τ
  have z : ‖node τ n‖ ≤ n + 2 := (norm_le_abs_re_add_abs_im _).trans (by simp; /-> ⊢ |τ| ≤ 2 -/ linarith)
  have a : ‖(p : ℂ)‖ = p := Complex.norm_of_nonneg (by linarith)
  have b : ‖(κ : ℂ)‖ = κ := Complex.norm_of_nonneg (by linarith)
  have c : ‖(1 / 2 : ℂ)‖ ≤ 1 / 2 := by simp
  simp only [norm_mul, a]
  --> ⊢ p * ‖node τ n - 1 / 2‖ * ‖node τ n - 1 / 2 - ↑κ‖ ≤ 2 * (↑n + 4) * (↑n + 4) ∧ p * ‖node τ n + 1 / 2‖ * ‖node τ n + 1 / 2 + ↑κ‖ ≤ 2 * (↑n + 4) * (↑n + 4) ∧ 1 * 1 * 1 ≤ p * ‖node τ n + 1 / 2‖ * ‖node τ n + 1 / 2 + ↑κ‖ ∧ ‖node τ n‖ ≤ ↑n + 2 ∧ ‖↑l‖ ≤ 3
  refine ⟨?_, ?_, ?_, z, by rw [norm_real]; /-> ⊢ ‖l‖ ≤ 3 -/ exact abs_le.2 ⟨by linarith, by linarith⟩⟩
  --> ⊢ p * ‖node τ n - 1 / 2‖ * ‖node τ n - 1 / 2 - ↑κ‖ ≤ 2 * (↑n + 4) * (↑n + 4)
  · gcongr <;> linarith [norm_sub_le_of_le z c, norm_sub_le (node τ n - 1 / 2) κ]
  --> ⊢ p * ‖node τ n + 1 / 2‖ * ‖node τ n + 1 / 2 + ↑κ‖ ≤ 2 * (↑n + 4) * (↑n + 4)
  · gcongr <;> linarith [norm_add_le_of_le z c, norm_add_le (node τ n + 1 / 2) κ]
  --> ⊢ 1 * 1 * 1 ≤ p * ‖node τ n + 1 / 2‖ * ‖node τ n + 1 / 2 + ↑κ‖
  · gcongr
    --> ⊢ 1 ≤ p
    · linarith
    --> ⊢ 1 ≤ ‖node τ n + 1 / 2‖
    all_goals exact le_trans (by simp; linarith) (im_le_norm _)

/-- The series doesn't vanish at `ξ = 1`, because its first terms `h` don't. -/
lemma series_at_one {h : ℕ → ℂ} (B : Box p κ l τ) (h0 : ‖g 0 - h 0‖ ≤ 1 / 10 ^ 50) (h1 : ‖g 1 - h 1‖ ≤ 1 / 10 ^ 50)
    (rel : ∀ n, p * (node τ (n + 1) + 1 / 2) * (node τ (n + 1) + 1 / 2 + κ) * h (n + 2) =
      p * (node τ (n + 1) - 1 / 2) * (node τ (n + 1) - 1 / 2 - κ) * h n - node τ (n + 1) * (node τ (n + 1) ^ 2 + l) * h (n + 1))
    (last : ‖h 10‖ ≤ 0.001) (big : 1 ≤ |(node τ 0 * h 0 + ∑ n ∈ Finset.range 10, 2 * node τ (n + 1) * h (n + 1)).im|) :
    1 / 2 ≤ |(node τ 0 * g 0 + ∑' n, 2 * node τ (n + 1) * g (n + 1)).im| := by
  have near : ∀ n ≤ 9, ‖g n - h n‖ ≤ 10000 ^ n / 10 ^ 50 ∧ ‖g (n + 1) - h (n + 1)‖ ≤ 10000 ^ n / 10 ^ 50 := fun n hn => by
    --> n : ℕ;  hn : n ≤ 9
    --> ⊢ ‖g n - h n‖ ≤ 10000 ^ n / 10 ^ 50 ∧ ‖g (n + 1) - h (n + 1)‖ ≤ 10000 ^ n / 10 ^ 50
    induction n with
    --> hn : 0 ≤ 9  ⊢ ‖g 0 - h 0‖ ≤ 10000 ^ 0 / 10 ^ 50 ∧ ‖g (0 + 1) - h (0 + 1)‖ ≤ 10000 ^ 0 / 10 ^ 50
    | zero => rw [pow_zero]; /-> ⊢ ‖g 0 - h 0‖ ≤ 1 / 10 ^ 50 ∧ ‖g (0 + 1) - h (0 + 1)‖ ≤ 1 / 10 ^ 50 -/ exact ⟨h0, h1⟩
    | succ n ih =>
      --> ih : n ≤ 9 → ‖g n - h n‖ ≤ 10000 ^ n / 10 ^ 50 ∧ ‖g (n + 1) - h (n + 1)‖ ≤ 10000 ^ n / 10 ^ 50
      --> hn : n + 1 ≤ 9
      --> ⊢ ‖g (n + 1) - h (n + 1)‖ ≤ 10000 ^ (n + 1) / 10 ^ 50 ∧ ‖g (n + 1 + 1) - h (n + 1 + 1)‖ ≤ 10000 ^ (n + 1) / 10 ^ 50
      obtain ⟨i0, i1⟩ := ih (by omega)
      --> i0 : ‖g n - h n‖ ≤ 10000 ^ n / 10 ^ 50;  i1 : ‖g (n + 1) - h (n + 1)‖ ≤ 10000 ^ n / 10 ^ 50
      obtain ⟨a, -, c, z, hl⟩ := coefficient_sizes B (n + 1)
      --> a : ‖↑p * (node τ (n + 1) - 1 / 2) * (node τ (n + 1) - 1 / 2 - ↑κ)‖ ≤ 2 * (↑(n + 1) + 4) * (↑(n + 1) + 4)
      --> c : 1 * 1 * 1 ≤ ‖↑p * (node τ (n + 1) + 1 / 2) * (node τ (n + 1) + 1 / 2 + ↑κ)‖
      --> z : ‖node τ (n + 1)‖ ≤ ↑(n + 1) + 2;  hl : ‖↑l‖ ≤ 3
      have n9 : ((n + 1 : ℕ) : ℝ) ≤ 9 := by exact_mod_cast hn
      replace a : _ ≤ (2 * 13 * 13 : ℝ) := a.trans (by gcongr <;> linarith)
      --> a : ‖↑p * (node τ (n + 1) - 1 / 2) * (node τ (n + 1) - 1 / 2 - ↑κ)‖ ≤ 2 * 13 * 13
      replace z : _ ≤ (11 : ℝ) := z.trans (by linarith)
      --> z : ‖node τ (n + 1)‖ ≤ 11
      have k := norm_sub_le_of_le (norm_mul_le_of_le a i0) (norm_mul_le_of_le (norm_mul_le_of_le z (norm_add_le_of_le (norm_mul_le_of_le z z) hl)) i1)
      --> k : ‖↑p * (node τ (n + 1) - 1 / 2) * (node τ (n + 1) - 1 / 2 - ↑κ) * (g n - h n) - node τ (n + 1) * (node τ (n + 1) * node τ (n + 1) + ↑l) * (g (n + 1) - h (n + 1))‖ ≤ 2 * 13 * 13 * (10000 ^ n / 10 ^ 50) + 11 * (11 * 11 + 3) * (10000 ^ n / 10 ^ 50)
      have pos : (0 : ℝ) ≤ 10000 ^ n := by positivity
      rw [pow_succ (10000 : ℝ)]
      --> ⊢ ‖g (n + 1) - h (n + 1)‖ ≤ 10000 ^ n * 10000 / 10 ^ 50 ∧ ‖g (n + 1 + 1) - h (n + 1 + 1)‖ ≤ 10000 ^ n * 10000 / 10 ^ 50
      refine ⟨by linarith, (le_mul_of_one_le_left (norm_nonneg _) (le_trans (by simp) c)).trans (le_of_eq_of_le ?_ (k.trans (by norm_num; /-> ⊢ 338 * (10000 ^ n / 100000000000000000000000000000000000000000000000000) + 1364 * (10000 ^ n / 100000000000000000000000000000000000000000000000000) ≤ 10000 ^ n * 10000 / 100000000000000000000000000000000000000000000000000 -/ linarith only [pos])))⟩
      --> ⊢ ‖↑p * (node τ (n + 1) + 1 / 2) * (node τ (n + 1) + 1 / 2 + ↑κ)‖ * ‖g (n + 1 + 1) - h (n + 1 + 1)‖ = ‖↑p * (node τ (n + 1) - 1 / 2) * (node τ (n + 1) - 1 / 2 - ↑κ) * (g n - h n) - node τ (n + 1) * (node τ (n + 1) * node τ (n + 1) + ↑l) * (g (n + 1) - h (n + 1))‖
      rw [← norm_mul]; congr 1; /-> ⊢ … * (g (n + 1 + 1) - h (n + 1 + 1)) = … -/ linear_combination G.rel n - rel n
  have sm : Summable fun n : ℕ => ‖g (n + 10)‖ := (summable_nat_add_iff (f := fun n => ‖g n‖) 10).2 (by simpa using G.decay 1 zero_le_one)
  have sm1 := (summable_nat_add_iff 1).2 sm
  --> sm1 : Summable fun n => ‖g (n + 1 + 10)‖
  have sm2 := (summable_nat_add_iff 1).2 sm1
  --> sm2 : Summable fun n => ‖g (n + 1 + 1 + 10)‖
  have step : ∀ n : ℕ, (n + 13) * ‖g (n + 1 + 10)‖ ≤ 5 * (‖g (n + 10)‖ + ‖g (n + 1 + 1 + 10)‖) := fun n => by
    --> n : ℕ  ⊢ (↑n + 13) * ‖g (n + 1 + 10)‖ ≤ 5 * (‖g (n + 10)‖ + ‖g (n + 1 + 1 + 10)‖)
    obtain ⟨a, b, -, -, hl⟩ := coefficient_sizes B (n + 10 + 1)
    --> a : ‖↑p * (node τ (n + 10 + 1) - 1 / 2) * (node τ (n + 10 + 1) - 1 / 2 - ↑κ)‖ ≤ 2 * (↑(n + 10 + 1) + 4) * (↑(n + 10 + 1) + 4)
    --> b : ‖↑p * (node τ (n + 10 + 1) + 1 / 2) * (node τ (n + 10 + 1) + 1 / 2 + ↑κ)‖ ≤ 2 * (↑(n + 10 + 1) + 4) * (↑(n + 10 + 1) + 4)
    --> hl : ‖↑l‖ ≤ 3
    have k := norm_sub_le_of_le (norm_mul_le_of_le a (le_refl ‖g (n + 10)‖)) (norm_mul_le_of_le b (le_refl ‖g (n + 10 + 2)‖))
    --> k : ‖↑p * (node τ (n + 10 + 1) - 1 / 2) * (node τ (n + 10 + 1) - 1 / 2 - ↑κ) * g (n + 10) - ↑p * (node τ (n + 10 + 1) + 1 / 2) * (node τ (n + 10 + 1) + 1 / 2 + ↑κ) * g (n + 10 + 2)‖ ≤ 2 * (↑(n + 10 + 1) + 4) * (↑(n + 10 + 1) + 4) * ‖g (n + 10)‖ + 2 * (↑(n + 10 + 1) + 4) * (↑(n + 10 + 1) + 4) * ‖g (n + 10 + 2)‖
    have z := re_le_norm (node τ (n + 10 + 1))
    --> z : (node τ (n + 10 + 1)).re ≤ ‖node τ (n + 10 + 1)‖
    rw [node_re] at z
    --> z : ↑(n + 10 + 1) ≤ ‖node τ (n + 10 + 1)‖
    rw [G.rel, sub_sub_cancel, norm_mul, norm_mul] at k
    --> k : ‖node τ (n + 10 + 1)‖ * ‖node τ (n + 10 + 1) ^ 2 + ↑l‖ * ‖g (n + 10 + 1)‖ ≤ …
    grw [← z, ← norm_sub_le_norm_add, norm_pow, ← z, hl] at k
    --> k : ↑(n + 10 + 1) * (↑(n + 10 + 1) ^ 2 - 3) * ‖g (n + 10 + 1)‖ ≤ …
    push_cast at k
    --> k : (↑n + 10 + 1) * ((↑n + 10 + 1) ^ 2 - 3) * ‖g (n + 10 + 1)‖ ≤ 2 * (↑n + 10 + 1 + 4) * (↑n + 10 + 1 + 4) * ‖g (n + 10)‖ + 2 * (↑n + 10 + 1 + 4) * (↑n + 10 + 1 + 4) * ‖g (n + 10 + 2)‖
    have n0 := n.cast_nonneg (α := ℝ)
    --> n0 : 0 ≤ ↑n
    have : 2 * ((n : ℝ) + 15) ^ 2 * (n + 13) ≤ 5 * (n + 11) * ((n + 11) ^ 2 - 3) := by linarith [pow_nonneg n0 2, pow_nonneg n0 3]
    refine le_of_mul_le_mul_left (a := 2 * ((n : ℝ) + 15) ^ 2) ?_ (by positivity)
    --> ⊢ 2 * (↑n + 15) ^ 2 * ((↑n + 13) * ‖g (n + 1 + 10)‖) ≤ 2 * (↑n + 15) ^ 2 * (5 * …)
    linarith only [k, mul_le_mul_of_nonneg_right this (norm_nonneg (g (n + 10 + 1)))]
  have S := (sm.hasSum.add sm2.hasSum).mul_left 5
  --> S : HasSum (fun i => 5 * (‖g (i + 10)‖ + ‖g (i + 1 + 1 + 10)‖)) (5 * (∑' (b : ℕ), ‖g (b + 10)‖ + ∑' (b : ℕ), ‖g (b + 1 + 1 + 10)‖))
  have t1 := hasSum_le (fun n => le_trans (by gcongr; simp) (step n)) (sm1.hasSum.mul_left 13) S
  --> t1 : 13 * ∑' (b : ℕ), ‖g (b + 1 + 10)‖ ≤ 5 * (∑' (b : ℕ), ‖g (b + 10)‖ + ∑' (b : ℕ), ‖g (b + 1 + 1 + 10)‖)
  have t2 := tsum_of_norm_bounded (f := fun n => 2 * node τ (n + 10 + 1) * g (n + 10 + 1)) (S.mul_left 2) fun n => by
    --> n : ℕ  ⊢ ‖2 * node τ (n + 10 + 1) * g (n + 10 + 1)‖ ≤ 2 * (5 * (‖g (n + 10)‖ + ‖g (n + 1 + 1 + 10)‖))
    grw [← step n, norm_mul, norm_mul, (coefficient_sizes B _).2.2.2.1]; simp; /-> ⊢ 2 * (↑n + 10 + 1 + 2) * ‖g (n + 10 + 1)‖ ≤ 2 * ((↑n + 13) * ‖g (n + 1 + 10)‖) -/ linarith
  --> t2 : ‖∑' (i : ℕ), 2 * node τ (i + 10 + 1) * g (i + 10 + 1)‖ ≤ 2 * (5 * (∑' (b : ℕ), ‖g (b + 10)‖ + ∑' (b : ℕ), ‖g (b + 1 + 1 + 10)‖))
  have e1 := sm.tsum_eq_zero_add; have e2 := sm1.tsum_eq_zero_add
  --> e1 : ∑' (b : ℕ), ‖g (b + 10)‖ = ‖g (0 + 10)‖ + ∑' (b : ℕ), ‖g (b + 1 + 10)‖
  --> e2 : ∑' (b : ℕ), ‖g (b + 1 + 10)‖ = ‖g (0 + 1 + 10)‖ + ∑' (b : ℕ), ‖g (b + 1 + 1 + 10)‖
  have s : Summable fun n => 2 * node τ (n + 1) * g (n + 1) := (((Tame.const 2).mul (Tame.index τ)).sum G le_rfl).congr fun n => mul_comm _ _
  have t3 := norm_sum_le_of_le (Finset.range 10) (f := fun n => 2 * node τ (n + 1) * (g (n + 1) - h (n + 1))) (n := fun _ => 0.001) fun n hn => by
    --> n : ℕ;  hn : n ∈ Finset.range 10  ⊢ ‖2 * node τ (n + 1) * (g (n + 1) - h (n + 1))‖ ≤ 1e-3
    have n9 : n ≤ 9 := by simp at hn; /-> hn : n < 10 -/ omega
    grw [norm_mul, norm_mul, (coefficient_sizes B _).2.2.2.1, (near n n9).2, pow_le_pow_right₀ (show (1 : ℝ) ≤ 10000 by norm_num) n9, n9]; /-> ⊢ ‖2‖ * (↑(9 + 1) + 2) * (10000 ^ 9 / 10 ^ 50) ≤ 1e-3 -/ norm_num
  --> t3 : ‖∑ b ∈ Finset.range 10, 2 * node τ (b + 1) * (g (b + 1) - h (b + 1))‖ ≤ ∑ b ∈ Finset.range 10, 1e-3
  have t4 := (abs_im_le_norm _).trans (norm_add_le_of_le (norm_add_le_of_le (norm_mul_le_of_le (coefficient_sizes B 0).2.2.2.1 h0) t3) t2)
  --> t4 : |(node τ 0 * (g 0 - h 0) + ∑ b ∈ Finset.range 10, 2 * node τ (b + 1) * (g (b + 1) - h (b + 1)) + ∑' (i : ℕ), 2 * node τ (i + 10 + 1) * g (i + 10 + 1)).im| ≤ (↑0 + 2) * (1 / 10 ^ 50) + ∑ b ∈ Finset.range 10, 1e-3 + 2 * (5 * (∑' (b : ℕ), ‖g (b + 10)‖ + ∑' (b : ℕ), ‖g (b + 1 + 1 + 10)‖))
  rw [← s.sum_add_tsum_nat_add 10]
  --> ⊢ 1 / 2 ≤ |(node τ 0 * g 0 + (∑ i ∈ Finset.range 10, 2 * node τ (i + 1) * g (i + 1) + ∑' (i : ℕ), 2 * node τ (i + 10 + 1) * g (i + 10 + 1))).im|
  simp only [mul_sub, Finset.sum_sub_distrib, add_im, sub_im, Finset.sum_const, Finset.card_range, nsmul_eq_mul, Nat.cast_zero, Nat.cast_ofNat, abs_le] at t4 big ⊢
  --> big : 1 ≤ |(node τ 0 * h 0).im + (∑ n ∈ Finset.range 10, 2 * node τ (n + 1) * h (n + 1)).im|
  --> ⊢ 1 / 2 ≤ |(node τ 0 * g 0).im + ((∑ i ∈ Finset.range 10, 2 * node τ (i + 1) * g (i + 1)).im + (∑' (i : ℕ), …).im)|
  have g10 : ‖g (0 + 10)‖ ≤ 0.002 := by linarith [(near 9 le_rfl).2, norm_sub_norm_le (g (9 + 1)) (h (9 + 1))]
  have := norm_nonneg (g (0 + 1 + 10))
  --> this : 0 ≤ ‖g (0 + 1 + 10)‖
  rw [le_abs] at big ⊢
  --> big : 1 ≤ … ∨ 1 ≤ -((node τ 0 * h 0).im + (∑ n ∈ Finset.range 10, 2 * node τ (n + 1) * h (n + 1)).im)
  --> ⊢ 1 / 2 ≤ … ∨ 1 / 2 ≤ -((node τ 0 * g 0).im + ((∑ i ∈ Finset.range 10, 2 * node τ (i + 1) * g (i + 1)).im + (∑' (i : ℕ), 2 * node τ (i + 10 + 1) * g (i + 10 + 1)).im))
  exact big.imp (fun k => by linarith) fun k => by linarith

end

end TwoCentre
end

/-! ## All distances -/
noncomputable section
namespace TwoCentre

lemma BirmanSchwinger.mono {R s t : ℝ} (h : BirmanSchwinger R s) (k : s ≤ t) : BirmanSchwinger R t := fun a ha ψ h1 h2 =>
  (h a ha ψ h1 h2).trans (add_le_add le_rfl (mul_le_mul_of_nonneg_right k (integral_nonneg fun _ => sq_nonneg _)))

lemma BirmanSchwinger.chord {R₁ s₁ R₂ s₂ R s : ℝ} (h₁ : BirmanSchwinger R₁ s₁) (h₂ : BirmanSchwinger R₂ s₂) (lt : R₁ < R₂)
    (l : R₁ ≤ R) (r : R ≤ R₂) (k : (R₂ - R) * s₁ + (R - R₁) * s₂ ≤ (R₂ - R₁) * s) : BirmanSchwinger R s := fun a ha ψ h1 h2 =>
  le_of_mul_le_mul_left (by
    --> ⊢ (R₂ - R₁) * (R * (a * ∫ (x : Conf), coulomb a x * ψ x ^ 2)) ≤ (R₂ - R₁) * ((2 * a ^ 2 * ∫ (x : Fin 1 → Space), kinetic ψ x) + s * ∫ (x : Conf), ψ x ^ 2)
    linarith [mul_le_mul_of_nonneg_left (h₁ a ha ψ h1 h2) (sub_nonneg.2 r), mul_le_mul_of_nonneg_left (h₂ a ha ψ h1 h2) (sub_nonneg.2 l),
      mul_le_mul_of_nonneg_right k (show 0 ≤ ∫ x, ψ x ^ 2 from integral_nonneg fun _ => sq_nonneg _)]) (sub_pos.2 lt)

lemma rad_simple {R p θ A : ℝ} (h : θ ^ 2 ≤ 4 * (p * θ - R + p)) (k : A ≤ p ^ 2 - 2 * R + 2 * p - θ) : Rad R (p ^ 2) A := by
  refine rad_of_test (fun x => (x - 1) * (2 * p - θ + p * (x - 1))) (by fun_prop) (by simp) fun x hx => ⟨_, hasDeriv_shifted _ _ x, ?_⟩
  --> x : ℝ;  hx : 1 < x
  --> ⊢ 0 ≤ p ^ 2 * x ^ 2 - 2 * R * x - A + (2 * p - θ + 2 * p * (x - 1)) - ((x - 1) * (2 * p - θ + p * (x - 1))) ^ 2 / (x ^ 2 - 1)
  have P := xi_pos hx
  --> P : 0 < x ^ 2 - 1
  have t := sub_nonneg.2 hx.le
  --> t : 0 ≤ x - 1
  rw [sub_nonneg, div_le_iff₀ P]
  --> ⊢ … ≤ (p ^ 2 * x ^ 2 - 2 * R * x - A + (2 * p - θ + 2 * p * (x - 1))) * (x ^ 2 - 1)
  linarith [mul_le_mul_of_nonneg_left k P.le, mul_le_mul_of_nonneg_left h (mul_nonneg t P.le), mul_nonneg (sq_nonneg θ) (pow_nonneg t 3)]

def poly0 (t : ℝ) : List ℝ → ℝ
  | [] => 0
  | c :: l => c + t * poly0 t l
def poly1 (t : ℝ) : List ℝ → ℝ
  | [] => 0
  | _ :: l => poly0 t l + t * poly1 t l
def poly2 (t : ℝ) : List ℝ → ℝ
  | [] => 0
  | _ :: l => 2 * poly1 t l + t * poly2 t l

lemma ang_of_poly {s A : ℝ} (c : List ℝ) (h : ∀ t, 0 ≤ t → t ≤ 1 → 0 < poly0 t c ∧
    2 * (1 - 3 * t) * poly1 t c + 4 * t * (1 - t) * poly2 t c ≤ (A - s * t) * poly0 t c) : Ang s A := by
  refine ang_of_even (fun t => 2 * (poly1 t c / poly0 t c)) fun t h0 h1 => ?_
  --> t : ℝ;  h0 : 0 ≤ t;  h1 : 0 ≤ 1 - t
  --> ⊢ ∃ w', HasDerivAt (fun t => 2 * (poly1 t c / poly0 t c)) w' t ∧ ric t (2 * (poly1 t c / poly0 t c)) w' ≤ A - s * t
  have d : ∀ c, HasDerivAt (poly0 · c) (poly1 t c) t ∧ HasDerivAt (poly1 · c) (poly2 t c) t := fun c => by
    --> h : ∀ (t : ℝ), 0 ≤ t → t ≤ 1 → 0 < poly0 t c✝ ∧ 2 * (1 - 3 * t) * poly1 t c✝ + 4 * t * (1 - t) * poly2 t c✝ ≤ (A - s * t) * poly0 t c✝
    --> ⊢ HasDerivAt (fun x => poly0 x c) (poly1 t c) t ∧ HasDerivAt (fun x => poly1 x c) (poly2 t c) t
    induction c with
    --> h : ∀ (t : ℝ), 0 ≤ t → t ≤ 1 → 0 < poly0 t c ∧ 2 * (1 - 3 * t) * poly1 t c + 4 * t * (1 - t) * poly2 t c ≤ (A - s * t) * poly0 t c
    --> ⊢ HasDerivAt (fun x => poly0 x []) (poly1 t []) t ∧ HasDerivAt (fun x => poly1 x []) (poly2 t []) t
    | nil => exact ⟨hasDerivAt_const _ _, hasDerivAt_const _ _⟩
    --> h : ∀ (t : ℝ), 0 ≤ t → t ≤ 1 → 0 < poly0 t c ∧ 2 * (1 - 3 * t) * poly1 t c + 4 * t * (1 - t) * poly2 t c ≤ (A - s * t) * poly0 t c
    --> a : ℝ;  l : List ℝ
    --> ih : HasDerivAt (fun x => poly0 x l) (poly1 t l) t ∧ HasDerivAt (fun x => poly1 x l) (poly2 t l) t
    --> ⊢ HasDerivAt (fun x => poly0 x (a :: l)) (poly1 t (a :: l)) t ∧ HasDerivAt (fun x => poly1 x (a :: l)) (poly2 t (a :: l)) t
    | cons a l ih => exact ⟨(((hasDerivAt_id' t).fun_mul ih.1).const_add a).congr_deriv (by simp [poly1]),
        (ih.1.fun_add ((hasDerivAt_id' t).fun_mul ih.2)).congr_deriv (by simp only [poly2]; /-> ⊢ poly1 t l + (1 * poly1 t l + t * poly2 t l) = 2 * poly1 t l + t * poly2 t l -/ ring)⟩
  obtain ⟨pos, le⟩ := h t h0 (by linarith)
  --> pos : 0 < poly0 t c
  --> le : 2 * (1 - 3 * t) * poly1 t c + 4 * t * (1 - t) * poly2 t c ≤ (A - s * t) * poly0 t c
  exact ⟨_, ((d c).2.div (d c).1 pos.ne').const_mul 2, le_of_eq_of_le (by rw [ric]; field_simp; ring) ((div_le_iff₀ pos).2 le)⟩

lemma point0 : BirmanSchwinger 0 (0 ^ 2) :=
  separate (rad_simple (θ := 0) (A := 0) (by norm_num) (by norm_num)) (ang_of_poly [1] fun t _ _ => by simp [poly0, poly1, poly2])

lemma point1 : BirmanSchwinger (3/5) ((549/1000) ^ 2) :=
  separate (rad_simple (θ := 243/2500) (A := 102201/1000000) (by norm_num) (by norm_num)) (ang_of_poly [39683619681467, 2019607827867, 30280854267] fun t h0 h1 => by
    --> ⊢ 0 < poly0 t [39683619681467, 2019607827867, 30280854267] ∧ 2 * (1 - 3 * t) * poly1 t [39683619681467, 2019607827867, 30280854267] + 4 * t * (1 - t) * poly2 t [39683619681467, 2019607827867, 30280854267] ≤ (102201 / 1000000 - (549 / 1000) ^ 2 * t) * poly0 t [39683619681467, 2019607827867, 30280854267]
    simp only [poly0, poly1, poly2]
    --> ⊢ 0 < 39683619681467 + t * (2019607827867 + t * (30280854267 + t * 0)) ∧ 2 * (1 - 3 * t) * (2019607827867 + t * (30280854267 + t * 0) + t * (30280854267 + t * 0 + t * (0 + t * 0))) + 4 * t * (1 - t) * (2 * (30280854267 + t * 0 + t * (0 + t * 0)) + t * (2 * (0 + t * 0) + t * (2 * 0 + t * 0))) ≤ … * (39683619681467 + t * (2019607827867 + t * (30280854267 + t * 0)))
    exact ⟨by positivity, by linarith only [pow_le_one₀ (n := 3) h0 h1]⟩)

lemma point2 : BirmanSchwinger (7/5) ((1123/1000) ^ 2) :=
  separate (rad_simple (θ := 131/500) (A := 445129/1000000) (by norm_num) (by norm_num)) (ang_of_poly [332752346747987430868471342881, 74006609424027036110063566881, 4778209190710608876107790881, 145307398558340270604014881, 2529519606990845542238881] fun t h0 h1 => by
    simp only [poly0, poly1, poly2]
    exact ⟨by positivity, by linarith only [pow_le_one₀ (n := 5) h0 h1]⟩)

lemma point3 : BirmanSchwinger (19/10) ((1429/1000) ^ 2) := …  -- left out, as it's much like another proof

lemma point4 : BirmanSchwinger (11/5) ((8/5) ^ 2) := …  -- left out, as it's much like another proof

lemma point5 : BirmanSchwinger (16/5) ((2129/1000) ^ 2) := …  -- left out, as it's much like another proof

lemma point6 : BirmanSchwinger (18/5) ((2329/1000) ^ 2) := …  -- left out, as it's much like another proof

lemma point7 : BirmanSchwinger (23/5) ((141/50) ^ 2) := …  -- left out, as it's much like another proof

lemma point8 : BirmanSchwinger (13/2) ((749/200) ^ 2) := …  -- left out, as it's much like another proof

lemma point9 : BirmanSchwinger (93/10) ((1027/200) ^ 2) := …  -- left out, as it's much like another proof

lemma point10 : BirmanSchwinger (64/5) ((1377/200) ^ 2) := …  -- left out, as it's much like another proof

lemma point11 : BirmanSchwinger (82/5) ((869/100) ^ 2) := …  -- left out, as it's much like another proof

lemma point12 : BirmanSchwinger (20) ((1049/100) ^ 2) :=
  separate (rad_simple (θ := 9271/10000) (A := 90093/1000) (by norm_num) (by norm_num)) (ang_of_poly [24444285497188991345770168911037450171699980966066171744999987744930000000000000, 804720108058945937055708704743849539769627942638200222499881499588001000000000000, 6219843143597422133575544383413606808703664568035712986270344982371575700000000000, 19873657001508459271450950545409017888313623583935131116451729331380676490000000000, 34656050228472896771837574087311460095188917154279225249731623101346451293000000000, 38117821620801847192900868371363484798640413086111135964858756028538750560100000000, 28890560975946390926563860747773272452983016765838137531920380990787352885570000000, 16017999556694383719776644710604906231764168268782564653605650109394643231649000000, 6782372175491038505919803116952135198980450354455253903200868508392613671049300000, 2265448415429643633207272249696452772452535808765052153047323471263428697112010000, 611977604578919947653063582153591356047381316230068670876482236626985916835757000, 136093770722414468605416889020885807043988294566357582482369424280507158232524900, 24968237800020650185997985037296150724062807421839512435775080182940508125184930, 3468667674550907972336880736608671147568459429612384066497158036794658970785201] fun t h0 h1 => by
    simp only [poly0, poly1, poly2]
    exact ⟨by positivity, by linarith only [pow_le_one₀ (n := 14) h0 h1]⟩)

lemma short_distances {R : ℝ} (h0 : 0 ≤ R) (h1 : R ≤ 2.2) : BirmanSchwinger R (R ^ 2 / 4 + 0.618 * R) := by
  rcases le_total R (3/5) with _ | _
  --> h✝ : R ≤ 3 / 5
  · exact point0.chord point1 (by norm_num) (by linarith) (by linarith) (by linarith [sq_nonneg (R - 0)])
  --> h✝ : 3 / 5 ≤ R
  rcases le_total R (7/5) with _ | _
  --> h✝ : R ≤ 7 / 5
  · exact point1.chord point2 (by norm_num) (by linarith) (by linarith) (by linarith [sq_nonneg (R - 1163/1000)])
  --> h✝ : 7 / 5 ≤ R
  rcases le_total R (19/10) with _ | _
  --> h✝ : R ≤ 19 / 10
  · exact point2.chord point3 (by norm_num) (by linarith) (by linarith) (by linarith [sq_nonneg (R - 236/125)])
  --> h✝ : 19 / 10 ≤ R
  exact point3.chord point4 (by norm_num) (by linarith) (by linarith) (by linarith [sq_nonneg (R - 11/5)])

lemma long_distances {R : ℝ} (h0 : 3.2 ≤ R) (h1 : R ≤ 20) : BirmanSchwinger R (R ^ 2 / 4 + 0.618 * R) := …  -- left out, as it's much like another proof

lemma far_distances {R : ℝ} (h : 20 ≤ R) : BirmanSchwinger R (R ^ 2 / 4 + 0.618 * R) := by
  obtain ⟨p, rfl⟩ : ∃ p, R = 2 * p - 1.2 := ⟨R / 2 + 0.6, by ring⟩
  --> ⊢ BirmanSchwinger (2 * p - 1.2) ((2 * p - 1.2) ^ 2 / 4 + 0.618 * (2 * p - 1.2))
  have p0 : 0 < p := by linarith
  refine (separate (rad_simple (p := p) (θ := 1) (A := p ^ 2 - 2 * p + 1.4) (by linarith) (by linarith)) ?_).mono (by linarith)
  --> ⊢ Ang (p ^ 2) (p ^ 2 - 2 * p + 1.4)
  let k := fun x => 1.4 * p / (p * x + 1.4)
  refine ang_of_test (fun x => (1 - x) * (p * (1 + x) - k x)) (by norm_num [k]) (by simp) fun x h0 h1 => ?_
  --> x : ℝ;  h0 : 0 ≤ x;  h1 : 0 ≤ 1 - x
  --> ⊢ ∃ u', HasDerivAt (fun x => (1 - x) * (p * (1 + x) - k x)) u' x ∧ (0 < 1 - x ^ 2 → u' + ((1 - x) * (p * (1 + x) - k x)) ^ 2 / (1 - x ^ 2) ≤ p ^ 2 - 2 * p + 1.4 - p ^ 2 * x ^ 2)
  have den : 0 < p * x + 1.4 := by positivity
  have dk : HasDerivAt k (-k x ^ 2 * 5 / 7) x :=
    ((hasDerivAt_const x _).div (((hasDerivAt_id' x).const_mul p).add_const _) den.ne').congr_deriv (by simp only [k]; field_simp; /-> ⊢ (0 * (p * x + 1.4) - p ^ 2 * 1.4) * 7 = -(p ^ 2 * 1.4 ^ 2 * 5) -/ ring)
  refine ⟨_, ((hasDerivAt_id' x).const_sub 1).fun_mul ((((hasDerivAt_id' x).const_add 1).const_mul p).fun_sub dk), fun P => ?_⟩
  --> P : 0 < 1 - x ^ 2
  --> ⊢ -1 * (p * (1 + x) - k x) + (1 - x) * (p * 1 - -k x ^ 2 * 5 / 7) + … ≤ p ^ 2 - 2 * p + 1.4 - p ^ 2 * x ^ 2
  have k1 : 1.23 ≤ k x := (le_div_iff₀ den).2 (by nlinarith)
  have k2 : k x ≤ p := (div_le_iff₀ den).2 (by nlinarith [mul_nonneg p0.le h0])
  have k3 : k x * x ≤ 1.4 := by simp only [k]; rw [div_mul_eq_mul_div, div_le_iff₀ den]; /-> ⊢ 1.4 * p * x ≤ 1.4 * (p * x + 1.4) -/ linarith
  generalize k x = y at k1 k2 k3
  --> y : ℝ;  k1 : 1.23 ≤ y;  k2 : y ≤ p;  k3 : y * x ≤ 1.4
  --> ⊢ -1 * (p * (1 + x) - y) + (1 - x) * (p * 1 - -y ^ 2 * 5 / 7) + ((1 - x) * (p * (1 + x) - y)) ^ 2 / (1 - x ^ 2) ≤ p ^ 2 - 2 * p + 1.4 - p ^ 2 * x ^ 2
  have q : 2 * p + y - 2 * p * y + 12 / 7 * y ^ 2 ≤ 0 := by
    rcases le_total y 10.6 with a | a
    --> a : y ≤ 10.6
    · linarith [mul_nonneg (sub_nonneg.2 k1) (sub_nonneg.2 a), mul_nonneg (sub_nonneg.2 k1) (sub_nonneg.2 h)]
    --> a : 10.6 ≤ y
    · linarith [mul_nonneg (sub_nonneg.2 k1) (sub_nonneg.2 k2), sq_nonneg (y - 10.6)]
  have : ((1 - x) * (p * (1 + x) - y)) ^ 2 / (1 - x ^ 2) ≤ (1 - x) * (p ^ 2 * (1 + x) - 2 * p * y + y ^ 2) :=
    (div_le_iff₀ P).2 (by linarith [mul_nonneg h0 (sq_nonneg ((1 - x) * y))])
  linarith [mul_le_mul_of_nonneg_left q h1]

/-- The separated equations have positive solutions with residual `ε`, at a threshold energy that belongs to `1 / Z ≈ b`. -/
structure Solved (b ε p κ l τ : ℝ) : Prop where
  box : Box p κ l τ
  rad : ∃ X u u', RadSol (p * κ) (p ^ 2) (l + 1 / 4 + p ^ 2) ε X u u'
  ang : ∃ Y w w', AngSol (p ^ 2) (l + 1 / 4 + p ^ 2) ε Y w w'
  par : |b * p * (4 - κ ^ 2) - 2 * κ| ≤ ε

lemma Solved.near {b ε p κ l τ : ℝ} (S : Solved b ε p κ l τ) (b0 : 0.8 ≤ b) : |(p * κ) ^ 2 / 4 + b⁻¹ * (p * κ) / 2 - p ^ 2| + ε ≤ 2 * ε := by
  obtain ⟨⟨p1, p2⟩, -⟩ := S.box.bounds
  --> p1 : 1.8685 ≤ p;  p2 : p ≤ 1.8686
  have : |p / (4 * b)| ≤ 1 := by rw [abs_of_pos (by positivity), div_le_one] <;> linarith
  rw [abs_sub_comm, show p ^ 2 - ((p * κ) ^ 2 / 4 + b⁻¹ * (p * κ) / 2) = p / (4 * b) * (b * p * (4 - κ ^ 2) - 2 * κ) by field_simp; ring, abs_mul]
  --> ⊢ |p / (4 * b)| * |b * p * (4 - κ ^ 2) - 2 * κ| + ε ≤ 2 * ε
  grw [this, S.par]; /-> ⊢ 1 * ε + ε ≤ 2 * ε -/ linarith

theorem bracket {b ε η p κ l τ p' κ' l' τ' lo hi : ℝ} (S : Solved b ε p κ l τ) (S' : Solved b ε p' κ' l' τ') (hb : |b - 0.80862| ≤ 0.00001)
    (ε0 : 0 < ε) (δ0 : 0 < p' * κ' - p * κ) (δη : p' * κ' - p * κ ≤ η) (εη : 4 * ε ≤ η * (p' * κ' - p * κ)) (η1 : η ≤ 0.00001)
    (hA : |(l' + p' ^ 2 - l - p ^ 2) / (p' * κ' - p * κ) - 0.8854| ≤ 0.0001) (hlo : lo ≤ b - (1000 * η) ^ 2) (hhi : b + (1000 * η) ^ 2 ≤ hi) :
    Claim lo ∧ ¬Claim hi := by
  obtain ⟨b1, b2⟩ := abs_le.1 hb
  --> b1 : -1e-5 ≤ b - 0.80862;  b2 : b - 0.80862 ≤ 1e-5
  have b0 : 0 < b := by linarith
  obtain ⟨-, -, ⟨l1, l2⟩, -, ⟨R1, R2⟩, s1, s2⟩ := S.box.bounds
  --> l1 : -2.3804 ≤ l;  l2 : l ≤ -2.3803;  R1 : 2.6996 ≤ p * κ;  R2 : p * κ ≤ 2.6998;  s1 : 3.4914 ≤ p ^ 2
  --> s2 : p ^ 2 ≤ 3.4915
  obtain ⟨X, u, u', U⟩ := S.rad; obtain ⟨X', v, v', V⟩ := S'.rad
  --> X u u' : ℝ → ℝ;  U : RadSol (p * κ) (p ^ 2) (l + 1 / 4 + p ^ 2) ε X u u';  X' v v' : ℝ → ℝ
  --> V : RadSol (p' * κ') (p' ^ 2) (l' + 1 / 4 + p' ^ 2) ε X' v v'
  obtain ⟨Y, w, w', W⟩ := S.ang; obtain ⟨Y', y, y', W'⟩ := S'.ang
  --> Y w w' : ℝ → ℝ;  W : AngSol (p ^ 2) (l + 1 / 4 + p ^ 2) ε Y w w';  Y' y y' : ℝ → ℝ
  --> W' : AngSol (p' ^ 2) (l' + 1 / 4 + p' ^ 2) ε Y' y y'
  have n := S.near (by linarith); have n' := S'.near (by linarith)
  --> n : |(p * κ) ^ 2 / 4 + b⁻¹ * (p * κ) / 2 - p ^ 2| + ε ≤ 2 * ε
  --> n' : |(p' * κ') ^ 2 / 4 + b⁻¹ * (p' * κ') / 2 - p' ^ 2| + ε ≤ 2 * ε
  replace U := U.move n; replace V := V.move n'; replace W := W.move n; replace W' := W'.move n'
  --> U : RadSol (p * κ) ((p * κ) ^ 2 / 4 + b⁻¹ * (p * κ) / 2) (l + 1 / 4 + p ^ 2) (2 * ε) X u u'
  --> V : RadSol (p' * κ') ((p' * κ') ^ 2 / 4 + b⁻¹ * (p' * κ') / 2) (l' + 1 / 4 + p' ^ 2) (2 * ε) X' v v'
  --> W : AngSol ((p * κ) ^ 2 / 4 + b⁻¹ * (p * κ) / 2) (l + 1 / 4 + p ^ 2) (2 * ε) Y w w'
  --> W' : AngSol ((p' * κ') ^ 2 / 4 + b⁻¹ * (p' * κ') / 2) (l' + 1 / 4 + p' ^ 2) (2 * ε) Y' y y'
  clear S S' n'
  have Zb := inv_mul_cancel₀ b0.ne'
  --> Zb : b⁻¹ * b = 1
  generalize b⁻¹ = Z₀ at *; generalize p * κ = R at *
  --> Z₀ : ℝ
  --> V : RadSol (p' * κ') ((p' * κ') ^ 2 / 4 + Z₀ * (p' * κ') / 2) (l' + 1 / 4 + p' ^ 2) (2 * ε) X' v v'
  --> W' : AngSol ((p' * κ') ^ 2 / 4 + Z₀ * (p' * κ') / 2) (l' + 1 / 4 + p' ^ 2) (2 * ε) Y' y y'
  --> Zb : Z₀ * b = 1;  R : ℝ;  δ0 : 0 < p' * κ' - R;  δη : p' * κ' - R ≤ η;  εη : 4 * ε ≤ η * (p' * κ' - R)
  --> hA : |(l' + p' ^ 2 - l - p ^ 2) / (p' * κ' - R) - 0.8854| ≤ 1e-4;  R1 : 2.6996 ≤ R;  R2 : R ≤ 2.6998
  --> n : |R ^ 2 / 4 + Z₀ * R / 2 - p ^ 2| + ε ≤ 2 * ε
  --> U : RadSol R (R ^ 2 / 4 + Z₀ * R / 2) (l + 1 / 4 + p ^ 2) (2 * ε) X u u'
  --> W : AngSol (R ^ 2 / 4 + Z₀ * R / 2) (l + 1 / 4 + p ^ 2) (2 * ε) Y w w'
  have Z1 : 1.2366 ≤ Z₀ := le_of_mul_le_mul_right (by linarith) b0
  have Z2 : Z₀ ≤ 1.2367 := le_of_mul_le_mul_right (by linarith) b0
  generalize hδ : p' * κ' - R = δ at *
  --> δ : ℝ;  hδ : p' * κ' - R = δ;  δ0 : 0 < δ;  δη : δ ≤ η;  εη : 4 * ε ≤ η * δ
  --> hA : |(l' + p' ^ 2 - l - p ^ 2) / δ - 0.8854| ≤ 1e-4
  generalize eA : (l' + p' ^ 2 - l - p ^ 2) / δ = A' at hA
  --> A' : ℝ;  eA : (l' + p' ^ 2 - l - p ^ 2) / δ = A';  hA : |A' - 0.8854| ≤ 1e-4
  rw [div_eq_iff δ0.ne'] at eA
  --> eA : l' + p' ^ 2 - l - p ^ 2 = A' * δ
  rw [show p' * κ' = R + δ by linarith, show l' + 1 / 4 + p' ^ 2 = l + 1 / 4 + p ^ 2 + δ * A' by linarith,
    show (R + δ) ^ 2 / 4 + Z₀ * (R + δ) / 2 = R ^ 2 / 4 + Z₀ * R / 2 + δ * (R / 2 + Z₀ / 2 + δ / 4) by ring] at V W'
  --> W' : AngSol (R ^ 2 / 4 + Z₀ * R / 2 + δ * (R / 2 + Z₀ / 2 + δ / 4)) (l + 1 / 4 + p ^ 2 + δ * A') (2 * ε) Y' y y'
  --> V : RadSol (R + δ) (R ^ 2 / 4 + Z₀ * R / 2 + δ * (R / 2 + Z₀ / 2 + δ / 4)) (l + 1 / 4 + p ^ 2 + δ * A') (2 * ε) X' v v'
  have η0 := δ0.trans_le δη
  --> η0 : 0 < η
  have ε1 : 4 * ε ≤ η ^ 2 := by nlinarith only [εη, δη, η0]
  have η2 : η ^ 2 ≤ 0.00001 ^ 2 := by gcongr
  constructor
  --> ⊢ Claim lo
  · intro Z r Z0 hZ r0
    --> Z r : ℝ;  Z0 : 0 < Z;  hZ : 1 / Z ≤ lo;  r0 : 0 < r
    --> ⊢ TotalEnergyAtLeast 1 1 [(Z, !₂[0, 0, -r / 2]), (Z, !₂[0, 0, r / 2])] (-Z ^ 2 / 2)
    have big : Z₀ + (1000 * η) ^ 2 ≤ Z := by
      have := (div_le_iff₀ Z0).1 (hZ.trans hlo)
      --> this : 1 ≤ (b - (1000 * η) ^ 2) * Z
      have Z3 : b ≤ Z := by nlinarith only [this, b2, Z0, sq_nonneg η]
      exact le_of_mul_le_mul_right (by nlinarith only [this, Zb, Z3, sq_nonneg η]) b0
    suffices BirmanSchwinger (Z * r) ((Z * r) ^ 2 / 4 + Z * (Z * r) / 2) from (birmanSchwinger_principle r0).2 (this _ (half_pos r0))
    --> ⊢ BirmanSchwinger (Z * r) ((Z * r) ^ 2 / 4 + Z * (Z * r) / 2)
    have x0 := mul_pos Z0 r0
    --> x0 : 0 < Z * r
    generalize Z * r = x at x0
    --> x : ℝ;  x0 : 0 < x  ⊢ BirmanSchwinger x (x ^ 2 / 4 + Z * x / 2)
    have le : x ^ 2 / 4 + 0.618 * x ≤ x ^ 2 / 4 + Z * x / 2 := by nlinarith only [x0, big, Z1, sq_nonneg η]
    rcases le_total x 2.2 with x1 | x1
    --> x1 : x ≤ 2.2
    · exact (short_distances x0.le x1).mono le
    --> x1 : 2.2 ≤ x
    rcases le_total 3.2 x with x2 | x2
    --> x2 : 3.2 ≤ x
    · exact ((le_total x 20).elim (long_distances x2) far_distances).mono le
    --> x2 : x ≤ 3.2
    have st : Step δ (2 * ε) η (R / 2 + Z₀ / 2 + δ / 4) A' := ⟨δ0, δη, by linarith, η1, abs_le.2 ⟨by linarith, by linarith⟩, by linarith⟩
    have m0 : |x - R| ≤ √((x - R) ^ 2 + (1000 * η) ^ 2) := Real.abs_le_sqrt (le_add_of_nonneg_right (sq_nonneg _))
    have m1 : √((x - R) ^ 2 + (1000 * η) ^ 2) ≤ 0.51 := Real.sqrt_le_iff.2 ⟨by norm_num, by
      --> ⊢ (x - R) ^ 2 + (1000 * η) ^ 2 ≤ 0.51 ^ 2
      linarith [sq_le_sq' (a := x - R) (b := 0.501) (by linarith) (by linarith)]⟩
    have m2 : 1000 * η ≤ √((x - R) ^ 2 + (1000 * η) ^ 2) := Real.le_sqrt_of_sq_le (le_add_of_nonneg_left (sq_nonneg _))
    have := separate (radial_local st U V m0 m1 m2) (angular_local st W W'
      (by have := abs_le.1 (le_sub_iff_add_le.2 n); exact abs_le.2 ⟨by linarith, by linarith⟩) (abs_le.2 ⟨by linarith, by linarith⟩) m0 m1 m2)
    --> this : BirmanSchwinger (R + (x - R)) (R ^ 2 / 4 + Z₀ * R / 2 + (x - R) * (R / 2 + Z₀ / 2 + δ / 4 - δ / 4) + √((x - R) ^ 2 + (1000 * η) ^ 2) ^ 2 / 4)
    rw [Real.sq_sqrt (by positivity), add_sub_cancel] at this
    --> this : BirmanSchwinger x (… + ((x - R) ^ 2 + (1000 * η) ^ 2) / 4)
    exact this.mono (by linarith only [mul_le_mul_of_nonneg_left big x0.le, mul_le_mul_of_nonneg_left x1 (sq_nonneg η), sq_nonneg η])
  --> ⊢ ¬Claim hi
  · intro claim
    --> claim : Claim hi  ⊢ False
    have R0 : 0 < R := by linarith
    obtain ⟨σ, σ0, hσ⟩ : ∃ σ, 0 < σ ∧ σ * R = 80 * ε := ⟨80 * ε / R, by positivity, by field_simp⟩
    have σ1 : σ ≤ 40 * ε := by nlinarith only [hσ, σ0, R1]
    have Z0 : 1 ≤ Z₀ - σ := by linarith
    have r0 : 0 < R / (Z₀ - σ) := by positivity
    obtain ⟨ψ, h1, h2, lt⟩ := trial (half_pos r0) (radial_negative U (by positivity) (by linarith) (by linarith)) (angular_negative W (by positivity))
    --> ψ : Conf → ℝ;  h1 : ContDiff ℝ (↑⊤) ψ;  h2 : HasCompactSupport ψ
    --> lt : (2 * (R / (Z₀ - σ) / 2) ^ 2 * ∫ (x : Fin 1 → Space), kinetic ψ x) + (R ^ 2 / 4 + Z₀ * R / 2 - 20 * (2 * ε)) * ∫ (x : Conf), ψ x ^ 2 < R * (R / (Z₀ - σ) / 2 * ∫ (x : Conf), coulomb (R / (Z₀ - σ) / 2) x * ψ x ^ 2)
    have := (birmanSchwinger_principle r0).1 (claim (Z₀ - σ) _ (by positivity) (le_trans ((div_le_iff₀ (by positivity)).2 (by
      --> ⊢ 1 ≤ (b + (1000 * η) ^ 2) * (Z₀ - σ)
      linarith [mul_le_mul_of_nonneg_left Z0 (sq_nonneg η), mul_le_mul_of_nonneg_left b2 σ0.le])) hhi) r0) ψ h1 h2
    --> this : (Z₀ - σ) * (R / (Z₀ - σ)) * (R / (Z₀ - σ) / 2 * ∫ (x : Conf), coulomb (R / (Z₀ - σ) / 2) x * ψ x ^ 2) ≤ (2 * (R / (Z₀ - σ) / 2) ^ 2 * ∫ (x : Fin 1 → Space), kinetic ψ x) + (((Z₀ - σ) * (R / (Z₀ - σ))) ^ 2 / 4 + (Z₀ - σ) * ((Z₀ - σ) * (R / (Z₀ - σ))) / 2) * ∫ (x : Conf), ψ x ^ 2
    rw [mul_div_cancel₀ _ (by positivity), show R ^ 2 / 4 + (Z₀ - σ) * R / 2 = R ^ 2 / 4 + Z₀ * R / 2 - 20 * (2 * ε) by linarith only [hσ]] at this
    --> this : R * … ≤ … + (R ^ 2 / 4 + Z₀ * R / 2 - 20 * (2 * ε)) * ∫ (x : Conf), ψ x ^ 2
    exact lt.not_ge this

end TwoCentre
end

/-! ## From the three matrix products to approximate eigenfunctions -/
noncomputable section
namespace TwoCentre
open Complex
open scoped Real

/-- `a / b` is within `ε` of 1, on a logarithmic scale. -/
def Near (ε : ℝ) (a b : ℂ) : Prop := ∃ δ, ‖δ‖ ≤ ε ∧ a = b * exp δ

section
variable {ε ε' : ℝ} {a b c d : ℂ}

lemma Near.refl (a : ℂ) : Near 0 a a := ⟨0, by simp, by simp⟩
lemma Near.symm : Near ε a b → Near ε b a := fun ⟨δ, h, e⟩ => ⟨-δ, by simpa, by simp [e, exp_neg]⟩
lemma Near.trans : Near ε a b → Near ε' b c → Near (ε + ε') a c := fun ⟨δ, h, e⟩ ⟨δ', h', e'⟩ =>
  ⟨δ + δ', norm_add_le_of_le h h', by rw [e, e', exp_add]; /-> ⊢ c * cexp δ' * cexp δ = c * (cexp δ * cexp δ') -/ ring⟩
lemma Near.mul : Near ε a b → Near ε' c d → Near (ε + ε') (a * c) (b * d) := fun ⟨δ, h, e⟩ ⟨δ', h', e'⟩ =>
  ⟨δ + δ', norm_add_le_of_le h h', by rw [e, e', exp_add]; /-> ⊢ b * cexp δ * (d * cexp δ') = b * d * (cexp δ * cexp δ') -/ ring⟩
lemma Near.mono : Near ε a b → ε ≤ ε' → Near ε' a b := fun ⟨δ, h, e⟩ k => ⟨δ, h.trans k, e⟩
lemma Near.congr (h : Near ε a b) (k : ε ≤ ε') (e : a = c) (e' : b = d) : Near ε' c d := e ▸ e' ▸ h.mono k
lemma near_exp (h : ‖a - b‖ ≤ ε) : Near ε (exp a) (exp b) := ⟨a - b, h, by rw [← exp_add, add_sub_cancel]⟩

lemma near_of_le (h : ‖a - b‖ ≤ ε * ‖b‖) (ε0 : 0 ≤ ε) (ε1 : ε ≤ 1 / 2) : Near (2 * ε) a b := by
  rcases eq_or_ne b 0 with rfl | hb
  --> h : ‖a - 0‖ ≤ ε * ‖0‖  ⊢ Near (2 * ε) a 0
  · exact ⟨0, by simpa, by simpa using h⟩
  --> hb : b ≠ 0
  have k : ‖(a - b) / b‖ ≤ ε := by rwa [norm_div, div_le_iff₀ (norm_pos_iff.2 hb)]
  refine ⟨log (1 + (a - b) / b), (norm_log_one_add_half_le_self (k.trans ε1)).trans (by linarith), ?_⟩
  --> ⊢ a = b * cexp (log (1 + (a - b) / b))
  rw [exp_log fun e => by rw [eq_neg_of_add_eq_zero_right e] at k; simp at k; linarith]; field_simp; /-> ⊢ a = b + (a - b) -/ ring

lemma Near.le (h : Near ε a b) (ε1 : ε ≤ 1) : ‖a - b‖ ≤ 2 * ε * ‖b‖ := by
  obtain ⟨δ, h, rfl⟩ := h
  --> δ : ℂ;  h : ‖δ‖ ≤ ε  ⊢ ‖b * cexp δ - b‖ ≤ 2 * ε * ‖b‖
  grw [← mul_sub_one, norm_mul, norm_exp_sub_one_le (h.trans ε1), h, mul_comm]

lemma Near.log (h : Near ε (exp a) (exp b)) (ε1 : ε ≤ 1) (k : |(a - b).im| ≤ 1) : ‖a - b‖ ≤ ε := by
  obtain ⟨δ, h, e⟩ := h
  --> δ : ℂ;  h : ‖δ‖ ≤ ε;  e : cexp a = cexp b * cexp δ
  have := abs_le.1 k; have := abs_le.1 ((abs_im_le_norm δ).trans h); have := Real.pi_gt_three
  --> this✝¹ : -1 ≤ (a - b).im ∧ (a - b).im ≤ 1;  this✝ : -ε ≤ δ.im ∧ δ.im ≤ ε;  this : 3 < π
  rwa [exp_inj_of_neg_pi_lt_of_le_pi (x := a - b) (y := δ) (by linarith) (by linarith) (by linarith) (by linarith) (by simp [exp_sub, e])]

lemma near_of_series {N : ℕ} {Q S : ℕ → ℂ} {x E : ℂ} (ε0 : 0 ≤ ε) (ε1 : ε ≤ 1 / 2)
    (step : ∀ n < N, Q n = (n + 1) * Q (n + 1) ∧ S n = (n + 1) * Q (n + 1) + x * S (n + 1)) (last : S N = 0)
    (hQ : ‖Q 0 - 1‖ ≤ ε) (hS : ‖S 0 - E‖ ≤ ε * ‖E‖) (x0 : 0 ≤ x.re) (x1 : 2 * ‖x‖ ≤ N) (x2 : ‖x‖ ^ N / N.factorial * 2 ≤ ε) :
    Near (6 * ε) E (exp x) := by
  have key : ∀ n ≤ N, Q 0 = n.factorial * Q n ∧ S 0 = Q 0 * ∑ k ∈ Finset.range n, x ^ k / k.factorial + x ^ n * S n := fun n hn => by
    --> n : ℕ;  hn : n ≤ N
    --> ⊢ Q 0 = ↑n.factorial * Q n ∧ S 0 = Q 0 * ∑ k ∈ Finset.range n, x ^ k / ↑k.factorial + x ^ n * S n
    induction n with
    --> hn : 0 ≤ N
    --> ⊢ Q 0 = ↑(Nat.factorial 0) * Q 0 ∧ S 0 = Q 0 * ∑ k ∈ Finset.range 0, x ^ k / ↑k.factorial + x ^ 0 * S 0
    | zero => simp
    | succ n ih =>
      --> ih : n ≤ N → Q 0 = ↑n.factorial * Q n ∧ S 0 = Q 0 * ∑ k ∈ Finset.range n, x ^ k / ↑k.factorial + x ^ n * S n
      --> hn : n + 1 ≤ N
      --> ⊢ Q 0 = ↑(n + 1).factorial * Q (n + 1) ∧ S 0 = Q 0 * ∑ k ∈ Finset.range (n + 1), x ^ k / ↑k.factorial + x ^ (n + 1) * S (n + 1)
      obtain ⟨a, b⟩ := ih (by omega)
      --> a : Q 0 = ↑n.factorial * Q n
      --> b : S 0 = Q 0 * ∑ k ∈ Finset.range n, x ^ k / ↑k.factorial + x ^ n * S n
      have : (n.factorial : ℂ) ≠ 0 := Nat.cast_ne_zero.2 n.factorial_ne_zero
      rw [b, a, (step n hn).1, (step n hn).2, Finset.sum_range_succ, Nat.factorial_succ]
      --> ⊢ ↑n.factorial * ((↑n + 1) * Q (n + 1)) = ↑((n + 1) * n.factorial) * Q (n + 1) ∧ ↑n.factorial * ((↑n + 1) * Q (n + 1)) * ∑ k ∈ Finset.range n, x ^ k / ↑k.factorial + x ^ n * ((↑n + 1) * Q (n + 1) + x * S (n + 1)) = ↑n.factorial * ((↑n + 1) * Q (n + 1)) * (∑ x_1 ∈ Finset.range n, x ^ x_1 / ↑x_1.factorial + x ^ n / ↑n.factorial) + x ^ (n + 1) * S (n + 1)
      exact ⟨by push_cast; ring, by field_simp; /-> ⊢ ↑n.factorial * (↑n + 1) * Q (n + 1) * … + x ^ n * ((↑n + 1) * Q (n + 1) + x * S (n + 1)) = (↑n + 1) * Q (n + 1) * (↑n.factorial * ∑ x_1 ∈ Finset.range n, x ^ x_1 / ↑x_1.factorial + x ^ n) + S (n + 1) * x ^ (n + 1) -/ ring⟩
  rw [(key N le_rfl).2, last, mul_zero, add_zero] at hS
  --> hS : ‖Q 0 * ∑ k ∈ Finset.range N, x ^ k / ↑k.factorial - E‖ ≤ ε * ‖E‖
  have t := ((exp_bound' (x := x) (n := N) (by rw [div_le_iff₀ (by positivity)]; push_cast; linarith)).trans x2).trans
    (le_mul_of_one_le_right ε0 (norm_exp x ▸ Real.one_le_exp x0))
  --> t : ‖cexp x - ∑ m ∈ Finset.range N, x ^ m / ↑m.factorial‖ ≤ ε * ‖cexp x‖
  rw [norm_sub_rev] at t
  --> t : ‖∑ m ∈ Finset.range N, x ^ m / ↑m.factorial - cexp x‖ ≤ ε * ‖cexp x‖
  exact ((near_of_le hS ε0 ε1).symm.trans ((near_of_le (b := 1) (by simpa using hQ) ε0 ε1).mul (near_of_le t ε0 ε1))).congr (by linarith) rfl (one_mul _)

lemma Near.moved {S x y E : ℂ} (h : Near (6 * ε) S (exp x)) (ε1 : ε ≤ 1 / 4) (hy : ‖y - x‖ ^ 2 ≤ ε) (hE : ‖E - S * (1 + (y - x))‖ ≤ ε * ‖E‖) :
    Near (12 * ε) E (exp y) := by
  have ε0 := (sq_nonneg _).trans hy
  --> ε0 : 0 ≤ ε
  have s : ‖y - x‖ ≤ 1 / 2 := by nlinarith
  have t : ‖exp (y - x) - (1 + (y - x))‖ ≤ 2 * ε * ‖1 + (y - x)‖ := by
    grw [← sub_sub, norm_exp_sub_one_sub_id_le (by linarith), hy, ← norm_sub_le_norm_add, s, norm_one]; /-> ⊢ ε ≤ 2 * ε * (1 - 1 / 2) -/ linarith
  rw [norm_sub_rev] at hE
  --> hE : ‖S * (1 + (y - x)) - E‖ ≤ ε * ‖E‖
  exact ((near_of_le hE ε0 (by linarith)).symm.trans (h.mul (near_of_le t (by linarith) (by linarith)).symm)).congr (by linarith) rfl
    (by rw [← exp_add, add_sub_cancel])

/-- The elementary factor of the phase condition. -/
def turn (p κ τ : ℝ) (W : ℕ) : ℂ := exp ((τ * (Real.log W - Real.log p) - π * κ : ℝ) * I) * (1 + exp (2 * π * (τ + κ * I)))

lemma phase_real {p κ l τ ℓ ϖ : ℝ} {W : ℕ} {E₀ E₁ E₂ h : ℂ} (B : Box p κ l τ) (W0 : 1 ≤ W) (ε0 : 0 ≤ ε) (ε1 : ε ≤ 0.001)
    (h₀ : Near (6 * ε) E₀ (exp ⟨0, ϖ⟩)) (neg : ‖E₀ - -1‖ ≤ ε) (hϖ : |ϖ - π| ≤ 1)
    (h₁ : Near (12 * ε) E₁ (exp ⟨ℓ, τ * ℓ - ϖ * κ⟩)) (size : |‖E₁‖ ^ 2 * p ^ 2 - (W : ℝ) ^ 2| ≤ ε * (W : ℝ) ^ 2)
    (h₂ : Near (12 * ε) E₂ (exp ⟨2 * ϖ * τ, 2 * ϖ * κ⟩)) (big : 2 ≤ ‖E₂‖)
    (ph : |(h * E₁ * (1 + E₂)).im| < ε * |(h * E₁ * (1 + E₂)).re|) : ∃ r : ℝ, r ≠ 0 ∧ Near (1000 * ε) (h * turn p κ τ W) r := by
  obtain ⟨⟨p1, -⟩, ⟨κ1, κ2⟩, -, ⟨τ1, τ2⟩, -⟩ := B.bounds
  --> p1 : 1.8685 ≤ p;  κ1 : 1.4448 ≤ κ;  κ2 : κ ≤ 1.4449;  τ1 : 1.07 ≤ τ;  τ2 : τ ≤ 1.08
  have aτ : |τ| ≤ 1.5 := abs_le.2 ⟨by linarith, by linarith⟩
  have aκ : |κ| ≤ 1.5 := abs_le.2 ⟨by linarith, by linarith⟩
  have eπ : |ϖ - π| ≤ 8 * ε := by
    simpa using (abs_im_le_norm _).trans (((h₀.symm.trans (near_of_le (b := -1) (by simpa using neg) ε0 (by linarith))).congr (ε' := 8 * ε)
      (by linarith) rfl exp_pi_mul_I.symm).log (by linarith) (by simpa))
  have eℓ : |ℓ - (Real.log W - Real.log p)| ≤ 13 * ε := by
    obtain ⟨δ, hδ, e⟩ := h₁
    --> δ : ℂ;  hδ : ‖δ‖ ≤ 12 * ε;  e : E₁ = cexp { re := ℓ, im := τ * ℓ - ϖ * κ } * cexp δ
    have a : ‖E₁‖ ^ 2 * p ^ 2 = Real.exp ((2 : ℕ) * (ℓ + δ.re + Real.log p)) := by
      rw [Real.exp_nat_mul, Real.exp_add, Real.exp_add, Real.exp_log (by linarith), e, norm_mul, norm_exp, norm_exp]; /-> ⊢ (rexp { re := ℓ, im := τ * ℓ - ϖ * κ }.re * rexp δ.re) ^ 2 * p ^ 2 = (rexp ℓ * rexp δ.re * p) ^ 2 -/ ring
    have b : (W : ℝ) ^ 2 = Real.exp ((2 : ℕ) * Real.log W) := by rw [Real.exp_nat_mul, Real.exp_log (by positivity)]
    have k : ∀ x y : ℝ, |Real.exp x - Real.exp y| ≤ ε * Real.exp y → |x - y| ≤ 2 * ε := fun x y k => by
      --> x y : ℝ;  k : |rexp x - rexp y| ≤ ε * rexp y  ⊢ |x - y| ≤ 2 * ε
      have := (near_of_le (a := exp x) (b := exp y) (by rw [norm_exp_ofReal]; exact_mod_cast k) ε0 (by linarith)).log (by linarith) (by simp)
      --> this : ‖↑x - ↑y‖ ≤ 2 * ε
      exact_mod_cast this
    rw [a, b] at size
    --> size : |rexp (↑2 * (ℓ + δ.re + Real.log p)) - rexp (↑2 * Real.log ↑W)| ≤ ε * rexp (↑2 * Real.log ↑W)
    have c := abs_le.1 (k _ _ size); have := abs_le.1 ((abs_re_le_norm δ).trans hδ)
    --> c : -(2 * ε) ≤ ↑2 * (ℓ + δ.re + Real.log p) - ↑2 * Real.log ↑W ∧ ↑2 * (ℓ + δ.re + Real.log p) - ↑2 * Real.log ↑W ≤ 2 * ε
    --> this : -(12 * ε) ≤ δ.re ∧ δ.re ≤ 12 * ε
    push_cast at c; /-> c : -(2 * ε) ≤ 2 * (ℓ + δ.re + Real.log p) - 2 * Real.log ↑W ∧ 2 * (ℓ + δ.re + Real.log p) - 2 * Real.log ↑W ≤ 2 * ε -/ exact abs_le.2 ⟨by linarith, by linarith⟩
  have n₁ := h₁.trans (near_exp (ε := 40 * ε) (b := ℓ + (τ * (Real.log W - Real.log p) - π * κ : ℝ) * I) (by
    --> ⊢ ‖{ re := ℓ, im := τ * ℓ - ϖ * κ } - (↑ℓ + ↑(τ * (Real.log ↑W - Real.log p) - π * κ) * I)‖ ≤ 40 * ε
    generalize Real.log W - Real.log p = L at eℓ
    --> L : ℝ;  eℓ : |ℓ - L| ≤ 13 * ε
    --> ⊢ ‖{ re := ℓ, im := τ * ℓ - ϖ * κ } - (↑ℓ + ↑(τ * L - π * κ) * I)‖ ≤ 40 * ε
    rw [show (⟨ℓ, τ * ℓ - ϖ * κ⟩ : ℂ) - (ℓ + (τ * L - π * κ : ℝ) * I) = (τ * (ℓ - L) - κ * (ϖ - π) : ℝ) * I by apply Complex.ext <;> simp; /-> ⊢ τ * ℓ - ϖ * κ - (τ * L - π * κ) = τ * (ℓ - L) - κ * (ϖ - π) -/ ring,
      norm_mul, norm_I, norm_real, Real.norm_eq_abs]
    --> ⊢ |τ * (ℓ - L) - κ * (ϖ - π)| * 1 ≤ 40 * ε
    grw [abs_sub, abs_mul, abs_mul, aτ, aκ, eπ, eℓ]; /-> ⊢ (1.5 * (13 * ε) + 1.5 * (8 * ε)) * 1 ≤ 40 * ε -/ linarith))
  --> n₁ : Near (12 * ε + 40 * ε) E₁ (cexp (↑ℓ + ↑(τ * (Real.log ↑W - Real.log p) - π * κ) * I))
  have n₂ := (h₂.trans (near_exp (ε := 48 * ε) (b := 2 * π * (τ + κ * I)) (by
    --> ⊢ ‖{ re := 2 * ϖ * τ, im := 2 * ϖ * κ } - 2 * ↑π * (↑τ + ↑κ * I)‖ ≤ 48 * ε
    rw [show (⟨2 * ϖ * τ, 2 * ϖ * κ⟩ : ℂ) - 2 * π * (τ + κ * I) = ⟨2 * τ * (ϖ - π), 2 * κ * (ϖ - π)⟩ by apply Complex.ext <;> simp <;> ring]
    --> ⊢ ‖{ re := 2 * τ * (ϖ - π), im := 2 * κ * (ϖ - π) }‖ ≤ 48 * ε
    refine (norm_le_abs_re_add_abs_im _).trans ?_
    --> ⊢ |….re| + |{ re := 2 * τ * (ϖ - π), im := 2 * κ * (ϖ - π) }.im| ≤ 48 * ε
    simp only [abs_mul, abs_two]; grw [aτ, aκ, eπ]; linarith))).symm.le (by linarith)
  --> n₂ : ‖cexp (2 * ↑π * (↑τ + ↑κ * I)) - E₂‖ ≤ 2 * (12 * ε + 48 * ε) * ‖E₂‖
  have n₃ := near_of_le (a := 1 + exp (2 * π * (τ + κ * I))) (b := 1 + E₂) (ε := 240 * ε) (by
    --> ⊢ ‖1 + cexp (2 * ↑π * (↑τ + ↑κ * I)) - (1 + E₂)‖ ≤ 240 * ε * ‖1 + E₂‖
    grw [add_sub_add_left_eq_sub, n₂, add_comm 1, ← norm_sub_le_norm_add, norm_one]; nlinarith only [big, ε0]) (by linarith) (by linarith)
  --> n₃ : Near (2 * (240 * ε)) (1 + cexp (2 * ↑π * (↑τ + ↑κ * I))) (1 + E₂)
  have n₄ := near_of_le (a := h * E₁ * (1 + E₂)) (b := (h * E₁ * (1 + E₂)).re) (by
    --> ⊢ ‖h * E₁ * (1 + E₂) - ↑(h * E₁ * (1 + E₂)).re‖ ≤ ε * ‖↑(h * E₁ * (1 + E₂)).re‖
    generalize h * E₁ * (1 + E₂) = z at ph
    --> z : ℂ;  ph : |z.im| < ε * |z.re|  ⊢ ‖z - ↑z.re‖ ≤ ε * ‖↑z.re‖
    exact (norm_le_abs_re_add_abs_im _).trans (by simpa using ph.le)) ε0 (by linarith)
  --> n₄ : Near (2 * ε) (h * E₁ * (1 + E₂)) ↑(h * E₁ * (1 + E₂)).re
  refine ⟨(h * E₁ * (1 + E₂)).re * Real.exp (-ℓ), mul_ne_zero (fun e => (abs_nonneg _).not_gt (ph.trans_eq (by rw [e]; simp))) (by positivity),
    (((((Near.refl h).mul n₁.symm).mul n₃).trans n₄).mul (.refl (exp (-ℓ)))).congr (by linarith) ?_ (by push_cast; /-> ⊢ ↑(h * E₁ * (1 + E₂)).re * cexp (-↑ℓ) = ↑(h * E₁ * (1 + E₂)).re * cexp (-↑ℓ) -/ rfl)⟩
  --> ⊢ h * cexp (↑ℓ + ↑(τ * (Real.log ↑W - Real.log p) - π * κ) * I) * (1 + cexp (2 * ↑π * (↑τ + ↑κ * I))) * cexp (-↑ℓ) = h * turn p κ τ W
  rw [turn, exp_add, exp_neg]; /-> ⊢ h * (cexp ↑ℓ * cexp (… * I)) * (1 + cexp (2 * ↑π * (↑τ + ↑κ * I))) * (cexp ↑ℓ)⁻¹ = h * (cexp (↑(τ * (Real.log ↑W - Real.log p) - π * κ) * I) * (1 + cexp (2 * ↑π * (↑τ + ↑κ * I)))) -/ field_simp

end

lemma Minimal.tail {p κ l : ℝ} {e : ℂ → ℂ} (E : Minimal p κ l e) {z : ℂ} (h : 1000 ≤ z.re) :
    e z ≠ 0 ∧ 2 * ‖(z + 1 / 2) ^ 2 * e (z + 1)‖ ≤ ‖e z‖ := by
  have z1 : 1000 ≤ ‖z + 1‖ := le_trans (by simp; linarith) (re_le_norm _)
  have g := norm_pos_iff.2 (inv_ne_zero (Gamma_ne_zero_of_re_pos (s := z + 1) (by simp; linarith)))
  --> g : 0 < ‖(Gamma (z + 1))⁻¹‖
  refine ⟨norm_pos_iff.1 (lt_of_lt_of_le (by positivity) (E.far z h).1), ?_⟩
  --> ⊢ 2 * ‖(z + 1 / 2) ^ 2 * e (z + 1)‖ ≤ ‖e z‖
  have z2 : ‖z + 1 / 2‖ ≤ 2 * ‖z + 1‖ := by
    rw [show z + 1 / 2 = z + 1 - 1 / 2 by ring]; /-> ⊢ ‖z + 1 - 1 / 2‖ ≤ 2 * ‖z + 1‖ -/ exact (norm_sub_le _ _).trans (by norm_num; /-> ⊢ ‖z + 1‖ + 1 / 2 ≤ 2 * ‖z + 1‖ -/ linarith)
  grw [norm_mul, norm_pow, ← (E.far z h).1, (E.far (z + 1) (by simp; linarith)).2, z2]
  --> ⊢ 2 * ((2 * ‖z + 1‖) ^ 2 * (2 * ‖(Gamma (z + 1 + 1))⁻¹‖ ^ 3)) ≤ 1 / 2 * ‖(Gamma (z + 1))⁻¹‖ ^ 3
  rw [Gamma_add_one (z + 1) (norm_pos_iff.1 (by linarith)), mul_inv, norm_mul, norm_inv (z + 1)]
  --> ⊢ 2 * ((2 * ‖z + 1‖) ^ 2 * (2 * (‖z + 1‖⁻¹ * ‖(Gamma (z + 1))⁻¹‖) ^ 3)) ≤ 1 / 2 * ‖(Gamma (z + 1))⁻¹‖ ^ 3
  generalize ‖(Gamma (z + 1))⁻¹‖ = r at g
  --> r : ℝ;  g : 0 < r  ⊢ 2 * ((2 * ‖z + 1‖) ^ 2 * (2 * (‖z + 1‖⁻¹ * r) ^ 3)) ≤ 1 / 2 * r ^ 3
  field_simp; /-> ⊢ 2 ^ 5 ≤ ‖z + 1‖ -/ linarith

def Column (p κ l : ℝ) (N W : ℕ) (z a b c a' b' c' : ℂ) : Prop :=
  a = z * (z ^ 2 + l) * a' + p ^ 2 * ((z + 1 / 2) ^ 2 - κ ^ 2) * b' ∧ b = (z - 1 / 2) ^ 2 * a' ∧
    c = a' + W * (N + 1 / 2 - z) * (N + 1 / 2 + κ - z) * c'

/-- What the radial product shows. The entries `0, 2, 4` and `1, 3, 5` of `v n` are two columns, and `6` is the corner. -/
structure RadialProduct (p κ l τ ε : ℝ) (N W : ℕ) (v : ℕ → ℕ → ℂ) (c₁ c₂ : ℂ) : Prop where
  step : ∀ n < N, Column p κ l N W (node τ (n + 1)) (v n 0) (v n 2) (v n 4) (v (n + 1) 0) (v (n + 1) 2) (v (n + 1) 4) ∧
    Column p κ l N W (node τ (n + 1)) (v n 1) (v n 3) (v n 5) (v (n + 1) 1) (v (n + 1) 3) (v (n + 1) 5) ∧
    v n 6 = W * (N + 1 / 2 - node τ (n + 1)) * (N + 1 / 2 + κ - node τ (n + 1)) * v (n + 1) 6
  last : v N 2 = 0 ∧ v N 4 = 0 ∧ v N 5 = 0 ∧ v N 0 ≠ 0 ∧ ‖v N 0‖ ≤ ‖v N 3‖ ∧ ‖v N 1‖ ≤ ‖v N 3‖ ∧ 2 * (N : ℝ) ^ 20 * ‖v N 0‖ ≤ ε * ‖v N 6‖
  first : ‖v 0 0 - 1‖ ≤ ε ∧ ‖v 0 1‖ ≤ ε ∧ ‖v 0 2 - c₂‖ ≤ ε ∧ ‖v 0 3‖ ≤ ε ∧ ‖v 0 4 - c₁‖ ≤ ε * ‖c₁‖ ∧ ‖v 0 5‖ ≤ ε * ‖c₁‖ ∧ ‖v 0 6 - c₁‖ ≤ ε * ‖c₁‖
  small : ‖c₂‖ ≤ 1

lemma RadialProduct.coefficients {p κ l τ ε : ℝ} {N W : ℕ} {v : ℕ → ℕ → ℂ} {c₁ c₂ : ℂ} (P : RadialProduct p κ l τ ε N W v c₁ c₂)
    (B : Box p κ l τ) (S : Sizes N W) (ε0 : 0 ≤ ε) (ε1 : ε ≤ 0.00001) (ph : ∃ r : ℝ, r ≠ 0 ∧ Near (1000 * ε) (v N 6 * turn p κ τ W) r) :
    ∃ g c, Coefficients p κ l τ g ∧ ‖g 0 - 1‖ ≤ 5000 * ε ∧ ‖c - c₂‖ ≤ 8 * ε ∧ g 1 = p * (node τ 0 + 1 / 2 - κ) / (node τ 0 + 1 / 2) * (c * g 0) := by
  obtain ⟨e, E⟩ := exists_minimal B
  --> e : ℂ → ℂ;  E : Minimal p κ l e
  obtain ⟨⟨p1, -⟩, -, -, ⟨τ1, -⟩, -⟩ := B.bounds
  --> p1 : 1.8685 ≤ p;  τ1 : 1.07 ≤ τ
  have τ0 : τ ≠ 0 := by positivity
  obtain ⟨l2, l4, l5, l0, l03, l13, l6⟩ := P.last
  --> l2 : v N 2 = 0;  l4 : v N 4 = 0;  l5 : v N 5 = 0;  l0 : v N 0 ≠ 0;  l03 : ‖v N 0‖ ≤ ‖v N 3‖
  --> l13 : ‖v N 1‖ ≤ ‖v N 3‖;  l6 : 2 * ↑N ^ 20 * ‖v N 0‖ ≤ ε * ‖v N 6‖
  obtain ⟨f0, f1, f2, f3, f4, f5, f6⟩ := P.first
  --> f0 : ‖v 0 0 - 1‖ ≤ ε;  f1 : ‖v 0 1‖ ≤ ε;  f2 : ‖v 0 2 - c₂‖ ≤ ε;  f3 : ‖v 0 3‖ ≤ ε
  --> f4 : ‖v 0 4 - c₁‖ ≤ ε * ‖c₁‖;  f5 : ‖v 0 5‖ ≤ ε * ‖c₁‖;  f6 : ‖v 0 6 - c₁‖ ≤ ε * ‖c₁‖
  obtain ⟨eN, uN⟩ := E.tail (z := node τ N) (by simpa using S.N0)
  --> eN : e (node τ N) ≠ 0;  uN : 2 * ‖(node τ N + 1 / 2) ^ 2 * e (node τ N + 1)‖ ≤ ‖e (node τ N)‖
  have l3 : v N 3 ≠ 0 := norm_pos_iff.1 ((norm_pos_iff.2 l0).trans_le l03)
  obtain ⟨β, hβ⟩ : ∃ β, (node τ N + 1 / 2) ^ 2 * e (node τ N + 1) = β * v N 3 := ⟨_, (div_mul_cancel₀ _ l3).symm⟩
  obtain ⟨α, hα⟩ : ∃ α, e (node τ N) = α * v N 0 + β * v N 1 := ⟨(e (node τ N) - β * v N 1) / v N 0, by field_simp; /-> ⊢ e (node τ N) = e (node τ N) - β * v N 1 + β * v N 1 -/ ring⟩
  rw [hβ, norm_mul] at uN
  --> uN : 2 * (‖β‖ * ‖v N 3‖) ≤ ‖e (node τ N)‖
  have b1 := norm_mul_le_of_le (le_refl ‖β‖) l13
  --> b1 : ‖β * v N 1‖ ≤ ‖β‖ * ‖v N 3‖
  have b2 := norm_add_le (α * v N 0) (β * v N 1)
  --> b2 : ‖α * v N 0 + β * v N 1‖ ≤ ‖α * v N 0‖ + ‖β * v N 1‖
  rw [← hα, norm_mul α] at b2
  --> b2 : ‖e (node τ N)‖ ≤ ‖α‖ * ‖v N 0‖ + ‖β * v N 1‖
  have eα : ‖e (node τ N)‖ ≤ 2 * (‖α‖ * ‖v N 0‖) := by linarith
  have βα : ‖β‖ ≤ ‖α‖ := le_of_mul_le_mul_right (by linarith [mul_le_mul_of_nonneg_left l03 (norm_nonneg α)]) (norm_pos_iff.2 l3)
  have α0 : 0 < ‖α‖ := norm_pos_iff.2 fun h => eN (by simpa [h] using eα)
  let ω := fun n => window κ N W (node τ (n + 1))
  have key : ∀ n ≤ N, e (node τ n) = α * v n 0 + β * v n 1 ∧ (node τ n + 1 / 2) ^ 2 * e (node τ n + 1) = α * v n 2 + β * v n 3 ∧
      ∑ j ∈ Finset.Ico n N, e (node τ (j + 1)) * ω j = ω n * (α * v n 4 + β * v n 5) ∧ ω N * v N 6 = ω n * v n 6 := fun n hn => by
    --> n : ℕ;  hn : n ≤ N
    --> ⊢ e (node τ n) = α * v n 0 + β * v n 1 ∧ (node τ n + 1 / 2) ^ 2 * e (node τ n + 1) = α * v n 2 + β * v n 3 ∧ ∑ j ∈ Finset.Ico n N, e (node τ (j + 1)) * ω j = ω n * (α * v n 4 + β * v n 5) ∧ ω N * v N 6 = ω n * v n 6
    induction hn using Nat.decreasingInduction with
    --> ⊢ e (node τ N) = α * v N 0 + β * v N 1 ∧ (node τ N + 1 / 2) ^ 2 * e (node τ N + 1) = α * v N 2 + β * v N 3 ∧ ∑ j ∈ Finset.Ico N N, e (node τ (j + 1)) * ω j = ω N * (α * v N 4 + β * v N 5) ∧ ω N * v N 6 = ω N * v N 6
    | self => exact ⟨hα, by rw [hβ, l2]; ring, by simp [l4, l5], rfl⟩
    | of_succ n hn ih =>
      --> hn : n < N
      --> ih : e (node τ (n + 1)) = α * v (n + 1) 0 + β * v (n + 1) 1 ∧ (node τ (n + 1) + 1 / 2) ^ 2 * e (node τ (n + 1) + 1) = α * v (n + 1) 2 + β * v (n + 1) 3 ∧ ∑ j ∈ Finset.Ico (n + 1) N, e (node τ (j + 1)) * ω j = ω (n + 1) * (α * v (n + 1) 4 + β * v (n + 1) 5) ∧ ω N * v N 6 = ω (n + 1) * v (n + 1) 6
      obtain ⟨i1, i2, i3, i4⟩ := ih
      --> i1 : e (node τ (n + 1)) = α * v (n + 1) 0 + β * v (n + 1) 1
      --> i2 : (node τ (n + 1) + 1 / 2) ^ 2 * e (node τ (n + 1) + 1) = α * v (n + 1) 2 + β * v (n + 1) 3
      --> i3 : ∑ j ∈ Finset.Ico (n + 1) N, e (node τ (j + 1)) * ω j = ω (n + 1) * (α * v (n + 1) 4 + β * v (n + 1) 5)
      --> i4 : ω N * v N 6 = ω (n + 1) * v (n + 1) 6
      obtain ⟨⟨s0, s2, s4⟩, ⟨s1, s3, s5⟩, s6⟩ := P.step n hn
      --> s0 : v n 0 = node τ (n + 1) * (node τ (n + 1) ^ 2 + ↑l) * v (n + 1) 0 + ↑p ^ 2 * ((node τ (n + 1) + 1 / 2) ^ 2 - ↑κ ^ 2) * v (n + 1) 2
      --> s2 : v n 2 = (node τ (n + 1) - 1 / 2) ^ 2 * v (n + 1) 0
      --> s4 : v n 4 = v (n + 1) 0 + ↑W * (↑N + 1 / 2 - node τ (n + 1)) * (↑N + 1 / 2 + ↑κ - node τ (n + 1)) * v (n + 1) 4
      --> s6 : v n 6 = ↑W * (↑N + 1 / 2 - node τ (n + 1)) * (↑N + 1 / 2 + ↑κ - node τ (n + 1)) * v (n + 1) 6
      --> s1 : v n 1 = node τ (n + 1) * (node τ (n + 1) ^ 2 + ↑l) * v (n + 1) 1 + ↑p ^ 2 * ((node τ (n + 1) + 1 / 2) ^ 2 - ↑κ ^ 2) * v (n + 1) 3
      --> s3 : v n 3 = (node τ (n + 1) - 1 / 2) ^ 2 * v (n + 1) 1
      --> s5 : v n 5 = v (n + 1) 1 + ↑W * (↑N + 1 / 2 - node τ (n + 1)) * (↑N + 1 / 2 + ↑κ - node τ (n + 1)) * v (n + 1) 5
      have w : ω (n + 1) = _ * ω n := (congrArg _ (node_succ τ (n + 1))).trans (window_succ κ N S.W0 _)
      --> w : ω (n + 1) = ↑W * (↑N + 1 / 2 - node τ (n + 1)) * (↑N + 1 / 2 + ↑κ - node τ (n + 1)) * ω n
      rw [E.rel (node τ n) (by simp), Finset.sum_eq_sum_Ico_succ_bot hn, ← node_succ, i2, i1, i3, i4, w, s0, s1, s2, s3, s4, s5, s6, node_succ]
      exact ⟨by ring, by ring, by ring, by ring⟩
  obtain ⟨k1, k2, k3, k4⟩ := key 0 N.zero_le
  --> k1 : e (node τ 0) = α * v 0 0 + β * v 0 1
  --> k2 : (node τ 0 + 1 / 2) ^ 2 * e (node τ 0 + 1) = α * v 0 2 + β * v 0 3
  --> k3 : ∑ j ∈ Finset.Ico 0 N, e (node τ (j + 1)) * ω j = ω 0 * (α * v 0 4 + β * v 0 5)
  --> k4 : ω N * v N 6 = ω 0 * v 0 6
  have mix : ∀ {x y c : ℂ} {m : ℝ}, ‖x - c‖ ≤ m → ‖y‖ ≤ m → ‖α * x + β * y - α * c‖ ≤ 2 * m * ‖α‖ := fun h1 h2 =>
    le_of_eq_of_le (congrArg _ (by ring)) ((norm_add_le_of_le (norm_mul_le_of_le (le_refl ‖α‖) h1) (norm_mul_le_of_le βα h2)).trans_eq (by ring))
  have m0 := mix f0 f1; have m2 := mix f2 f3
  --> m0 : ‖α * v 0 0 + β * v 0 1 - α * 1‖ ≤ 2 * ε * ‖α‖
  --> m2 : ‖α * v 0 2 + β * v 0 3 - α * c₂‖ ≤ 2 * ε * ‖α‖
  rw [← k1, mul_one] at m0; rw [← k2] at m2
  --> m0 : ‖e (node τ 0) - α‖ ≤ 2 * ε * ‖α‖
  --> m2 : ‖(node τ 0 + 1 / 2) ^ 2 * e (node τ 0 + 1) - α * c₂‖ ≤ 2 * ε * ‖α‖
  have e0 : ‖α‖ / 2 ≤ ‖e (node τ 0)‖ := by
    have := norm_sub_norm_le α (e (node τ 0)); rw [norm_sub_rev] at this; /-> this : ‖α‖ - ‖e (node τ 0)‖ ≤ ‖e (node τ 0) - α‖ -/ nlinarith only [this, m0, ε1, α0]
  have e0' : e (node τ 0) ≠ 0 := norm_pos_iff.1 (by linarith)
  obtain ⟨r, r0, ph⟩ := ph
  --> r : ℝ;  r0 : r ≠ 0;  ph : Near (1000 * ε) (v N 6 * turn p κ τ W) ↑r
  obtain ⟨ρ, ρ0, hρ⟩ := window_phase p κ τ N W
  --> ρ : ℝ;  ρ0 : 0 < ρ
  --> hρ : τ ≠ 0 → window κ N W (node τ (N + 1)) = ↑ρ * gauge' p κ (node τ 0) * (cexp (↑(τ * (Real.log ↑W - Real.log p) - π * κ) * I) * (1 + cexp (2 * ↑π * (↑τ + ↑κ * I))))
  replace hρ : ω N = ρ * gauge' p κ (node τ 0) * turn p κ τ W := hρ τ0
  obtain ⟨g, hg⟩ : ∃ g, g = gauge' p κ (node τ 0) * e (node τ 0) := ⟨_, rfl⟩
  have g0 : 0 < ‖g‖ := norm_pos_iff.2 (hg ▸ mul_ne_zero (mul_ne_zero (mul_ne_zero (exp_ne_zero _)
    (Gamma_ne_zero fun m h => τ0 (by simpa using congrArg im h))) (Gamma_ne_zero fun m h => τ0 (by simpa using congrArg im h))) e0')
  have nT : Near (1004 * ε) (α * (ω N * v N 6)) ((ρ * r : ℝ) * g) :=
    (((near_of_le m0 (by linarith) (by linarith)).symm.mul ph).mul (.refl (ρ * gauge' p κ (node τ 0)))).congr (by linarith)
      (by rw [hρ]; ring) (by rw [hg]; push_cast; /-> ⊢ e (node τ 0) * ↑r * (↑ρ * gauge' p κ (node τ 0)) = ↑ρ * ↑r * (gauge' p κ (node τ 0) * e (node τ 0)) -/ ring)
  have nS : Near (6 * ε) (∑ j ∈ Finset.range N, e (node τ (j + 1)) * ω j) (α * (ω N * v N 6)) :=
    ((Near.refl (ω 0)).mul ((near_of_le (ε := 2 * ε) ((mix f4 f5).trans_eq (by rw [norm_mul]; ring)) (by linarith) (by linarith)).trans
      ((Near.refl α).mul (near_of_le f6 ε0 (by linarith)).symm))).congr (by linarith) (by rw [Finset.range_eq_Ico, k3]) (by rw [k4]; /-> ⊢ ω 0 * (α * v 0 6) = α * (ω 0 * v 0 6) -/ ring)
  have iS : |(∑ j ∈ Finset.range N, e (node τ (j + 1)) * ω j).im| ≤ ε * ‖α * (ω N * v N 6)‖ := (window_sum B E S).trans (by
    --> ⊢ ↑N ^ 20 * (‖e (node τ N)‖ * ‖window κ N W (node τ (N + 1))‖) ≤ ε * ‖α * (ω N * v N 6)‖
    change _ * (_ * ‖ω N‖) ≤ _
    --> ⊢ ↑N ^ 20 * (‖e (node τ N)‖ * ‖ω N‖) ≤ ε * ‖α * (ω N * v N 6)‖
    grw [eα, norm_mul, norm_mul]; /-> ⊢ ↑N ^ 20 * (2 * (‖α‖ * ‖v N 0‖) * ‖ω N‖) ≤ ε * (‖α‖ * (‖ω N‖ * ‖v N 6‖)) -/ linarith [mul_le_mul_of_nonneg_left l6 (mul_nonneg α0.le (norm_nonneg (ω N)))])
  have ig : |g.im| ≤ 2500 * ε * ‖g‖ := by
    have a := abs_le.1 ((abs_im_le_norm _).trans ((nS.trans nT).le (by linarith)))
    --> a : -(2 * (6 * ε + 1004 * ε) * ‖↑(ρ * r) * g‖) ≤ (∑ j ∈ Finset.range N, e (node τ (j + 1)) * ω j - ↑(ρ * r) * g).im ∧ (∑ j ∈ Finset.range N, e (node τ (j + 1)) * ω j - ↑(ρ * r) * g).im ≤ 2 * (6 * ε + 1004 * ε) * ‖↑(ρ * r) * g‖
    have b := (norm_sub_norm_le _ _).trans ((nT.mono (ε' := 1) (by linarith)).le le_rfl)
    --> b : ‖α * (ω N * v N 6)‖ - ‖↑(ρ * r) * g‖ ≤ 2 * 1 * ‖↑(ρ * r) * g‖
    have : |((ρ * r : ℝ) * g).im| ≤ 2500 * ε * ‖(ρ * r : ℝ) * g‖ := by
      rw [sub_im] at a; rw [abs_le] at iS ⊢
      --> iS : -(ε * ‖α * (ω N * v N 6)‖) ≤ … ∧ (∑ j ∈ Finset.range N, e (node τ (j + 1)) * ω j).im ≤ ε * ‖α * (ω N * v N 6)‖
      --> a : … ≤ (∑ j ∈ Finset.range N, e (node τ (j + 1)) * ω j).im - (↑(ρ * r) * g).im ∧ (∑ j ∈ Finset.range N, e (node τ (j + 1)) * ω j).im - (↑(ρ * r) * g).im ≤ …
      --> ⊢ -(2500 * ε * ‖↑(ρ * r) * g‖) ≤ (↑(ρ * r) * g).im ∧ (↑(ρ * r) * g).im ≤ 2500 * ε * ‖↑(ρ * r) * g‖
      constructor <;> linarith only [a.1, a.2, iS.1, iS.2, mul_le_mul_of_nonneg_left b ε0, mul_nonneg ε0 (norm_nonneg ((ρ * r : ℝ) * g))]
    rw [im_ofReal_mul, abs_mul, norm_mul, norm_real, Real.norm_eq_abs, mul_left_comm] at this
    --> this : |ρ * r| * |g.im| ≤ |ρ * r| * (2500 * ε * ‖g‖)
    exact le_of_mul_le_mul_left this (by positivity)
  have rg : ‖g‖ ≤ 2 * |g.re| := by nlinarith only [norm_le_abs_re_add_abs_im g, ig, ε1, g0]
  have rg0 : 0 < |g.re| := by linarith
  refine ⟨_, (node τ 0 + 1 / 2) ^ 2 * e (node τ 0 + 1) / e (node τ 0), coefficients_of_minimal B E g.re⁻¹, ?_, ?_, ?_⟩
  --> ⊢ ‖↑g.re⁻¹ * (gauge' p κ (node τ 0) * e (node τ 0)) - 1‖ ≤ 5000 * ε
  · refine (norm_le_abs_re_add_abs_im _).trans ?_
    --> ⊢ |(… - 1).re| + |(↑g.re⁻¹ * (gauge' p κ (node τ 0) * e (node τ 0)) - 1).im| ≤ 5000 * ε
    rw [← hg, sub_re, sub_im, re_ofReal_mul, im_ofReal_mul, inv_mul_cancel₀ (abs_pos.1 rg0)]
    --> ⊢ |1 - re 1| + |g.re⁻¹ * g.im - im 1| ≤ 5000 * ε
    simp only [one_re, sub_self, abs_zero, one_im, sub_zero, abs_mul, abs_inv, zero_add]
    --> ⊢ |g.re|⁻¹ * |g.im| ≤ 5000 * ε
    rw [inv_mul_le_iff₀ rg0]; /-> ⊢ |g.im| ≤ |g.re| * (5000 * ε) -/ linarith [mul_le_mul_of_nonneg_left rg ε0]
  --> ⊢ ‖(node τ 0 + 1 / 2) ^ 2 * e (node τ 0 + 1) / e (node τ 0) - c₂‖ ≤ 8 * ε
  · rw [div_sub' e0', norm_div, div_le_iff₀ (by linarith)]
    --> ⊢ ‖(node τ 0 + 1 / 2) ^ 2 * e (node τ 0 + 1) - e (node τ 0) * c₂‖ ≤ 8 * ε * ‖e (node τ 0)‖
    exact le_of_eq_of_le (congrArg _ (by ring)) ((norm_sub_le_of_le m2 (norm_mul_le_of_le m0 P.small)).trans (by linarith [mul_le_mul_of_nonneg_left e0 ε0]))
  --> ⊢ ↑g.re⁻¹ * (gauge' p κ (node τ 1) * e (node τ 1)) = … * ((node τ 0 + 1 / 2) ^ 2 * e (node τ 0 + 1) / e (node τ 0) * (↑g.re⁻¹ * (gauge' p κ (node τ 0) * e (node τ 0))))
  · have : node τ 0 + 1 / 2 ≠ 0 := ne_zero_of_re_pos (by simp)
    rw [show node τ 1 = _ from node_succ τ 0, gauge_succ (by linarith) (by simpa)]
    --> ⊢ ↑g.re⁻¹ * (↑p * (node τ 0 + 1 / 2) * (node τ 0 + 1 / 2 - ↑κ) * gauge' p κ (node τ 0) * e (node τ 0 + 1)) = …
    generalize node τ 0 + 1 / 2 = z at this
    --> z : ℂ;  this : z ≠ 0
    --> ⊢ ↑g.re⁻¹ * (↑p * z * (z - ↑κ) * gauge' p κ (node τ 0) * e (node τ 0 + 1)) = ↑p * (z - ↑κ) / z * (z ^ 2 * e (node τ 0 + 1) / e (node τ 0) * …)
    field_simp

lemma RadialProduct.solution {p κ l τ ε : ℝ} {N W : ℕ} {v : ℕ → ℕ → ℂ} {c₁ c₂ : ℂ} (P : RadialProduct p κ l τ ε N W v c₁ c₂)
    (B : Box p κ l τ) (S : Sizes N W) (ε0 : 0 ≤ ε) (ε1 : ε ≤ 1 / 10 ^ 60) (ph : ∃ r : ℝ, r ≠ 0 ∧ Near (1000 * ε) (v N 6 * turn p κ τ W) r)
    (fl : |(node τ 0 * (node τ 0 ^ 2 + l) + 2 * p ^ 2 * ((node τ 0 + 1 / 2) ^ 2 - κ ^ 2) * c₂).im| ≤ ε) {h : ℕ → ℂ} (h0 : h 0 = 1)
    (h1 : h 1 = p * (node τ 0 + 1 / 2 - κ) * c₂ / (node τ 0 + 1 / 2))
    (rel : ∀ n, h (n + 2) = (p * (node τ (n + 1) - 1 / 2) * (node τ (n + 1) - 1 / 2 - κ) * h n - node τ (n + 1) * (node τ (n + 1) ^ 2 + l) * h (n + 1)) /
      (p * (node τ (n + 1) + 1 / 2) * (node τ (n + 1) + 1 / 2 + κ)))
    (last : ‖h 10‖ ≤ 0.001) (big : 1 ≤ |(node τ 0 * h 0 + ∑ n ∈ Finset.range 10, 2 * node τ (n + 1) * h (n + 1)).im|) :
    ∃ X u u', RadSol (p * κ) (p ^ 2) (l + 1 / 4 + p ^ 2) (100 * (10 ^ 7 * ε)) X u u' := by
  obtain ⟨g, c, G, g0, hc, g1⟩ := P.coefficients B S ε0 (by linarith) ph
  --> g : ℕ → ℂ;  c : ℂ;  G : Coefficients p κ l τ g;  g0 : ‖g 0 - 1‖ ≤ 5000 * ε;  hc : ‖c - c₂‖ ≤ 8 * ε
  --> g1 : g 1 = ↑p * (node τ 0 + 1 / 2 - ↑κ) / (node τ 0 + 1 / 2) * (c * g 0)
  obtain ⟨⟨p1, p2⟩, ⟨κ1, κ2⟩, -, ⟨τ1, -⟩, -⟩ := B.bounds
  --> p1 : 1.8685 ≤ p;  p2 : p ≤ 1.8686;  κ1 : 1.4448 ≤ κ;  κ2 : κ ≤ 1.4449;  τ1 : 1.07 ≤ τ
  obtain ⟨-, b, -, z, hl⟩ := coefficient_sizes B 0
  --> b : ‖↑p * (node τ 0 + 1 / 2) * (node τ 0 + 1 / 2 + ↑κ)‖ ≤ 2 * (↑0 + 4) * (↑0 + 4)
  --> z : ‖node τ 0‖ ≤ ↑0 + 2;  hl : ‖↑l‖ ≤ 3
  have z1 : 1 ≤ ‖node τ 0 + 1 / 2‖ := le_trans (by simp; linarith) (im_le_norm _)
  have m : ‖p * (node τ 0 + 1 / 2 - κ) / (node τ 0 + 1 / 2)‖ ≤ 8 := by
    grw [norm_div, ← z1, norm_mul, norm_sub_le, norm_add_le, z, Complex.norm_of_nonneg (r := p) (by linarith), Complex.norm_of_nonneg (r := κ) (by linarith), κ2, p2]
    --> ⊢ 1.8686 * (↑0 + 2 + ‖1 / 2‖ + 1.4449) / 1 ≤ 8
    norm_num
  replace g1 : ‖g 1 - h 1‖ ≤ 10 ^ 5 * ε := by
    have c1 : ‖c‖ ≤ 2 := by linarith [norm_sub_norm_le c c₂, P.small]
    rw [g1, h1]
    --> ⊢ ‖↑p * (node τ 0 + 1 / 2 - ↑κ) / (node τ 0 + 1 / 2) * (c * g 0) - ↑p * (node τ 0 + 1 / 2 - ↑κ) * c₂ / (node τ 0 + 1 / 2)‖ ≤ 10 ^ 5 * ε
    exact le_of_eq_of_le (congrArg _ (by ring)) ((norm_mul_le_of_le m (norm_add_le_of_le (norm_mul_le_of_le c1 g0) hc)).trans (by linarith))
  refine radSol_of_series G B (by linarith) (le_trans (by simpa using (abs_im_le_norm _).trans g0) (show 5000 * ε ≤ _ by linarith)) ?_
    (series_at_one G B (by rw [h0]; linarith) (by linarith) (fun n => ?_) last big)
  --> ⊢ |(node τ 0 * (node τ 0 ^ 2 + ↑l) * g 0 + 2 * ↑p * (node τ 0 + 1 / 2) * (node τ 0 + 1 / 2 + ↑κ) * g 1).im| ≤ 10 ^ 7 * ε
  · have k := (abs_im_le_norm _).trans (norm_add_le_of_le (norm_mul_le_of_le (norm_mul_le_of_le z (norm_add_le_of_le (norm_mul_le_of_le z z) hl)) g0)
      (norm_mul_le_of_le b (norm_add_le_of_le g1 g1)))
    --> k : |(node τ 0 * (node τ 0 * node τ 0 + ↑l) * (g 0 - 1) + ↑p * (node τ 0 + 1 / 2) * (node τ 0 + 1 / 2 + ↑κ) * (g 1 - h 1 + (g 1 - h 1))).im| ≤ (↑0 + 2) * ((↑0 + 2) * (↑0 + 2) + 3) * (5000 * ε) + 2 * (↑0 + 4) * (↑0 + 4) * (10 ^ 5 * ε + 10 ^ 5 * ε)
    refine le_of_eq_of_le ?_ ((abs_add_le _ _).trans ((add_le_add k fl).trans (by push_cast; /-> ⊢ (0 + 2) * ((0 + 2) * (0 + 2) + 3) * (5000 * ε) + 2 * (0 + 4) * (0 + 4) * (10 ^ 5 * ε + 10 ^ 5 * ε) + ε ≤ 10 ^ 7 * ε -/ linarith)))
    --> ⊢ … = |(node τ 0 * (node τ 0 * node τ 0 + ↑l) * (g 0 - 1) + ↑p * (node τ 0 + 1 / 2) * (node τ 0 + 1 / 2 + ↑κ) * (g 1 - h 1 + (g 1 - h 1))).im + (node τ 0 * (node τ 0 ^ 2 + ↑l) + 2 * ↑p ^ 2 * ((node τ 0 + 1 / 2) ^ 2 - ↑κ ^ 2) * c₂).im|
    have : node τ 0 + 1 / 2 ≠ 0 := ne_zero_of_re_pos (by simp)
    rw [← add_im, h1]; congr 2
    --> ⊢ … + … = … + … * (g 1 - ↑p * (node τ 0 + 1 / 2 - ↑κ) * c₂ / (node τ 0 + 1 / 2) + (g 1 - ↑p * (node τ 0 + 1 / 2 - ↑κ) * c₂ / (node τ 0 + 1 / 2))) + …
    generalize node τ 0 + 1 / 2 = z at this
    --> z : ℂ;  this : z ≠ 0
    --> ⊢ … + 2 * ↑p * z * (z + ↑κ) * g 1 = … + ↑p * z * (z + ↑κ) * (g 1 - ↑p * (z - ↑κ) * c₂ / z + (g 1 - ↑p * (z - ↑κ) * c₂ / z)) + (node τ 0 * (node τ 0 ^ 2 + ↑l) + 2 * ↑p ^ 2 * (z ^ 2 - ↑κ ^ 2) * c₂)
    field_simp; /-> ⊢ … = node τ 0 * (node τ 0 ^ 2 + ↑l) * (g 0 - 1) + ↑p * (z + ↑κ) * (z * g 1 - ↑p * (z - ↑κ) * c₂) * (1 + 1) + (node τ 0 * (node τ 0 ^ 2 + ↑l) + 2 * ↑p ^ 2 * c₂ * (z ^ 2 - ↑κ ^ 2)) -/ ring
  --> n : ℕ
  --> ⊢ ↑p * (node τ (n + 1) + 1 / 2) * (node τ (n + 1) + 1 / 2 + ↑κ) * h (n + 2) = ↑p * (node τ (n + 1) - 1 / 2) * (node τ (n + 1) - 1 / 2 - ↑κ) * h n - node τ (n + 1) * (node τ (n + 1) ^ 2 + ↑l) * h (n + 1)
  · rw [rel, mul_div_cancel₀ _ (norm_pos_iff.1 (by linarith [(coefficient_sizes B (n + 1)).2.2.1]))]

lemma angular_solution {p κ l τ ε : ℝ} {N : ℕ} {a b : ℕ → ℝ} (B : Box p κ l τ) (ε1 : ε ≤ 1 / 10 ^ 60) (N0 : 2 ≤ N)
    (step : ∀ n < N, a n = (2 * n * (2 * n + 1) + (l + 1 / 4 + p ^ 2)) * a (n + 1) - p ^ 2 * (2 * n + 2) * (2 * n + 1) * b (n + 1) ∧ b n = a (n + 1))
    (aN : 0 < a N) (bN : b N = 0) (small : 4 ^ N * a N ≤ ε) (a0 : |a 0| ≤ ε) (b0 : 0.5 ≤ b 0) :
    ∃ Y w w', AngSol (p ^ 2) (l + 1 / 4 + p ^ 2) (100 * (10 ^ 7 * ε)) Y w w' := by
  obtain ⟨-, -, ⟨l1, l2⟩, -, -, s1, s2⟩ := B.bounds
  --> l1 : -2.3804 ≤ l;  l2 : l ≤ -2.3803;  s1 : 3.4914 ≤ p ^ 2;  s2 : p ^ 2 ≤ 3.4915
  obtain ⟨N, rfl⟩ := Nat.exists_eq_add_of_le' N0
  --> N0 : 2 ≤ N + 2;  step : ∀ n < N + 2, …;  aN : 0 < a (N + 2);  bN : b (N + 2) = 0
  --> small : 4 ^ (N + 2) * a (N + 2) ≤ ε
  have pos : 0 < b 0 := by linarith
  have ε0 := (abs_nonneg _).trans a0
  --> ε0 : 0 ≤ ε
  have top := (step (N + 1) (by omega)).2
  --> top : b (N + 1) = a (N + 1 + 1)
  refine angSol_of_series (N := N) (c := fun k => (p ^ 2) ^ k * b k / b 0) (by linarith) (by linarith) (by linarith) (by linarith) (by linarith)
    (by simp [pos.ne']) (by simp [bN]) (by simp only [top]; positivity) (fun k hk => ?_) ?_
  --> k : ℕ;  hk : k ≤ N
  --> ⊢ p ^ 2 * ((p ^ 2) ^ k * b k / b 0) = ((2 * ↑k + 2) * (2 * ↑k + 3) + (l + 1 / 4 + p ^ 2)) * ((p ^ 2) ^ (k + 1) * b (k + 1) / b 0) - (2 * ↑k + 4) * (2 * ↑k + 3) * ((p ^ 2) ^ (k + 2) * b (k + 2) / b 0)
  · have := (step k (by omega)).2
    --> this : b k = a (k + 1)
    rw [(step (k + 1) (by omega)).1, ← (step (k + 1) (by omega)).2] at this
    --> this : b k = (2 * ↑(k + 1) * (2 * ↑(k + 1) + 1) + (l + 1 / 4 + p ^ 2)) * b (k + 1) - p ^ 2 * (2 * ↑(k + 1) + 2) * (2 * ↑(k + 1) + 1) * b (k + 1 + 1)
    generalize b 0 = d
    --> d : ℝ
    --> ⊢ p ^ 2 * ((p ^ 2) ^ k * b k / d) = … * ((p ^ 2) ^ (k + 1) * b (k + 1) / d) - (2 * ↑k + 4) * (2 * ↑k + 3) * ((p ^ 2) ^ (k + 2) * b (k + 2) / d)
    rw [this]; push_cast; /-> ⊢ p ^ 2 * ((p ^ 2) ^ k * ((2 * (↑k + 1) * (2 * (↑k + 1) + 1) + (l + 1 / 4 + p ^ 2)) * b (k + 1) - p ^ 2 * (2 * (↑k + 1) + 2) * (2 * (↑k + 1) + 1) * b (k + 1 + 1)) / d) = … -/ ring
  --> ⊢ |l + 1 / 4 + p ^ 2 - 2 * ((p ^ 2) ^ 1 * b 1 / b 0)| + p ^ 2 * ((p ^ 2) ^ (N + 1) * b (N + 1) / b 0) ≤ 100 * (10 ^ 7 * ε)
  · have e : l + 1 / 4 + p ^ 2 - 2 * ((p ^ 2) ^ 1 * b 1 / b 0) = a 0 / b 0 := by
      rw [(step 0 (by omega)).1, ← (step 0 (by omega)).2]; push_cast; field_simp; /-> ⊢ (l * 4 + 1 + 4 * p ^ 2) * b 0 - 4 * p ^ 2 * 2 * b 1 = b 0 * (4 * 2 * 0 * (2 * 0 + 1) + (l * 4 + 1 + 4 * p ^ 2)) - 4 * p ^ 2 * 2 * b 1 * (2 * 0 + 1) * (0 + 1) -/ ring
    rw [e, top, abs_div, abs_of_pos pos, ← mul_div_assoc, ← mul_assoc, ← pow_succ', ← add_div, div_le_iff₀ pos]
    --> ⊢ |a 0| + (p ^ 2) ^ (N + 1 + 1) * a (N + 1 + 1) ≤ 100 * (10 ^ 7 * ε) * b 0
    grw [a0, show p ^ 2 ≤ 4 by linarith, small, ← b0]; /-> ⊢ ε + ε ≤ 100 * (10 ^ 7 * ε) * 0.5 -/ linarith

end TwoCentre
end

/-! ## The long arithmetic of `numerics.py` is exact -/
noncomputable section
namespace Engine
open Numerics Finset

abbrev Mat := ℕ → ℝ

def mmul (kd : ℕ) (x y : Mat) : Mat := fun c => ∑ t ∈ range (nt kd c), sg kd c t * (x (ia kd c t) * y (ib kd c t))

def pairs (kd : ℕ) (M : ℕ → Mat) : ℕ → Mat := fun j => mmul kd (M (2 * j)) (M (2 * j + 1))

/-- The limbs `x j c` add up to entry `c` of the matrix `M j`. -/
def Holds (x : ℕ → ℕ → ℕ → ℝ) (M : ℕ → Mat) : Prop := ∀ j c, ∑ k ∈ range (K + 1), x j c k = M j c

lemma pad_sum (f : ℕ → ℝ) {o m n : ℕ} (h : o + m ≤ n) :
    ∑ i ∈ range n, (if o ≤ i ∧ i < o + m then f (i - o) else 0) = ∑ i ∈ range m, f i := by
  rw [← sum_filter, show (range n).filter (fun i => o ≤ i ∧ i < o + m) = Ico o (o + m) by ext; simp; omega, sum_Ico_eq_sum_range]; /-> ⊢ ∑ k ∈ range (o + m - o), f (o + k - o) = ∑ i ∈ range m, f i -/ simp

lemma split_last (f : ℕ → ℝ) (r : ℝ) (n : ℕ) : ∑ k ∈ range (n + 1), (if k < n then f k else r) = ∑ k ∈ range n, f k + r := by
  rw [sum_range_succ, if_neg (lt_irrefl n), sum_congr rfl fun k hk => if_pos (mem_range.1 hk)]

lemma sum_chunks (f : ℕ → ℝ) (m n : ℕ) : ∑ k ∈ range (m * n), f k = ∑ a ∈ range n, ∑ b ∈ range m, f (m * a + b) := by
  induction n with
  | zero => simp
  | succ n ih => rw [Nat.mul_succ, sum_range_add, ih, sum_range_succ]

lemma cauchy (f g : ℕ → ℝ) (n : ℕ) : ∑ k ∈ range n, ∑ a ∈ range (k + 1), f a * g (k - a) +
    ∑ a ∈ range (n + 1), f a * ∑ b ∈ range (a + 1), g (n - b) = (∑ a ∈ range (n + 1), f a) * ∑ b ∈ range (n + 1), g b := by
  have : ∑ a ∈ range n, ∑ b ∈ range (n - a), f a * g b = ∑ a ∈ range (n + 1), ∑ b ∈ range (n - a), f a * g b := by simp [sum_range_succ]
  rw [sum_range_diag_flip n fun a b => f a * g b, this, ← sum_add_distrib, sum_mul]
  --> ⊢ ∑ x ∈ range (n + 1), (∑ b ∈ range (n - x), f x * g b + f x * ∑ b ∈ range (x + 1), g (n - b)) = ∑ i ∈ range (n + 1), f i * ∑ b ∈ range (n + 1), g b
  refine sum_congr rfl fun a ha => ?_
  --> a : ℕ;  ha : a ∈ range (n + 1)
  --> ⊢ ∑ b ∈ range (n - a), f a * g b + f a * ∑ b ∈ range (a + 1), g (n - b) = f a * ∑ b ∈ range (n + 1), g b
  rw [mem_range] at ha
  --> ha : a < n + 1
  rw [← mul_sum, ← mul_add, show n + 1 = n - a + (a + 1) by omega, sum_range_add g, ← sum_range_reflect _ (a + 1)]
  --> ⊢ f a * (∑ i ∈ range (n - a), g i + ∑ j ∈ range (a + 1), g (n - (a + 1 - 1 - j))) = f a * (∑ x ∈ range (n - a), g x + ∑ x ∈ range (a + 1), g (n - a + x))
  congr 2; /-> ⊢ ∑ j ∈ range (a + 1), g (n - (a + 1 - 1 - j)) = ∑ x ∈ range (a + 1), g (n - a + x) -/ exact sum_congr rfl fun b hb => congrArg g (by rw [mem_range] at hb; /-> b : ℕ;  hb : b < a + 1  ⊢ n - (a + 1 - 1 - b) = n - a + b -/ omega)

def carryOf (r node : ℕ) (z digit : ℕ → ℕ → ℕ → ℝ) (j c k : ℕ) : ℝ :=
  let u := up r (node + j) c
  let o := down r (node + j) c
  if k < K then digit j c k else ∑ i ∈ range (K + 1 + u + o),
    ((if o ≤ i ∧ i < o + (K + 1) then z j c (i - o) else 0) - if u ≤ i ∧ i < u + K then digit j c (i - u) else 0)

lemma Holds.carry {z x : ℕ → ℕ → ℕ → ℝ} {M : ℕ → Mat} (h : Holds z M) (r node : ℕ) (digit : ℕ → ℕ → ℕ → ℝ)
    (e : x = carryOf r node z digit) : Holds x M := fun j c => by
  --> ⊢ ∑ k ∈ range (K + 1), x j c k = M j c
  simp only [e, carryOf]
  --> ⊢ (∑ x ∈ range (K + 1), if x < K then digit j c x else ∑ i ∈ range (K + 1 + up r (node + j) c + down r (node + j) c), ((if down r (node + j) c ≤ i ∧ i < down r (node + j) c + (K + 1) then z j c (i - down r (node + j) c) else 0) - if up r (node + j) c ≤ i ∧ i < up r (node + j) c + K then digit j c (i - up r (node + j) c) else 0)) = M j c
  rw [split_last, sum_sub_distrib, pad_sum (z j c) (by omega), pad_sum (digit j c) (by omega), h]; /-> ⊢ ∑ k ∈ range K, digit j c k + (M j c - ∑ i ∈ range K, digit j c i) = M j c -/ ring

def productOf (kd : ℕ) (x : ℕ → ℕ → ℕ → ℝ) (j c k : ℕ) : ℝ :=
  let ev (j c a p : ℕ) := ∑ b ∈ range T, EV p b * x j c (T * a + b)
  let co (a b : ℕ) := ∑ p ∈ range P, IN b p * ∑ t ∈ range (nt kd c), sg kd c t *
    ∑ b ∈ range (a + 1), ev (2 * j) (ia kd c t) b p * ev (2 * j + 1) (ib kd c t) (a - b) p
  let ch (j c a : ℕ) := if a < A then ∑ b ∈ range T, x j c (T * a + b) else x j c K
  if k < K then (co (k / T) (k % T) + if 0 < k / T then co (k / T - 1) (T + k % T) else 0) / TOOM else
    (∑ b ∈ range T, co (A - 1) (T + b)) / TOOM + ∑ t ∈ range (nt kd c), sg kd c t *
      ∑ a ∈ range (A + 1), ch (2 * j) (ia kd c t) a * ∑ b ∈ range (a + 1), ch (2 * j + 1) (ib kd c t) (A - b)

def Toom : Prop := ∀ b, b < 2 * T → ∀ e, e < P → ∑ p ∈ range P, IN b p * point p ^ e = if b = e then TOOM else 0

lemma Toom.chunk (H : Toom) (x y : ℕ → ℝ) :
    ∑ p ∈ range P, (∑ b ∈ range (T + T), IN b p) * ((∑ b ∈ range T, EV p b * x b) * ∑ b ∈ range T, EV p b * y b) =
      TOOM * ((∑ b ∈ range T, x b) * ∑ b ∈ range T, y b) := by
  simp only [sum_mul_sum (range T)]; simp only [mul_sum]
  --> ⊢ ∑ x_1 ∈ range P, ∑ x_2 ∈ range T, ∑ i ∈ range T, (∑ b ∈ range (T + T), IN b x_1) * (EV x_1 x_2 * x x_2 * (EV x_1 i * y i)) = ∑ x_1 ∈ range T, ∑ i ∈ range T, TOOM * (x x_1 * y i)
  rw [sum_comm]; refine sum_congr rfl fun a ha => ?_
  --> a : ℕ;  ha : a ∈ range T
  --> ⊢ ∑ x_1 ∈ range P, ∑ i ∈ range T, (∑ b ∈ range (T + T), IN b x_1) * (EV x_1 a * x a * (EV x_1 i * y i)) = ∑ i ∈ range T, TOOM * (x a * y i)
  rw [sum_comm]; refine sum_congr rfl fun b hb => ?_
  --> b : ℕ;  hb : b ∈ range T
  --> ⊢ ∑ x_1 ∈ range P, (∑ b ∈ range (T + T), IN b x_1) * (EV x_1 a * x a * (EV x_1 b * y b)) = TOOM * (x a * y b)
  rw [mem_range] at ha hb
  --> ha : a < T;  hb : b < T
  have := sum_congr (s₁ := range (T + T)) rfl fun i hi => H i (by rw [mem_range] at hi; omega) (a + b) (by unfold P; /-> i : ℕ;  hi : i ∈ range (T + T)  ⊢ a + b < 2 * T - 1 -/ omega)
  --> this : ∑ i ∈ range (T + T), ∑ p ∈ range P, IN i p * point p ^ (a + b) = ∑ i ∈ range (T + T), if i = a + b then TOOM else 0
  rw [sum_ite_eq', if_pos (mem_range.2 (by omega)), sum_comm] at this
  --> this : ∑ y ∈ range P, ∑ x ∈ range (T + T), IN x y * point y ^ (a + b) = TOOM
  rw [← this, sum_mul]; refine sum_congr rfl fun p _ => ?_
  --> p : ℕ;  x✝ : p ∈ range P
  --> ⊢ (∑ b ∈ range (T + T), IN b p) * (EV p a * x a * (EV p b * y b)) = (∑ x ∈ range (T + T), IN x p * point p ^ (a + b)) * (x a * y b)
  rw [← sum_mul, EV, EV]; /-> ⊢ (∑ b ∈ range (T + T), IN b p) * (point p ^ a * x a * (point p ^ b * y b)) = (∑ i ∈ range (T + T), IN i p) * point p ^ (a + b) * (x a * y b) -/ ring

lemma overlap (co : ℕ → ℕ → ℝ) : ∑ k ∈ range K, (co (k / T) (k % T) + if 0 < k / T then co (k / T - 1) (T + k % T) else 0) +
    ∑ b ∈ range T, co (A - 1) (T + b) = ∑ a ∈ range A, ∑ b ∈ range (T + T), co a b := by
  obtain ⟨n, hn⟩ : ∃ n, A = n + 1 := ⟨A - 1, rfl⟩
  rw [K, sum_chunks, sum_congr rfl fun a _ => sum_congr rfl (g := fun b => co a b + if 0 < a then co (a - 1) (T + b) else 0) fun b hb => by
    --> a : ℕ;  x✝ : a ∈ range A;  b : ℕ;  hb : b ∈ range T
    --> ⊢ (co ((T * a + b) / T) ((T * a + b) % T) + if 0 < (T * a + b) / T then co ((T * a + b) / T - 1) (T + (T * a + b) % T) else 0) = co a b + if 0 < a then co (a - 1) (T + b) else 0
    rw [mem_range] at hb
    --> hb : b < T
    rw [Nat.mul_add_div (by omega), Nat.mul_add_mod, Nat.div_eq_of_lt hb, Nat.mod_eq_of_lt hb, add_zero]]
  --> ⊢ ∑ a ∈ range A, ∑ b ∈ range T, (co a b + if 0 < a then co (a - 1) (T + b) else 0) + ∑ b ∈ range T, co (A - 1) (T + b) = …
  simp only [sum_range_add _ T, sum_add_distrib]
  --> ⊢ (∑ x ∈ range A, ∑ x_1 ∈ range T, co x x_1 + ∑ x ∈ range A, ∑ x_1 ∈ range T, if 0 < x then co (x - 1) (T + x_1) else 0) + ∑ b ∈ range T, co (A - 1) (T + b) = ∑ x ∈ range A, ∑ x_1 ∈ range T, co x x_1 + ∑ x ∈ range A, ∑ x_1 ∈ range T, co x (T + x_1)
  rw [add_assoc, add_right_inj, hn, sum_range_succ', sum_range_succ]; /-> ⊢ ((∑ k ∈ range n, ∑ x ∈ range T, if 0 < k + 1 then co (k + 1 - 1) (T + x) else 0) + ∑ x ∈ range T, if 0 < 0 then co (0 - 1) (T + x) else 0) + ∑ b ∈ range T, co (n + 1 - 1) (T + b) = ∑ x ∈ range n, ∑ x_1 ∈ range T, co x (T + x_1) + ∑ x ∈ range T, co n (T + x) -/ simp

lemma Holds.product {z x : ℕ → ℕ → ℕ → ℝ} {M : ℕ → Mat} (h : Holds x M) (H : Toom) (kd : ℕ) (e : z = productOf kd x) :
    Holds z (pairs kd M) := fun j c => by
  --> ⊢ ∑ k ∈ range (K + 1), z j c k = pairs kd M j c
  subst e; unfold productOf; extract_lets ev co ch
  --> ev : ℕ → ℕ → ℕ → ℕ → ℝ;  co : ℕ → ℕ → ℝ;  ch : ℕ → ℕ → ℕ → ℝ
  --> ⊢ (∑ k ∈ range (K + 1), if k < K then (co (k / T) (k % T) + if 0 < k / T then co (k / T - 1) (T + k % T) else 0) / TOOM else (∑ b ∈ range T, co (A - 1) (T + b)) / TOOM + ∑ t ∈ range (nt kd c), sg kd c t * ∑ a ∈ range (A + 1), ch (2 * j) (ia kd c t) a * ∑ b ∈ range (a + 1), ch (2 * j + 1) (ib kd c t) (A - b)) = pairs kd M j c
  have T0 : TOOM ≠ 0 := Nat.cast_ne_zero.2 (Nat.factorial_ne_zero _)
  have whole : ∀ j c, M j c = ∑ a ∈ range (A + 1), ch j c a := fun j c => by
    --> ⊢ M j c = ∑ a ∈ range (A + 1), ch j c a
    rw [← h, split_last, sum_range_succ, ← sum_chunks]; /-> ⊢ ∑ x_1 ∈ range K, x j c x_1 + x j c K = ∑ k ∈ range (T * A), x j c k + x j c K -/ rfl
  have part : ∀ a ∈ range A, ∑ b ∈ range (T + T), co a b = TOOM * ∑ t ∈ range (nt kd c), sg kd c t *
      ∑ b ∈ range (a + 1), ch (2 * j) (ia kd c t) b * ch (2 * j + 1) (ib kd c t) (a - b) := fun a ha => by
    --> a : ℕ;  ha : a ∈ range A
    --> ⊢ ∑ b ∈ range (T + T), co a b = TOOM * ∑ t ∈ range (nt kd c), sg kd c t * ∑ b ∈ range (a + 1), ch (2 * j) (ia kd c t) b * ch (2 * j + 1) (ib kd c t) (a - b)
    simp only [co]; rw [sum_comm]; simp only [← sum_mul]; simp only [mul_sum]
    --> ⊢ ∑ x ∈ range P, ∑ x_1 ∈ range (nt kd c), ∑ i ∈ range (a + 1), (∑ i ∈ range (T + T), IN i x) * (sg kd c x_1 * (ev (2 * j) (ia kd c x_1) i x * ev (2 * j + 1) (ib kd c x_1) (a - i) x)) = ∑ x ∈ range (nt kd c), ∑ i ∈ range (a + 1), TOOM * (sg kd c x * (ch (2 * j) (ia kd c x) i * ch (2 * j + 1) (ib kd c x) (a - i)))
    rw [sum_comm]; refine sum_congr rfl fun t _ => ?_
    --> t : ℕ;  x✝ : t ∈ range (nt kd c)
    --> ⊢ ∑ x ∈ range P, ∑ i ∈ range (a + 1), (∑ i ∈ range (T + T), IN i x) * (sg kd c t * (ev (2 * j) (ia kd c t) i x * ev (2 * j + 1) (ib kd c t) (a - i) x)) = ∑ i ∈ range (a + 1), TOOM * (sg kd c t * (ch (2 * j) (ia kd c t) i * ch (2 * j + 1) (ib kd c t) (a - i)))
    rw [sum_comm]; refine sum_congr rfl fun b hb => ?_
    --> b : ℕ;  hb : b ∈ range (a + 1)
    --> ⊢ ∑ x ∈ range P, (∑ i ∈ range (T + T), IN i x) * (sg kd c t * (ev (2 * j) (ia kd c t) b x * ev (2 * j + 1) (ib kd c t) (a - b) x)) = TOOM * (sg kd c t * (ch (2 * j) (ia kd c t) b * ch (2 * j + 1) (ib kd c t) (a - b)))
    rw [mem_range] at ha hb
    --> ha : a < A;  hb : b < a + 1
    simp only [mul_left_comm _ (sg kd c t), ← mul_sum, ch, ev]
    rw [H.chunk, if_pos (by omega), if_pos (by omega)]
  rw [split_last, ← sum_div, ← add_assoc, ← add_div, overlap co, sum_congr rfl part, ← mul_sum, mul_div_cancel_left₀ _ T0, sum_comm, ← sum_add_distrib]
  --> ⊢ ∑ x ∈ range (nt kd c), (∑ x_1 ∈ range A, sg kd c x * ∑ b ∈ range (x_1 + 1), ch (2 * j) (ia kd c x) b * ch (2 * j + 1) (ib kd c x) (x_1 - b) + sg kd c x * ∑ a ∈ range (A + 1), ch (2 * j) (ia kd c x) a * ∑ b ∈ range (a + 1), ch (2 * j + 1) (ib kd c x) (A - b)) = pairs kd M j c
  refine sum_congr rfl fun t _ => ?_
  --> t : ℕ;  x✝ : t ∈ range (nt kd c)
  --> ⊢ ∑ x ∈ range A, sg kd c t * ∑ b ∈ range (x + 1), ch (2 * j) (ia kd c t) b * ch (2 * j + 1) (ib kd c t) (x - b) + sg kd c t * ∑ a ∈ range (A + 1), ch (2 * j) (ia kd c t) a * ∑ b ∈ range (a + 1), ch (2 * j + 1) (ib kd c t) (A - b) = sg kd c t * (M (2 * j) (ia kd c t) * M (2 * j + 1) (ib kd c t))
  rw [← mul_sum, ← mul_add, cauchy, whole, whole]

def IsPolyn (n : ℕ) (f : ℕ → ℝ) : Prop := ∃ p : Polynomial ℝ, p.natDegree ≤ n ∧ ∀ j, f j = p.eval (j : ℝ)

lemma IsPolyn.sum {n : ℕ} {f : ℕ → ℕ → ℝ} (s : Finset ℕ) (h : ∀ t, IsPolyn n (f t)) : IsPolyn n fun j => ∑ t ∈ s, f t j := by
  choose p h1 h2 using h
  --> p : ℕ → Polynomial ℝ;  h1 : ∀ (t : ℕ), (p t).natDegree ≤ n
  --> h2 : ∀ (t j : ℕ), f t j = Polynomial.eval (↑j) (p t)
  exact ⟨∑ t ∈ s, p t, Polynomial.natDegree_sum_le_of_forall_le _ _ fun t _ => h1 t, fun j => by simp [h2, Polynomial.eval_finset_sum]⟩

lemma IsPolyn.newton {n : ℕ} {f : ℕ → ℝ} (h : IsPolyn n f) {j : ℕ} (hj : n < j) :
    f j = ∑ i ∈ range (n + 1), j.choose i * ∑ t ∈ range (i + 1), NW i t * f t := by
  obtain ⟨p, h1, h2⟩ := h
  --> p : Polynomial ℝ;  h1 : p.natDegree ≤ n;  h2 : ∀ (j : ℕ), f j = Polynomial.eval (↑j) p
  have := shift_eq_sum_fwdDiff_iter (1 : ℝ) p.eval j 0
  --> this : Polynomial.eval (0 + j • 1) p = ∑ k ∈ range (j + 1), j.choose k • (fwdDiff 1)^[k] (fun x => Polynomial.eval x p) 0
  rw [← sum_subset (s₁ := range (n + 1)) (by simp; omega) fun i _ hi => by
    --> i : ℕ;  x✝ : i ∈ range (j + 1);  hi : i ∉ range (n + 1)
    --> ⊢ j.choose i • (fwdDiff 1)^[i] (fun x => Polynomial.eval x p) 0 = 0
    rw [Polynomial.fwdDiff_iter_eq_zero_of_degree_lt (by simp at hi; omega)]; simp] at this
  --> this : Polynomial.eval (0 + j • 1) p = ∑ x ∈ range (n + 1), j.choose x • (fwdDiff 1)^[x] (fun x => Polynomial.eval x p) 0
  simpa [fwdDiff_iter_eq_sum_shift, h2, NW] using this

def nested (e : ℕ) (f : ℕ → ℝ) : ℕ → ℕ → ℝ
  | 0, t => f t
  | n + 1, t => f t + (e - t : ℕ) * nested e f n (t + 1)

lemma nested_eq (e : ℕ) (f : ℕ → ℝ) (n t : ℕ) :
    e.descFactorial t * nested e f n t = ∑ i ∈ range (n + 1), e.descFactorial (t + i) * f (t + i) := by
  induction n generalizing t with
  --> ⊢ ↑(e.descFactorial t) * nested e f 0 t = ∑ i ∈ range (0 + 1), ↑(e.descFactorial (t + i)) * f (t + i)
  | zero => simp [nested]
  | succ n ih =>
    --> ih : ∀ (t : ℕ), ↑(e.descFactorial t) * nested e f n t = ∑ i ∈ range (n + 1), ↑(e.descFactorial (t + i)) * f (t + i)
    --> ⊢ ↑(e.descFactorial t) * nested e f (n + 1) t = ∑ i ∈ range (n + 1 + 1), ↑(e.descFactorial (t + i)) * f (t + i)
    rw [sum_range_succ', sum_congr rfl (g := fun i => e.descFactorial (t + 1 + i) * f (t + 1 + i)) fun i _ => by rw [add_comm i, add_assoc]]
    --> ⊢ … = ∑ i ∈ range (n + 1), ↑(e.descFactorial (t + 1 + i)) * f (t + 1 + i) + ↑(e.descFactorial (t + 0)) * f (t + 0)
    rw [← ih, nested, Nat.descFactorial_succ, Nat.cast_mul, add_zero]; /-> ⊢ ↑(e.descFactorial t) * (f t + ↑(e - t) * nested e f n (t + 1)) = ↑(e - t) * ↑(e.descFactorial t) * nested e f n (t + 1) + ↑(e.descFactorial t) * f t -/ ring

def extensionOf (n : ℕ) (x : ℕ → ℕ → ℕ → ℝ) (c k j : ℕ) : ℝ :=
  let nw (i : ℕ) := if i ≤ n then NF i * ∑ t ∈ range (i + 1), NW i t * x t c k else 0
  let grp (e b : ℕ) := horner e (nw (b + 0)) (nw (b + 1)) (nw (b + 2)) (nw (b + 3)) (nw (b + 4)) (nw (b + 5)) (nw (b + 6)) (nw (b + 7)) (nw (b + 8)) (nw (b + 9)) (nw (b + 10)) (nw (b + 11)) (nw (b + 12)) (nw (b + 13)) (nw (b + 14)) (nw (b + 15)) (nw (b + 16)) (nw (b + 17)) (nw (b + 18)) (nw (b + 19)) (nw (b + 20)) (nw (b + 21)) (nw (b + 22)) (nw (b + 23)) (nw (b + 24)) (nw (b + 25)) (nw (b + 26)) (nw (b + 27)) (nw (b + 28)) (nw (b + 29)) (nw (b + 30)) (nw (b + 31))
  if j ≤ n then x j c k else (∑ g ∈ range (n / 32 + 1), GW j g * grp (j - 32 * g) (32 * g)) / COMMON

lemma Holds.extension {y x : ℕ → ℕ → ℕ → ℝ} {M : ℕ → Mat} (h : Holds x M) (n : ℕ) (hM : ∀ c, IsPolyn n (M · c))
    (e : y = extensionOf n x) : Holds (fun j c k => y c k j) M := fun j c => by
  --> ⊢ ∑ k ∈ range (K + 1), (fun j c k => y c k j) j c k = M j c
  subst e
  --> ⊢ ∑ k ∈ range (K + 1), (fun j c k => extensionOf n x c k j) j c k = M j c
  by_cases hj : j ≤ n
  --> hj : j ≤ n
  · simp only [extensionOf, if_pos hj]; /-> ⊢ ∑ k ∈ range (K + 1), x j c k = M j c -/ exact h j c
  --> hj : ¬j ≤ n
  have key : ∀ k, extensionOf n x c k j = ∑ i ∈ range (n + 1), j.choose i * ∑ t ∈ range (i + 1), NW i t * x t c k := fun k => by
    --> k : ℕ
    --> ⊢ extensionOf n x c k j = ∑ i ∈ range (n + 1), ↑(j.choose i) * ∑ t ∈ range (i + 1), NW i t * x t c k
    unfold extensionOf; extract_lets nw grp
    --> nw : ℕ → ℝ;  grp : ℕ → ℕ → ℝ
    --> ⊢ (if j ≤ n then x j c k else (∑ g ∈ range (n / 32 + 1), GW j g * grp (j - 32 * g) (32 * g)) / COMMON) = …
    have C0 : COMMON ≠ 0 := ne_of_gt (by unfold COMMON; exact Nat.ofNat_pos)
    have hg : ∀ e b, grp e b = ∑ i ∈ range 32, e.descFactorial i * nw (b + i) := fun e b => by
      --> e b : ℕ  ⊢ grp e b = ∑ i ∈ range 32, ↑(e.descFactorial i) * nw (b + i)
      have := nested_eq e (fun i => nw (b + i)) 31 0
      --> this : ↑(e.descFactorial 0) * nested e (fun i => nw (b + i)) 31 0 = ∑ i ∈ range (31 + 1), ↑(e.descFactorial (0 + i)) * nw (b + (0 + i))
      simp only [Nat.descFactorial_zero, Nat.cast_one, one_mul, zero_add] at this
      --> this : nested e (fun i => nw (b + i)) 31 0 = ∑ x ∈ range (31 + 1), ↑(e.descFactorial x) * nw (b + x)
      rw [← this]; /-> ⊢ grp e b = nested e (fun i => nw (b + i)) 31 0 -/ simp only [grp, horner, nested]
    rw [if_neg hj, div_eq_iff C0, ← show (range (32 * (n / 32 + 1))).filter (· ≤ n) = range (n + 1) by ext; simp; omega, sum_filter, sum_chunks, sum_mul]
    --> ⊢ ∑ g ∈ range (n / 32 + 1), GW j g * grp (j - 32 * g) (32 * g) = ∑ i ∈ range (n / 32 + 1), (∑ b ∈ range 32, if 32 * i + b ≤ n then ↑(j.choose (32 * i + b)) * ∑ t ∈ range (32 * i + b + 1), NW (32 * i + b) t * x t c k else 0) * COMMON
    refine sum_congr rfl fun g _ => ?_
    --> g : ℕ;  x✝ : g ∈ range (n / 32 + 1)
    --> ⊢ GW j g * grp (j - 32 * g) (32 * g) = (∑ b ∈ range 32, if 32 * g + b ≤ n then ↑(j.choose (32 * g + b)) * ∑ t ∈ range (32 * g + b + 1), NW (32 * g + b) t * x t c k else 0) * COMMON
    rw [hg, mul_sum, sum_mul]; refine sum_congr rfl fun i hi => ?_
    --> i : ℕ;  hi : i ∈ range 32
    --> ⊢ GW j g * (↑((j - 32 * g).descFactorial i) * nw (32 * g + i)) = (if 32 * g + i ≤ n then ↑(j.choose (32 * g + i)) * ∑ t ∈ range (32 * g + i + 1), NW (32 * g + i) t * x t c k else 0) * COMMON
    rw [mem_range] at hi
    --> hi : i < 32
    simp only [nw]; split_ifs
    --> h✝ : 32 * g + i ≤ n
    --> ⊢ GW j g * (↑((j - 32 * g).descFactorial i) * (NF (32 * g + i) * …)) = (↑(j.choose (32 * g + i)) * ∑ t ∈ range (32 * g + i + 1), NW (32 * g + i) t * x t c k) * COMMON
    · have := Nat.descFactorial_mul_descFactorial (n := j) (Nat.le_add_right (32 * g) i)
      --> this : (j - 32 * g).descFactorial (32 * g + i - 32 * g) * j.descFactorial (32 * g) = j.descFactorial (32 * g + i)
      rw [Nat.add_sub_cancel_left, j.descFactorial_eq_factorial_mul_choose, j.descFactorial_eq_factorial_mul_choose, ← Nat.cast_inj (R := ℝ)] at this
      --> this : ↑((j - 32 * g).descFactorial i * ((32 * g).factorial * j.choose (32 * g))) = ↑((32 * g + i).factorial * j.choose (32 * g + i))
      rw [GW, NF, show (32 * g + i) / 32 = g by omega]
      --> ⊢ COMMON * ↑(j.choose (32 * g)) * ↑(32 * g).factorial / ↑(32 * g + 31).factorial * (↑((j - 32 * g).descFactorial i) * (↑(32 * g + 31).factorial / ↑(32 * g + i).factorial * …)) = …
      generalize ∑ t ∈ range (32 * g + i + 1), NW (32 * g + i) t * x t c k = S
      --> S : ℝ  ⊢ … * (↑((j - 32 * g).descFactorial i) * (… * S)) = ↑(j.choose (32 * g + i)) * S * COMMON
      push_cast at this; field_simp; /-> this : ↑((j - 32 * g).descFactorial i) * (↑(32 * g).factorial * ↑(j.choose (32 * g))) = ↑(32 * g + i).factorial * ↑(j.choose (32 * g + i))  ⊢ ↑(j.choose (32 * g)) * ↑(32 * g).factorial * ↑((j - 32 * g).descFactorial i) * S = ↑(32 * g + i).factorial * S * ↑(j.choose (32 * g + i)) -/ linear_combination S * this
    --> h✝ : ¬32 * g + i ≤ n  ⊢ GW j g * (↑((j - 32 * g).descFactorial i) * 0) = 0 * COMMON
    · simp
  rw [(hM c).newton (not_le.1 hj)]
  --> ⊢ … = ∑ i ∈ range (n + 1), ↑(j.choose i) * ∑ t ∈ range (i + 1), NW i t * M t c
  simp only [key, ← h _ c, mul_sum]
  --> ⊢ ∑ x_1 ∈ range (K + 1), ∑ x_2 ∈ range (n + 1), ∑ i ∈ range (x_2 + 1), ↑(j.choose x_2) * (NW x_2 i * x i c x_1) = ∑ x_1 ∈ range (n + 1), ∑ x_2 ∈ range (x_1 + 1), ∑ i ∈ range (K + 1), ↑(j.choose x_1) * (NW x_1 x_2 * x x_2 c i)
  rw [sum_comm]; /-> ⊢ ∑ y ∈ range (n + 1), ∑ x_1 ∈ range (K + 1), ∑ i ∈ range (y + 1), ↑(j.choose y) * (NW y i * x i c x_1) = … -/ exact sum_congr rfl fun i _ => sum_comm

/-- Factor `j` of run `r`. -/
def base (r j : ℕ) : Mat := fun c => ∑ k ∈ range (F + 1), factor r j c k

lemma sum_coarse (f : ℕ → ℝ) : ∑ k ∈ range (K + 1), ∑ t ∈ range 3, f (3 * k + t) = ∑ k ∈ range (F + 1), f k := by
  rw [← sum_chunks, F, Nat.mul_succ]

def tower (kd : ℕ) (M : ℕ → Mat) : ℕ → ℕ → Mat
  | 0 => M
  | l + 1 => pairs kd (tower kd M l)

lemma Holds.next {z x : ℕ → ℕ → ℕ → ℝ} {M : ℕ → Mat} {kd l : ℕ} (h : Holds x (tower kd M l)) (H : Toom)
    (e : z = productOf kd x) : Holds z (tower kd M (l + 1)) := h.product H kd e

open Polynomial in
lemma factor_poly (r c k : ℕ) : IsPolyn (Numerics.degree (kind r)) (Numerics.factor r · c k) := by
  unfold Numerics.factor Numerics.degree kind
  --> ⊢ IsPolyn (3 - min (r / 2) 2) fun x => if r < 2 then radial r (↑x) c k else if r < 4 then angular (r - 2) (↑x) c k else exponential r (↑x) c k
  split_ifs
  --> h✝ : r < 2  ⊢ IsPolyn (3 - min (r / 2) 2) fun x => radial r (↑x) c k
  · let f := (radial r · c k)
    refine ⟨C (f 0) + X * (C (f 1 - f 0) + (X - C 1) * (C ((f 2 - 2 * f 1 + f 0) / 2) + (X - C 2) * C ((f 3 - 3 * f 2 + 3 * f 1 - f 0) / 6))),
      le_trans (b := 3) (by compute_degree) (by omega), fun j => ?_⟩
    --> j : ℕ
    --> ⊢ (fun x => radial r (↑x) c k) j = eval (↑j) (C (f 0) + X * (C (f 1 - f 0) + (X - C 1) * (C ((f 2 - 2 * f 1 + f 0) / 2) + (X - C 2) * C ((f 3 - 3 * f 2 + 3 * f 1 - f 0) / 6))))
    simp only [eval_add, eval_mul, eval_sub, eval_C, eval_X, f, radial]
    iterate 14 (rcases c with _ | c; · simp only [Nat.reduceAdd, Nat.reduceEqDiff, reduceIte]; ring)
    simp
  --> h✝¹ : ¬r < 2;  h✝ : r < 4  ⊢ IsPolyn (3 - min (r / 2) 2) fun x => angular (r - 2) (↑x) c k
  · let f := (angular (r - 2) · c k)
    refine ⟨C (f 0) + X * (C (f 1 - f 0) + (X - C 1) * C ((f 2 - 2 * f 1 + f 0) / 2)), le_trans (b := 2) (by compute_degree) (by omega), fun j => ?_⟩
    --> j : ℕ
    --> ⊢ (fun x => angular (r - 2) (↑x) c k) j = eval (↑j) (C (f 0) + X * (C (f 1 - f 0) + (X - C 1) * C ((f 2 - 2 * f 1 + f 0) / 2)))
    simp only [eval_add, eval_mul, eval_sub, eval_C, eval_X, f, angular]
    split_ifs <;> ring
  --> h✝¹ : ¬r < 2;  h✝ : ¬r < 4  ⊢ IsPolyn (3 - min (r / 2) 2) fun x => exponential r (↑x) c k
  · let f := (exponential r · c k)
    refine ⟨C (f 0) + X * C (f 1 - f 0), le_trans (b := 1) (by compute_degree) (by omega), fun j => ?_⟩
    --> j : ℕ  ⊢ (fun x => exponential r (↑x) c k) j = eval (↑j) (C (f 0) + X * C (f 1 - f 0))
    simp only [eval_add, eval_mul, eval_C, eval_X, f, exponential]
    --> ⊢ (if c < 2 then (↑j + 1) * limb one k else if c = 2 then 0 else limb (arg r (c - 3)) k) = (if c < 2 then (0 + 1) * limb one k else if c = 2 then 0 else limb (arg r (c - 3)) k) + ↑j * ((if c < 2 then (1 + 1) * limb one k else if c = 2 then 0 else limb (arg r (c - 3)) k) - if c < 2 then (0 + 1) * limb one k else if c = 2 then 0 else limb (arg r (c - 3)) k)
    split_ifs <;> ring

lemma tower_poly (r l c : ℕ) : IsPolyn (degree (kind r) * 2 ^ l) (tower (kind r) (base r) l · c) := by
  induction l generalizing c with
  --> ⊢ IsPolyn (degree (kind r) * 2 ^ 0) fun x => tower (kind r) (base r) 0 x c
  | zero => rw [pow_zero, mul_one]; /-> ⊢ IsPolyn (degree (kind r)) fun x => tower (kind r) (base r) 0 x c -/ exact IsPolyn.sum (range (F + 1)) (factor_poly r c)
  | succ l ih =>
    --> ih : ∀ (c : ℕ), IsPolyn (degree (kind r) * 2 ^ l) fun x => tower (kind r) (base r) l x c
    --> ⊢ IsPolyn (degree (kind r) * 2 ^ (l + 1)) fun x => tower (kind r) (base r) (l + 1) x c
    simp only [tower, pairs, mmul]
    --> ⊢ IsPolyn (degree (kind r) * 2 ^ (l + 1)) fun x => ∑ t ∈ range (nt (kind r) c), sg (kind r) c t * (tower (kind r) (base r) l (2 * x) (ia (kind r) c t) * tower (kind r) (base r) l (2 * x + 1) (ib (kind r) c t))
    refine .sum _ fun t => ?_
    --> t : ℕ  ⊢ IsPolyn (degree (kind r) * 2 ^ (l + 1)) fun x => …
    obtain ⟨p, p1, p2⟩ := ih (ia (kind r) c t); obtain ⟨q, q1, q2⟩ := ih (ib (kind r) c t)
    --> p : Polynomial ℝ;  p1 : p.natDegree ≤ degree (kind r) * 2 ^ l
    --> p2 : ∀ (j : ℕ), (fun x => tower (kind r) (base r) l x (ia (kind r) c t)) j = Polynomial.eval (↑j) p
    --> q : Polynomial ℝ;  q1 : q.natDegree ≤ degree (kind r) * 2 ^ l
    --> q2 : ∀ (j : ℕ), (fun x => tower (kind r) (base r) l x (ib (kind r) c t)) j = Polynomial.eval (↑j) q
    have d1 : (2 * .X : Polynomial ℝ).natDegree ≤ 1 := by compute_degree
    have d2 : (2 * .X + 1 : Polynomial ℝ).natDegree ≤ 1 := by compute_degree
    have d := Polynomial.natDegree_mul_le_of_le (Polynomial.natDegree_comp_le.trans (Nat.mul_le_mul p1 d1))
      (Polynomial.natDegree_comp_le.trans (Nat.mul_le_mul q1 d2))
    --> d : (p.comp (2 * Polynomial.X) * q.comp (2 * Polynomial.X + 1)).natDegree ≤ degree (kind r) * 2 ^ l * 1 + degree (kind r) * 2 ^ l * 1
    refine ⟨_, (Polynomial.natDegree_C_mul_le (sg (kind r) c t) _).trans (d.trans_eq (by ring)), fun j => ?_⟩
    --> j : ℕ
    --> ⊢ (fun x => …) j = Polynomial.eval (↑j) (Polynomial.C (sg (kind r) c t) * (p.comp (2 * Polynomial.X) * q.comp (2 * Polynomial.X + 1)))
    simp [p2, q2]

def leaves (r s j : ℕ) : Mat := if cut r s + j < cut r (s + 1) then tower (kind r) (base r) 7 (cut r s + j) else identity (kind r)

lemma Holds.leaf {r : ℕ} {x y : ℕ → ℕ → ℕ → ℝ} (h : Holds (fun j c k => x c k j) (tower (kind r) (base r) 7)) (s : ℕ)
    (e : y = fun c k j => if cut r s + j < cut r (s + 1) then x c k (cut r s + j) else if k = 0 then identity (kind r) c else 0) :
    Holds (fun j c k => y c k j) (tower (kind r) (leaves r s) 0) := fun j c => by
  --> ⊢ ∑ k ∈ range (K + 1), (fun j c k => y c k j) j c k = tower (kind r) (leaves r s) 0 j c
  change _ = leaves r s j c
  --> ⊢ ∑ k ∈ range (K + 1), (fun j c k => y c k j) j c k = leaves r s j c
  simp only [e, leaves]; split_ifs
  --> h✝ : cut r s + j < cut r (s + 1)
  --> ⊢ ∑ x_1 ∈ range (K + 1), x c x_1 (cut r s + j) = tower (kind r) (base r) 7 (cut r s + j) c
  · exact h _ c
  --> h✝ : ¬cut r s + j < cut r (s + 1)
  --> ⊢ (∑ x ∈ range (K + 1), if x = 0 then identity (kind r) c else 0) = identity (kind r) c
  · simp

lemma Holds.both {x y : ℕ → ℕ → ℕ → ℝ} {M : ℕ → Mat} (h : Holds x M) (w : ℕ → ℕ)
    (e : y = fun j c k => if j = 0 then x 0 c k else coarse (w c) k) : Holds y fun j => if j = 0 then M 0 else fun c => hint (w c) := fun j c => by
  --> ⊢ ∑ k ∈ range (K + 1), y j c k = (fun j => if j = 0 then M 0 else fun c => hint (w c)) j c
  simp only [e]; split_ifs
  --> h✝ : j = 0  ⊢ ∑ x_1 ∈ range (K + 1), x 0 c x_1 = M 0 c
  · exact h 0 c
  --> h✝ : ¬j = 0  ⊢ ∑ x ∈ range (K + 1), coarse (w c) x = (fun c => hint (w c)) c
  · exact sum_coarse _

def StageOK (r s : ℕ) (M : Mat) : Prop := ∀ c, c < entries (kind r) →
  |hint (row r s c) - mmul (kind r) M (fun c => hint (row r (s + 1) c)) c| +
    ∑ t ∈ range (nt (kind r) c), |M (ia (kind r) c t)| * err r (s + 1) (ib (kind r) c t) ≤ err r s c

lemma of_indicator {p : Prop} {_ : Decidable p} (h : (if p then 1 else 0 : ℕ) = 1) : p := by simpa using h

lemma stage_ok {r s : ℕ} {x z : ℕ → ℕ → ℕ → ℝ} {M : Mat} {miss : ℕ → ℝ}
    (h : Holds x fun j => if j = 0 then M else fun c => hint (row r (s + 1) c)) (H : Toom) (node : ℕ) (ez : z = productOf (kind r) x)
    (e : miss = fun c => ∑ i ∈ range (K + 1 + up r node c + down r node c),
      ((if down r node c ≤ i ∧ i < down r node c + (K + 1) then coarse (row r s c) (i - down r node c) else 0) -
        if up r node c ≤ i ∧ i < up r node c + (K + 1) then z 0 c (i - up r node c) else 0))
    (ok : ∀ c, c < 14 → entries (kind r) ≤ c ∨ |miss c| + ∑ t ∈ range (nt (kind r) c),
      |∑ k ∈ range (K + 1), x 0 (ia (kind r) c t) k| * err r (s + 1) (ib (kind r) c t) ≤ err r s c) : StageOK r s M := fun c hc => by
  --> ⊢ |hint (row r s c) - mmul (kind r) M (fun c => hint (row r (s + 1) c)) c| + ∑ t ∈ range (nt (kind r) c), |M (ia (kind r) c t)| * err r (s + 1) (ib (kind r) c t) ≤ err r s c
  have := (ok c (hc.trans_le (by unfold entries; split_ifs <;> omega))).resolve_left hc.not_ge
  --> this : |miss c| + ∑ t ∈ range (nt (kind r) c), |∑ k ∈ range (K + 1), x 0 (ia (kind r) c t) k| * err r (s + 1) (ib (kind r) c t) ≤ err r s c
  simp only [e, h 0] at this
  --> this : |∑ i ∈ range (K + 1 + up r node c + down r node c), ((if down r node c ≤ i ∧ i < down r node c + (K + 1) then coarse (row r s c) (i - down r node c) else 0) - if up r node c ≤ i ∧ i < up r node c + (K + 1) then z 0 c (i - up r node c) else 0)| + ∑ x ∈ range (nt (kind r) c), |(if True then M else fun c => hint (row r (s + 1) c)) (ia (kind r) c x)| * err r (s + 1) (ib (kind r) c x) ≤ err r s c
  rwa [sum_sub_distrib, pad_sum _ (by omega), pad_sum _ (by omega), h.product H _ ez, show ∑ k ∈ range (K + 1), coarse (row r s c) k = _ from sum_coarse _] at this

end Engine
end

/-! ## What a successful run of the long arithmetic shows -/
noncomputable section
namespace Engine
open Numerics Finset

lemma holds_base (r : ℕ) {z : ℕ → ℕ → ℕ → ℝ} (e : z = fun j c k => ∑ t ∈ range 3, factor r j c (3 * k + t)) :
    Holds z (tower (kind r) (base r) 0) := e ▸ fun j c => sum_coarse (factor r j c)

lemma stage_index {s : ℕ} (h : s < 16) : s / 4 < 4 ∧ s % 4 < 4 := by omega

attribute [local irreducible] T A K P F EV IN TOOM GW NW NF COMMON horner nt ia ib sg nearest unit place factor coarse kind
  degree entries Finset.sum Finset.range in
theorem run_ok (H : Toom) {r s : ℕ} (hs : s < stages r) (h16 : s < 16) : run r = 1 → StageOK r s (tower (kind r) (leaves r s) 8 0) := by
  delta run
  extract_lets -merge -underBinder kd d m zb0 topb0 midb0 carriedb0 digitb0 xb0 nwb0 grpb0 extb0 exb1 evb1 pwb1 cob1 chb1 zb1 topb1 midb1 carriedb1 digitb1 xb1 nwb1 grpb1 extb1 exb2 evb2 pwb2 cob2 chb2 zb2 topb2 midb2 carriedb2 digitb2 xb2 nwb2 grpb2 extb2 exb3 evb3 pwb3 cob3 chb3 zb3 topb3 midb3 carriedb3 digitb3 xb3 nwb3 grpb3 extb3 exb4 evb4 pwb4 cob4 chb4 zb4 topb4 midb4 carriedb4 digitb4 xb4 nwb4 grpb4 extb4 exb5 evb5 pwb5 cob5 chb5 zb5 topb5 midb5 carriedb5 digitb5 xb5 nwb5 grpb5 extb5 exb6 evb6 pwb6 cob6 chb6 zb6 topb6 midb6 carriedb6 digitb6 xb6 nwb6 grpb6 extb6 exb7 evb7 pwb7 cob7 chb7 zb7 topb7 midb7 carriedb7 digitb7 xb7 nwb7 grpb7 extb7 stage
  clear_value (eq_zb0 : zb0 = _) (eq_topb0 : topb0 = _) (eq_midb0 : midb0 = _) (eq_carriedb0 : carriedb0 = _) (eq_digitb0 : digitb0 = _) (eq_xb0 : xb0 = _) (eq_nwb0 : nwb0 = _) (eq_grpb0 : grpb0 = _) (eq_extb0 : extb0 = _) (eq_exb1 : exb1 = _) (eq_evb1 : evb1 = _) (eq_pwb1 : pwb1 = _) (eq_cob1 : cob1 = _) (eq_chb1 : chb1 = _) (eq_zb1 : zb1 = _) (eq_topb1 : topb1 = _) (eq_midb1 : midb1 = _) (eq_carriedb1 : carriedb1 = _) (eq_digitb1 : digitb1 = _) (eq_xb1 : xb1 = _) (eq_nwb1 : nwb1 = _) (eq_grpb1 : grpb1 = _) (eq_extb1 : extb1 = _) (eq_exb2 : exb2 = _) (eq_evb2 : evb2 = _) (eq_pwb2 : pwb2 = _) (eq_cob2 : cob2 = _) (eq_chb2 : chb2 = _) (eq_zb2 : zb2 = _) (eq_topb2 : topb2 = _) (eq_midb2 : midb2 = _) (eq_carriedb2 : carriedb2 = _) (eq_digitb2 : digitb2 = _) (eq_xb2 : xb2 = _) (eq_nwb2 : nwb2 = _) (eq_grpb2 : grpb2 = _) (eq_extb2 : extb2 = _) (eq_exb3 : exb3 = _) (eq_evb3 : evb3 = _) (eq_pwb3 : pwb3 = _) (eq_cob3 : cob3 = _) (eq_chb3 : chb3 = _) (eq_zb3 : zb3 = _) (eq_topb3 : topb3 = _) (eq_midb3 : midb3 = _) (eq_carriedb3 : carriedb3 = _) (eq_digitb3 : digitb3 = _) (eq_xb3 : xb3 = _) (eq_nwb3 : nwb3 = _) (eq_grpb3 : grpb3 = _) (eq_extb3 : extb3 = _) (eq_exb4 : exb4 = _) (eq_evb4 : evb4 = _) (eq_pwb4 : pwb4 = _) (eq_cob4 : cob4 = _) (eq_chb4 : chb4 = _) (eq_zb4 : zb4 = _) (eq_topb4 : topb4 = _) (eq_midb4 : midb4 = _) (eq_carriedb4 : carriedb4 = _) (eq_digitb4 : digitb4 = _) (eq_xb4 : xb4 = _) (eq_nwb4 : nwb4 = _) (eq_grpb4 : grpb4 = _) (eq_extb4 : extb4 = _) (eq_exb5 : exb5 = _) (eq_evb5 : evb5 = _) (eq_pwb5 : pwb5 = _) (eq_cob5 : cob5 = _) (eq_chb5 : chb5 = _) (eq_zb5 : zb5 = _) (eq_topb5 : topb5 = _) (eq_midb5 : midb5 = _) (eq_carriedb5 : carriedb5 = _) (eq_digitb5 : digitb5 = _) (eq_xb5 : xb5 = _) (eq_nwb5 : nwb5 = _) (eq_grpb5 : grpb5 = _) (eq_extb5 : extb5 = _) (eq_exb6 : exb6 = _) (eq_evb6 : evb6 = _) (eq_pwb6 : pwb6 = _) (eq_cob6 : cob6 = _) (eq_chb6 : chb6 = _) (eq_zb6 : zb6 = _) (eq_topb6 : topb6 = _) (eq_midb6 : midb6 = _) (eq_carriedb6 : carriedb6 = _) (eq_digitb6 : digitb6 = _) (eq_xb6 : xb6 = _) (eq_nwb6 : nwb6 = _) (eq_grpb6 : grpb6 = _) (eq_extb6 : extb6 = _) (eq_exb7 : exb7 = _) (eq_evb7 : evb7 = _) (eq_pwb7 : pwb7 = _) (eq_cob7 : cob7 = _) (eq_chb7 : chb7 = _) (eq_zb7 : zb7 = _) (eq_topb7 : topb7 = _) (eq_midb7 : midb7 = _) (eq_carriedb7 : carriedb7 = _) (eq_digitb7 : digitb7 = _) (eq_xb7 : xb7 = _) (eq_nwb7 : nwb7 = _) (eq_grpb7 : grpb7 = _) (eq_extb7 : extb7 = _)
  revert eq_zb0 eq_topb0 eq_midb0 eq_carriedb0 eq_digitb0 eq_xb0 eq_nwb0 eq_grpb0 eq_extb0 eq_exb1 eq_evb1 eq_pwb1 eq_cob1 eq_chb1 eq_zb1 eq_topb1 eq_midb1 eq_carriedb1 eq_digitb1 eq_xb1 eq_nwb1 eq_grpb1 eq_extb1 eq_exb2 eq_evb2 eq_pwb2 eq_cob2 eq_chb2 eq_zb2 eq_topb2 eq_midb2 eq_carriedb2 eq_digitb2 eq_xb2 eq_nwb2 eq_grpb2 eq_extb2 eq_exb3 eq_evb3 eq_pwb3 eq_cob3 eq_chb3 eq_zb3 eq_topb3 eq_midb3 eq_carriedb3 eq_digitb3 eq_xb3 eq_nwb3 eq_grpb3 eq_extb3 eq_exb4 eq_evb4 eq_pwb4 eq_cob4 eq_chb4 eq_zb4 eq_topb4 eq_midb4 eq_carriedb4 eq_digitb4 eq_xb4 eq_nwb4 eq_grpb4 eq_extb4 eq_exb5 eq_evb5 eq_pw … (2546 more characters)
  have h : Holds zb0 (tower (kind r) (base r) 0) := holds_base r (by rewrite [eq_zb0]; rfl)
  replace h := h.carry (x := xb0) r 0 digitb0 (by rewrite [eq_xb0]; rfl)
  replace h := h.extension (y := exb1) (d * 1) (tower_poly r 0) (by rewrite [eq_exb1, eq_extb0, eq_grpb0, eq_nwb0]; rfl)
  replace h := h.next (z := zb1) H (by rewrite [eq_zb1, eq_chb1, eq_cob1, eq_pwb1, eq_evb1]; rfl)
  replace h := h.carry (x := xb1) r 4 digitb1 (by rewrite [eq_xb1]; rfl)
  replace h := h.extension (y := exb2) (d * 2) (tower_poly r 1) (by rewrite [eq_exb2, eq_extb1, eq_grpb1, eq_nwb1]; rfl)
  replace h := h.next (z := zb2) H (by rewrite [eq_zb2, eq_chb2, eq_cob2, eq_pwb2, eq_evb2]; rfl)
  replace h := h.carry (x := xb2) r 11 digitb2 (by rewrite [eq_xb2]; rfl)
  replace h := h.extension (y := exb3) (d * 4) (tower_poly r 2) (by rewrite [eq_exb3, eq_extb2, eq_grpb2, eq_nwb2]; rfl)
  replace h := h.next (z := zb3) H (by rewrite [eq_zb3, eq_chb3, eq_cob3, eq_pwb3, eq_evb3]; rfl)
  replace h := h.carry (x := xb3) r 24 digitb3 (by rewrite [eq_xb3]; rfl)
  replace h := h.extension (y := exb4) (d * 8) (tower_poly r 3) (by rewrite [eq_exb4, eq_extb3, eq_grpb3, eq_nwb3]; rfl)
  replace h := h.next (z := zb4) H (by rewrite [eq_zb4, eq_chb4, eq_cob4, eq_pwb4, eq_evb4]; rfl)
  replace h := h.carry (x := xb4) r 49 digitb4 (by rewrite [eq_xb4]; rfl)
  replace h := h.extension (y := exb5) (d * 16) (tower_poly r 4) (by rewrite [eq_exb5, eq_extb4, eq_grpb4, eq_nwb4]; rfl)
  replace h := h.next (z := zb5) H (by rewrite [eq_zb5, eq_chb5, eq_cob5, eq_pwb5, eq_evb5]; rfl)
  replace h := h.carry (x := xb5) r 98 digitb5 (by rewrite [eq_xb5]; rfl)
  replace h := h.extension (y := exb6) (d * 32) (tower_poly r 5) (by rewrite [eq_exb6, eq_extb5, eq_grpb5, eq_nwb5]; rfl)
  replace h := h.next (z := zb6) H (by rewrite [eq_zb6, eq_chb6, eq_cob6, eq_pwb6, eq_evb6]; rfl)
  replace h := h.carry (x := xb6) r 195 digitb6 (by rewrite [eq_xb6]; rfl)
  replace h := h.extension (y := exb7) (d * 64) (tower_poly r 6) (by rewrite [eq_exb7, eq_extb6, eq_grpb6, eq_nwb6]; rfl)
  replace h := h.next (z := zb7) H (by rewrite [eq_zb7, eq_chb7, eq_cob7, eq_pwb7, eq_evb7]; rfl)
  replace h := h.carry (x := xb7) r 388 digitb7 (by rewrite [eq_xb7]; rfl)
  replace h := h.extension (y := extb7) (d * 128) (tower_poly r 7) (by rewrite [eq_extb7, eq_grpb7, eq_nwb7]; rfl)
  intro ok
  replace ok := (of_indicator ok (s / 4) (stage_index h16).1 (s % 4) (stage_index h16).2)
  rw [Nat.div_add_mod] at ok
  replace ok := ok.resolve_left hs.not_ge
  revert ok
  unfold stage
  extract_lets -merge -underBinder node leaf topt0 midt0 carriedt0 digitt0 xt0 evt1 pwt1 cot1 cht1 zt1 topt1 midt1 carriedt1 digitt1 xt1 evt2 pwt2 cot2 cht2 zt2 topt2 midt2 carriedt2 digitt2 xt2 evt3 pwt3 cot3 cht3 zt3 topt3 midt3 carriedt3 digitt3 xt3 evt4 pwt4 cot4 cht4 zt4 topt4 midt4 carriedt4 digitt4 xt4 evt5 pwt5 cot5 cht5 zt5 topt5 midt5 carriedt5 digitt5 xt5 evt6 pwt6 cot6 cht6 zt6 topt6 midt6 carriedt6 digitt6 xt6 evt7 pwt7 cot7 cht7 zt7 topt7 midt7 carriedt7 digitt7 xt7 evt8 pwt8 cot8 cht8 zt8 both topt8 midt8 carriedt8 digitt8 xt8 evt9 pwt9 cot9 cht9 zt9 miss 
  clear_value (eq_leaf : leaf = _) (eq_topt0 : topt0 = _) (eq_midt0 : midt0 = _) (eq_carriedt0 : carriedt0 = _) (eq_digitt0 : digitt0 = _) (eq_xt0 : xt0 = _) (eq_evt1 : evt1 = _) (eq_pwt1 : pwt1 = _) (eq_cot1 : cot1 = _) (eq_cht1 : cht1 = _) (eq_zt1 : zt1 = _) (eq_topt1 : topt1 = _) (eq_midt1 : midt1 = _) (eq_carriedt1 : carriedt1 = _) (eq_digitt1 : digitt1 = _) (eq_xt1 : xt1 = _) (eq_evt2 : evt2 = _) (eq_pwt2 : pwt2 = _) (eq_cot2 : cot2 = _) (eq_cht2 : cht2 = _) (eq_zt2 : zt2 = _) (eq_topt2 : topt2 = _) (eq_midt2 : midt2 = _) (eq_carriedt2 : carriedt2 = _) (eq_digitt2 : digitt2 = _) (eq_xt2 : xt2 = _) (eq_evt3 : evt3 = _) (eq_pwt3 : pwt3 = _) (eq_cot3 : cot3 = _) (eq_cht3 : cht3 = _) (eq_zt3 : zt3 = _) (eq_topt3 : topt3 = _) (eq_midt3 : midt3 = _) (eq_carriedt3 : carriedt3 = _) (eq_digitt3 : digitt3 = _) (eq_xt3 : xt3 = _) (eq_evt4 : evt4 = _) (eq_pwt4 : pwt4 = _) (eq_cot4 : cot4 = _) (eq_cht4 : cht4 = _) (eq_zt4 : zt4 = _) (eq_topt4 : topt4 = _) (eq_midt4 : midt4 = _) (eq_carriedt4 : carriedt4 = _) (eq_digitt4 : digitt4 = _) (eq_xt4 : xt4 = _) (eq_evt5 : evt5 = _) (eq_pwt5 : pwt5 = _) (eq_cot5 : cot5 = _) (eq_cht5 : cht5 = _) (eq_zt5 : zt5 = _) (eq_topt5 : topt5 = _) (eq_midt5 : midt5 = _) (eq_carriedt5 : carriedt5 = _) (eq_digitt5 : digitt5 = _) (eq_xt5 : xt5 = _) (eq_evt6 : evt6 = _) (eq_pwt6 : pwt6 = _) (eq_cot6 : cot6 = _) (eq_cht6 : cht6 = _) (eq_zt6 : zt6 = _) (eq_topt6 : topt6 = _) (eq_midt6 : midt6 = _) (eq_carriedt6 : carriedt6 = _) (eq_digitt6 : digitt6 = _) (eq_xt6 : xt6 = _) (eq_evt7 : evt7 = _) (eq_pwt7 : pwt7 = _) (eq_cot7 : cot7 = _) (eq_cht7 : cht7 = _) (eq_zt7 : zt7 = _) (eq_topt7 : topt7 = _) (eq_midt7 : midt7 = _) (eq_carriedt7 : carriedt7 = _) (eq_digitt7 : digitt7 = _) (eq_xt7 : xt7 = _) (eq_evt8 : evt8 = _) (eq_pwt8 : pwt8 = _) (eq_cot8 : cot8 = _) (eq_cht8 : cht8 = _) (eq_zt8 : zt8 = _) (eq_both : both = _) (eq_topt8 : topt8 = _) (eq_midt8 : midt8 = _) (eq_carriedt8 : carriedt8 = _) (eq_digitt8 : digitt8 = _) (eq_xt8 : xt8 = _) (eq_evt9 : evt9 = _) (eq_pwt9 : pwt9 = _) (eq_cot9 : cot9 = _) (eq_cht9 : cht9 = _) (eq_zt9 : zt9 = _) (eq_miss : miss = _)
  revert eq_leaf eq_topt0 eq_midt0 eq_carriedt0 eq_digitt0 eq_xt0 eq_evt1 eq_pwt1 eq_cot1 eq_cht1 eq_zt1 eq_topt1 eq_midt1 eq_carriedt1 eq_digitt1 eq_xt1 eq_evt2 eq_pwt2 eq_cot2 eq_cht2 eq_zt2 eq_topt2 eq_midt2 eq_carriedt2 eq_digitt2 eq_xt2 eq_evt3 eq_pwt3 eq_cot3 eq_cht3 eq_zt3 eq_topt3 eq_midt3 eq_carriedt3 eq_digitt3 eq_xt3 eq_evt4 eq_pwt4 eq_cot4 eq_cht4 eq_zt4 eq_topt4 eq_midt4 eq_carriedt4 eq_digitt4 eq_xt4 eq_evt5 eq_pwt5 eq_cot5 eq_cht5 eq_zt5 eq_topt5 eq_midt5 eq_carriedt5 eq_digitt5 eq_xt5 eq_evt6 eq_pwt6 eq_cot6 eq_cht6 eq_zt6 eq_topt6 eq_midt6 eq_carriedt6 eq_digitt6 eq_xt6 eq_evt7 eq_pwt7 eq_cot7 eq_cht7 eq_zt7 eq_topt7 eq_midt7 eq_carriedt7 eq_digitt7 eq_xt7 eq_evt8 eq_pwt8 eq_cot8 eq_cht8 eq_zt8 eq_both eq_topt8 eq_midt8 eq_carriedt8 eq_digitt8 eq_xt8 eq_evt9 eq_pwt9 eq_cot9 eq_cht9 eq_zt9 eq_miss; revert leaf topt0 midt0 carriedt0 digitt0 xt0 evt1 pwt1 cot1 cht1 zt1 topt1 midt1 carriedt1 digitt1 xt1 evt2 pwt2 cot2 cht2 zt2 topt2 midt2 carriedt2 digitt2 xt2 evt3 pwt3 cot3 cht3 zt3 topt3 midt3 carriedt3 digitt3 xt3 evt4 pwt4 cot4 cht4 zt4 topt4 midt4 carriedt4 digitt4 xt4 evt5 pwt5 cot5 cht5 zt5 topt5 midt5 carriedt5 digitt5 xt5 evt6 pwt6 cot6 cht6 zt6 topt6 midt6 carriedt6 digitt6 xt6 evt7 pwt7 cot7 cht7 zt7 topt7 midt7 carriedt7 digitt7 xt7 evt8 pwt8 cot8 cht8 zt8 both topt8 midt8 carriedt8 digitt8 xt8 evt9 pwt9 cot9 cht9 zt9 miss; refine id ?_; intro leaf topt0 midt0 carriedt0 digitt0 xt0 evt1 pwt1 cot1 cht1 zt1 topt1 midt1 carriedt1 digitt1 xt1 evt2 pwt2 cot2 cht2 zt2 topt2 midt2 carriedt2 digitt2 xt2 evt3 pwt3 cot3 cht3 zt3 topt3 midt3 carriedt3 digitt3 xt3 evt4 pwt4 cot4 cht4 zt4 topt4 midt4 carriedt4 digitt4 xt4 evt5 pwt5 cot5 cht5 zt5 topt5 midt5 carriedt5 digitt5 xt5 evt6 pwt6 cot6 cht6 zt6 topt6 midt6 carriedt6 digitt6 xt6 evt7 pwt7 cot7 cht7 zt7 topt7 midt7 carriedt7 digitt7 xt7 evt8 pwt8 cot8 cht8 zt8 both topt8 midt8 carriedt8 digitt8 xt8 evt9 pwt9 cot9 cht9 zt9 miss  eq_leaf eq_topt0 eq_midt0 eq_carriedt0 eq_digitt0 eq_xt0 eq_evt1 eq_pwt1 eq_cot1 eq_cht1 eq_zt1 eq_topt1 eq_midt1 eq_carriedt1 eq_digitt1 eq_xt1 eq_evt2 eq_pwt2 eq_cot2 eq_cht2 eq_zt2 eq_topt2 eq_midt2 eq_carriedt2 eq_digitt2 eq_xt2 eq_evt3 eq_pwt3 eq_cot3 eq_cht3 eq_zt3 eq_topt3 eq_midt3 eq_carriedt3 eq_digitt3 eq_xt3 eq_evt4 eq_pwt4 eq_cot4 eq_cht4 eq_zt4 eq_topt4 eq_midt4 eq_carriedt4 eq_digitt4 eq_xt4 eq_evt5 eq_pwt5 eq_cot5 eq_cht5 eq_zt5 eq_topt5 eq_midt5 eq_carriedt5 eq_digitt5 eq_xt5 eq_evt6 eq_pwt6 eq_cot6 eq_cht6 eq_zt6 eq_topt6 eq_midt6 eq_carriedt6 eq_digitt6 eq_xt6 eq_evt7 eq_pwt7 eq_cot7 eq_cht7 eq_zt7 eq_topt7 eq_midt7 eq_carriedt7 eq_digitt7 eq_xt7 eq_evt8 eq_pwt8 eq_cot8 eq_cht8 eq_zt8 eq_both eq_topt8 eq_midt8 eq_carriedt8 eq_digitt8 eq_xt8 eq_evt9 eq_pwt9 eq_cot9 eq_cht9 eq_zt9 eq_miss
  replace h := Holds.leaf (x := extb7) (y := leaf) h s (by rewrite [eq_leaf]; rfl)
  replace h := h.carry (x := xt0) r (node + 0) digitt0 (by rewrite [eq_xt0]; rfl)
  replace h := h.next (z := zt1) H (by rewrite [eq_zt1, eq_cht1, eq_cot1, eq_pwt1, eq_evt1]; rfl)
  replace h := h.carry (x := xt1) r (node + 256) digitt1 (by rewrite [eq_xt1]; rfl)
  replace h := h.next (z := zt2) H (by rewrite [eq_zt2, eq_cht2, eq_cot2, eq_pwt2, eq_evt2]; rfl)
  replace h := h.carry (x := xt2) r (node + 384) digitt2 (by rewrite [eq_xt2]; rfl)
  replace h := h.next (z := zt3) H (by rewrite [eq_zt3, eq_cht3, eq_cot3, eq_pwt3, eq_evt3]; rfl)
  replace h := h.carry (x := xt3) r (node + 448) digitt3 (by rewrite [eq_xt3]; rfl)
  replace h := h.next (z := zt4) H (by rewrite [eq_zt4, eq_cht4, eq_cot4, eq_pwt4, eq_evt4]; rfl)
  replace h := h.carry (x := xt4) r (node + 480) digitt4 (by rewrite [eq_xt4]; rfl)
  replace h := h.next (z := zt5) H (by rewrite [eq_zt5, eq_cht5, eq_cot5, eq_pwt5, eq_evt5]; rfl)
  replace h := h.carry (x := xt5) r (node + 496) digitt5 (by rewrite [eq_xt5]; rfl)
  replace h := h.next (z := zt6) H (by rewrite [eq_zt6, eq_cht6, eq_cot6, eq_pwt6, eq_evt6]; rfl)
  replace h := h.carry (x := xt6) r (node + 504) digitt6 (by rewrite [eq_xt6]; rfl)
  replace h := h.next (z := zt7) H (by rewrite [eq_zt7, eq_cht7, eq_cot7, eq_pwt7, eq_evt7]; rfl)
  replace h := h.carry (x := xt7) r (node + 508) digitt7 (by rewrite [eq_xt7]; rfl)
  replace h := h.next (z := zt8) H (by rewrite [eq_zt8, eq_cht8, eq_cot8, eq_pwt8, eq_evt8]; rfl)
  replace h := h.both (y := both) (row r (s + 1)) (by rewrite [eq_both]; rfl)
  replace h := h.carry (x := xt8) r (node + 510) digitt8 (by rewrite [eq_xt8]; rfl)
  exact fun ok => stage_ok (z := zt9) (miss := miss) h H (node + 512) (by rewrite [eq_zt9, eq_cht9, eq_cot9, eq_pwt9, eq_evt9]; rfl) (by rewrite [eq_miss]; rfl) (of_indicator ok)

lemma rule0_0 (x y : Mat) : mmul 0 x y 0 = x 0 * y 0 - x 1 * y 1 + x 2 * y 4 - x 3 * y 5 := by
  simp [mmul, nt, rule, entries, ia, ib, sg, sum_range_succ, sub_eq_add_neg]
lemma rule0_1 (x y : Mat) : mmul 0 x y 1 = x 0 * y 1 + x 1 * y 0 + x 2 * y 5 + x 3 * y 4 := by
  simp [mmul, nt, rule, entries, ia, ib, sg, sum_range_succ, sub_eq_add_neg]
lemma rule0_2 (x y : Mat) : mmul 0 x y 2 = x 0 * y 2 - x 1 * y 3 + x 2 * y 6 - x 3 * y 7 := by
  simp [mmul, nt, rule, entries, ia, ib, sg, sum_range_succ, sub_eq_add_neg]
lemma rule0_3 (x y : Mat) : mmul 0 x y 3 = x 0 * y 3 + x 1 * y 2 + x 2 * y 7 + x 3 * y 6 := by
  simp [mmul, nt, rule, entries, ia, ib, sg, sum_range_succ, sub_eq_add_neg]
lemma rule0_4 (x y : Mat) : mmul 0 x y 4 = x 4 * y 0 - x 5 * y 1 + x 6 * y 4 - x 7 * y 5 := by
  simp [mmul, nt, rule, entries, ia, ib, sg, sum_range_succ, sub_eq_add_neg]
lemma rule0_5 (x y : Mat) : mmul 0 x y 5 = x 4 * y 1 + x 5 * y 0 + x 6 * y 5 + x 7 * y 4 := by
  simp [mmul, nt, rule, entries, ia, ib, sg, sum_range_succ, sub_eq_add_neg]
lemma rule0_6 (x y : Mat) : mmul 0 x y 6 = x 4 * y 2 - x 5 * y 3 + x 6 * y 6 - x 7 * y 7 := by
  simp [mmul, nt, rule, entries, ia, ib, sg, sum_range_succ, sub_eq_add_neg]
lemma rule0_7 (x y : Mat) : mmul 0 x y 7 = x 4 * y 3 + x 5 * y 2 + x 6 * y 7 + x 7 * y 6 := by
  simp [mmul, nt, rule, entries, ia, ib, sg, sum_range_succ, sub_eq_add_neg]
lemma rule0_8 (x y : Mat) : mmul 0 x y 8 = x 8 * y 0 - x 9 * y 1 + x 10 * y 4 - x 11 * y 5 + x 12 * y 8 - x 13 * y 9 := by
  simp [mmul, nt, rule, entries, ia, ib, sg, sum_range_succ, sub_eq_add_neg]
lemma rule0_9 (x y : Mat) : mmul 0 x y 9 = x 8 * y 1 + x 9 * y 0 + x 10 * y 5 + x 11 * y 4 + x 12 * y 9 + x 13 * y 8 := by
  simp [mmul, nt, rule, entries, ia, ib, sg, sum_range_succ, sub_eq_add_neg]
lemma rule0_10 (x y : Mat) : mmul 0 x y 10 = x 8 * y 2 - x 9 * y 3 + x 10 * y 6 - x 11 * y 7 + x 12 * y 10 - x 13 * y 11 := by
  simp [mmul, nt, rule, entries, ia, ib, sg, sum_range_succ, sub_eq_add_neg]
lemma rule0_11 (x y : Mat) : mmul 0 x y 11 = x 8 * y 3 + x 9 * y 2 + x 10 * y 7 + x 11 * y 6 + x 12 * y 11 + x 13 * y 10 := by
  simp [mmul, nt, rule, entries, ia, ib, sg, sum_range_succ, sub_eq_add_neg]
lemma rule0_12 (x y : Mat) : mmul 0 x y 12 = x 12 * y 12 - x 13 * y 13 := by
  simp [mmul, nt, rule, entries, ia, ib, sg, sum_range_succ, sub_eq_add_neg]
lemma rule0_13 (x y : Mat) : mmul 0 x y 13 = x 12 * y 13 + x 13 * y 12 := by
  simp [mmul, nt, rule, entries, ia, ib, sg, sum_range_succ, sub_eq_add_neg]
lemma rule1_0 (x y : Mat) : mmul 1 x y 0 = x 0 * y 0 + x 1 * y 2 := by
  simp [mmul, nt, rule, entries, ia, ib, sg, sum_range_succ, sub_eq_add_neg]
lemma rule1_1 (x y : Mat) : mmul 1 x y 1 = x 0 * y 1 + x 1 * y 3 := by
  simp [mmul, nt, rule, entries, ia, ib, sg, sum_range_succ, sub_eq_add_neg]
lemma rule1_2 (x y : Mat) : mmul 1 x y 2 = x 2 * y 0 + x 3 * y 2 := by
  simp [mmul, nt, rule, entries, ia, ib, sg, sum_range_succ, sub_eq_add_neg]
lemma rule1_3 (x y : Mat) : mmul 1 x y 3 = x 2 * y 1 + x 3 * y 3 := by
  simp [mmul, nt, rule, entries, ia, ib, sg, sum_range_succ, sub_eq_add_neg]
lemma rule2_0 (x y : Mat) : mmul 2 x y 0 = x 0 * y 0 := by
  simp [mmul, nt, rule, entries, ia, ib, sg, sum_range_succ, sub_eq_add_neg]
lemma rule2_1 (x y : Mat) : mmul 2 x y 1 = x 1 * y 0 + x 3 * y 1 - x 4 * y 2 := by
  simp [mmul, nt, rule, entries, ia, ib, sg, sum_range_succ, sub_eq_add_neg]
lemma rule2_2 (x y : Mat) : mmul 2 x y 2 = x 2 * y 0 + x 3 * y 2 + x 4 * y 1 := by
  simp [mmul, nt, rule, entries, ia, ib, sg, sum_range_succ, sub_eq_add_neg]
lemma rule2_3 (x y : Mat) : mmul 2 x y 3 = x 3 * y 3 - x 4 * y 4 := by
  simp [mmul, nt, rule, entries, ia, ib, sg, sum_range_succ, sub_eq_add_neg]
lemma rule2_4 (x y : Mat) : mmul 2 x y 4 = x 3 * y 4 + x 4 * y 3 := by
  simp [mmul, nt, rule, entries, ia, ib, sg, sum_range_succ, sub_eq_add_neg]

lemma ib_lt : ∀ kd < 3, ∀ c < entries kd, ∀ t < nt kd c, ib kd c t < entries kd := by decide +kernel

lemma mmul_laws {kd c : ℕ} (h : kd < 3) (hc : c < entries kd) (x y z : Mat) :
    mmul kd (mmul kd x y) z c = mmul kd x (mmul kd y z) c ∧ mmul kd (identity kd) z c = z c := by
  interval_cases kd <;> norm_num [entries] at hc <;> interval_cases c <;> simp only [rule0_0, rule0_1, rule0_2, rule0_3, rule0_4, rule0_5, rule0_6, rule0_7, rule0_8, rule0_9, rule0_10, rule0_11, rule0_12, rule0_13, rule1_0, rule1_1, rule1_2, rule1_3, rule2_0, rule2_1, rule2_2, rule2_3, rule2_4] <;>
    exact ⟨by ring, by simp [identity]⟩

lemma tower_carries {kd : ℕ} (h : kd < 3) {M w : ℕ → Mat} {n : ℕ} (step : ∀ j < n, ∀ c < entries kd, w j c = mmul kd (M j) (w (j + 1)) c) (l : ℕ) :
    ∀ j, 2 ^ l * (j + 1) ≤ n → ∀ c < entries kd, w (2 ^ l * j) c = mmul kd (tower kd M l j) (w (2 ^ l * (j + 1))) c := by
  induction l with
  --> ⊢ ∀ (j : ℕ), 2 ^ 0 * (j + 1) ≤ n → ∀ c < entries kd, w (2 ^ 0 * j) c = mmul kd (tower kd M 0 j) (w (2 ^ 0 * (j + 1))) c
  | zero => simp only [pow_zero, one_mul]; /-> ⊢ ∀ (j : ℕ), j + 1 ≤ n → ∀ c < entries kd, w j c = mmul kd (tower kd M 0 j) (w (j + 1)) c -/ exact step
  | succ l ih =>
    --> ih : ∀ (j : ℕ), 2 ^ l * (j + 1) ≤ n → ∀ c < entries kd, w (2 ^ l * j) c = mmul kd (tower kd M l j) (w (2 ^ l * (j + 1))) c
    --> ⊢ ∀ (j : ℕ), 2 ^ (l + 1) * (j + 1) ≤ n → ∀ c < entries kd, w (2 ^ (l + 1) * j) c = mmul kd (tower kd M (l + 1) j) (w (2 ^ (l + 1) * (j + 1))) c
    intro j hj c hc
    --> j : ℕ;  hj : 2 ^ (l + 1) * (j + 1) ≤ n;  c : ℕ;  hc : c < entries kd
    rw [show 2 ^ (l + 1) * (j + 1) = 2 ^ l * (2 * j + 1 + 1) by ring] at hj ⊢
    --> hj : 2 ^ l * (2 * j + 1 + 1) ≤ n
    --> ⊢ w (2 ^ (l + 1) * j) c = mmul kd (tower kd M (l + 1) j) (w (2 ^ l * (2 * j + 1 + 1))) c
    rw [tower, pairs, (mmul_laws h hc _ _ _).1, pow_succ, mul_assoc, ih _ (le_trans (by gcongr; omega) hj) c hc]
    --> ⊢ mmul kd (tower kd M l (2 * j)) (w (2 ^ l * (2 * j + 1))) c = mmul kd (tower kd M l (2 * j)) (mmul kd (tower kd M l (2 * j + 1)) (w (2 ^ l * (2 * j + 1 + 1)))) c
    exact sum_congr rfl fun t ht => by rw [ih _ hj _ (ib_lt kd h c hc t (mem_range.1 ht))]

/-- The exact partial products of run `r` end close to its first hints. -/
def Computed (r : ℕ) : Prop := ∃ v : ℕ → Mat, v (terms r) = last r ∧ (∀ n < terms r, v n = mmul (kind r) (base r n) (v (n + 1))) ∧
  ∀ c < entries (kind r), |v 0 c - first r c| ≤ err r 0 c

theorem computed (H : Toom) {r : ℕ} (ok : run r = 1) (cuts : stages r ≤ 16 ∧ cut r 0 = 0 ∧
    ∀ s, s < stages r → cut r s ≤ cut r (s + 1) ∧ cut r (s + 1) ≤ cut r s + 2 ^ 8) : Computed r := by
  have k3 : kind r < 3 := by unfold kind; /-> ⊢ min (r / 2) 2 < 3 -/ omega
  obtain ⟨v, v1, v2⟩ : ∃ v : ℕ → Mat, v (terms r) = last r ∧ ∀ n < terms r, v n = mmul (kind r) (base r n) (v (n + 1)) :=
    ⟨fun n => (List.range' n (terms r - n)).foldr (fun j => mmul (kind r) (base r j)) (last r), by simp, fun n hn => by
      --> n : ℕ;  hn : n < terms r
      --> ⊢ (fun n => List.foldr (fun j => mmul (kind r) (base r j)) (last r) (List.range' n (terms r - n))) n = mmul (kind r) (base r n) ((fun n => List.foldr (fun j => mmul (kind r) (base r j)) (last r) (List.range' n (terms r - n))) (n + 1))
      simp only [show terms r - n = terms r - (n + 1) + 1 by omega, List.range'_succ, List.foldr_cons]⟩
  have key : ∀ s ≤ stages r, 2 ^ 7 * cut r s ≤ terms r ∧ ∀ c < entries (kind r), |v (2 ^ 7 * cut r s) c - hint (row r s c)| ≤ err r s c := fun s hs => by
    --> s : ℕ;  hs : s ≤ stages r
    --> ⊢ 2 ^ 7 * cut r s ≤ terms r ∧ ∀ c < entries (kind r), |v (2 ^ 7 * cut r s) c - hint (row r s c)| ≤ err r s c
    induction hs using Nat.decreasingInduction with
    | self =>
      --> ⊢ 2 ^ 7 * cut r (stages r) ≤ terms r ∧ ∀ c < entries (kind r), |v (2 ^ 7 * cut r (stages r)) c - hint (row r (stages r) c)| ≤ err r (stages r) c
      refine ⟨le_rfl, fun c _ => ?_⟩
      --> c : ℕ;  x✝ : c < entries (kind r)
      change |v (terms r) c - last r c| ≤ _
      --> ⊢ |v (terms r) c - last r c| ≤ err r (stages r) c
      rw [v1, sub_self, abs_zero, err]; split_ifs
      --> h✝ : errexp r (stages r) c = 0  ⊢ 0 ≤ 0
      exacts [le_rfl, mul_nonneg (pow_nonneg zero_le_two _) (div_nonneg zero_le_one (pow_nonneg zero_le_two _))]
    | of_succ s hs ih =>
      --> hs : s < stages r
      --> ih : 2 ^ 7 * cut r (s + 1) ≤ terms r ∧ ∀ c < entries (kind r), |v (2 ^ 7 * cut r (s + 1)) c - hint (row r (s + 1) c)| ≤ err r (s + 1) c
      obtain ⟨c1, c2⟩ := cuts.2.2 s hs
      --> c1 : cut r s ≤ cut r (s + 1);  c2 : cut r (s + 1) ≤ cut r s + 2 ^ 8
      obtain ⟨i1, i2⟩ := ih
      --> i1 : 2 ^ 7 * cut r (s + 1) ≤ terms r
      --> i2 : ∀ c < entries (kind r), |v (2 ^ 7 * cut r (s + 1)) c - hint (row r (s + 1) c)| ≤ err r (s + 1) c
      refine ⟨by omega, fun c hc => ?_⟩
      --> c : ℕ;  hc : c < entries (kind r)
      have e := tower_carries k3 (M := leaves r s) (w := fun j => v (2 ^ 7 * min (cut r s + j) (cut r (s + 1)))) (n := 2 ^ 8) (fun j _ c hc => by
        --> hc✝ : c✝ < entries (kind r);  j : ℕ;  x✝ : j < 2 ^ 8
        --> ⊢ v (2 ^ 7 * min (cut r s + j) (cut r (s + 1))) c = mmul (kind r) (leaves r s j) (v (2 ^ 7 * min (cut r s + (j + 1)) (cut r (s + 1)))) c
        rw [leaves]; split_ifs
        --> h✝ : cut r s + j < cut r (s + 1)  ⊢ … = mmul (kind r) (tower (kind r) (base r) 7 (cut r s + j)) … c
        · rw [min_eq_left (by omega), min_eq_left (by omega)]
          --> ⊢ v (2 ^ 7 * (cut r s + j)) c = mmul (kind r) … (v (2 ^ 7 * (cut r s + (j + 1)))) c
          exact tower_carries k3 (fun n hn c _ => congrFun (v2 n hn) c) _ _ (by omega) c hc
        --> h✝ : ¬cut r s + j < cut r (s + 1)  ⊢ … = mmul (kind r) (identity (kind r)) … c
        · rw [(mmul_laws k3 hc 0 0 _).2, min_eq_right (by omega), min_eq_right (by omega)]) 8 0 (by omega) c hc
      --> e : v (2 ^ 7 * min (cut r s + 2 ^ 8 * 0) (cut r (s + 1))) c = mmul (kind r) (tower (kind r) (leaves r s) 8 0) (v (2 ^ 7 * min (cut r s + 2 ^ 8 * (0 + 1)) (cut r (s + 1)))) c
      rw [min_eq_left (by omega), min_eq_right (by omega), mul_zero, add_zero] at e
      --> e : v (2 ^ 7 * cut r s) c = mmul (kind r) (tower (kind r) (leaves r s) 8 0) (v (2 ^ 7 * cut r (s + 1))) c
      refine le_trans ?_ (run_ok H hs (by omega) ok c hc)
      --> ⊢ … ≤ |hint (row r s c) - mmul (kind r) (tower (kind r) (leaves r s) 8 0) (fun c => hint (row r (s + 1) c)) c| + ∑ t ∈ range (nt (kind r) c), |tower (kind r) (leaves r s) 8 0 (ia (kind r) c t)| * err r (s + 1) (ib (kind r) c t)
      rw [e, abs_sub_comm]
      --> ⊢ |hint (row r s c) - mmul (kind r) (tower (kind r) (leaves r s) 8 0) (v (2 ^ 7 * cut r (s + 1))) c| ≤ …
      generalize tower (kind r) (leaves r s) 8 0 = M
      --> M : Mat
      --> ⊢ |hint (row r s c) - mmul (kind r) M (v (2 ^ 7 * cut r (s + 1))) c| ≤ |hint (row r s c) - mmul (kind r) M (fun c => hint (row r (s + 1) c)) c| + ∑ t ∈ range (nt (kind r) c), |M (ia (kind r) c t)| * err r (s + 1) (ib (kind r) c t)
      refine (abs_sub_le _ _ _).trans (add_le_add le_rfl ?_)
      --> ⊢ |… - mmul (kind r) M (v (2 ^ 7 * cut r (s + 1))) c| ≤ …
      rw [abs_sub_comm, mmul, mmul, ← sum_sub_distrib]
      --> ⊢ |∑ x ∈ range (nt (kind r) c), (sg (kind r) c x * (M (ia (kind r) c x) * v (2 ^ 7 * cut r (s + 1)) (ib (kind r) c x)) - sg (kind r) c x * (M (ia (kind r) c x) * hint (row r (s + 1) (ib (kind r) c x))))| ≤ …
      refine (abs_sum_le_sum_abs _ _).trans (sum_le_sum fun t ht => ?_)
      --> t : ℕ;  ht : t ∈ range (nt (kind r) c)
      --> ⊢ |sg (kind r) c t * (M (ia (kind r) c t) * v (2 ^ 7 * cut r (s + 1)) (ib (kind r) c t)) - sg (kind r) c t * (M (ia (kind r) c t) * hint (row r (s + 1) (ib (kind r) c t)))| ≤ …
      rw [← mul_sub, ← mul_sub, abs_mul, abs_mul, show |sg (kind r) c t| = 1 by unfold sg; split_ifs <;> simp, one_mul]
      --> ⊢ |M (ia (kind r) c t)| * |… - …| ≤ …
      exact mul_le_mul_of_nonneg_left (i2 _ (ib_lt _ k3 c hc t (mem_range.1 ht))) (abs_nonneg _)
  exact ⟨v, v1, v2, by simpa only [cuts.2.1, mul_zero, first] using (key 0 (Nat.zero_le _)).2⟩

lemma monomial_sum (i m : ℕ) : ∑ k ∈ range (F + 1), m5 i m k =
    hint (pick i m 0) * hint (pick i m 1) * hint (pick i m 2) * hint (pick i m 3) * hint (pick i m 4) := by
  simp only [m5]; rw [split_last, cauchy]
  --> ⊢ (∑ a ∈ range (F + 1), m4 i m a) * ∑ b ∈ range (F + 1), limb (pick i m 4) b = …
  simp only [m4]; rw [split_last, cauchy]
  --> ⊢ ((∑ a ∈ range (F + 1), m3 i m a) * ∑ b ∈ range (F + 1), limb (pick i m 3) b) * … = …
  simp only [m3]; rw [split_last, cauchy]
  --> ⊢ (((∑ a ∈ range (F + 1), m2 i m a) * ∑ b ∈ range (F + 1), limb (pick i m 2) b) * …) * … = …
  simp only [m2]; rw [split_last, cauchy]
  --> ⊢ ((((∑ a ∈ range (F + 1), m1 i m a) * ∑ b ∈ range (F + 1), limb (pick i m 1) b) * …) * …) * … = …
  simp only [m1, hint]

lemma monomial_eq {i m a b c d e : ℕ} (h : (pick i m 0, pick i m 1, pick i m 2, pick i m 3, pick i m 4) = (a, b, c, d, e)) :
    ∑ k ∈ range (F + 1), m5 i m k = hint a * hint b * hint c * hint d * hint e := by
  simp only [Prod.mk.injEq] at h
  --> h : pick i m 0 = a ∧ pick i m 1 = b ∧ pick i m 2 = c ∧ pick i m 3 = d ∧ pick i m 4 = e
  simp only [monomial_sum, h]

lemma mono0 (i : ℕ) : ∑ k ∈ range (F + 1), m5 i 0 k = hint (one) * hint (one) * hint (one) * hint (one) * hint (one) := monomial_eq rfl
lemma mono1 (i : ℕ) : ∑ k ∈ range (F + 1), m5 i 1 k = hint (one) * hint (one) * hint (one) * hint (one) * hint (par i 2) := monomial_eq rfl
lemma mono2 (i : ℕ) : ∑ k ∈ range (F + 1), m5 i 2 k = hint (one) * hint (one) * hint (one) * hint (par i 3) * hint (par i 3) := monomial_eq rfl
lemma mono3 (i : ℕ) : ∑ k ∈ range (F + 1), m5 i 3 k = hint (one) * hint (one) * hint (one) * hint (par i 2) * hint (par i 3) := monomial_eq rfl
lemma mono4 (i : ℕ) : ∑ k ∈ range (F + 1), m5 i 4 k = hint (one) * hint (one) * hint (par i 3) * hint (par i 3) * hint (par i 3) := monomial_eq rfl
lemma mono5 (i : ℕ) : ∑ k ∈ range (F + 1), m5 i 5 k = hint (one) * hint (one) * hint (one) * hint (one) * hint (par i 3) := monomial_eq rfl
lemma mono6 (i : ℕ) : ∑ k ∈ range (F + 1), m5 i 6 k = hint (one) * hint (par i 0) * hint (par i 0) * hint (par i 1) * hint (par i 1) := monomial_eq rfl
lemma mono7 (i : ℕ) : ∑ k ∈ range (F + 1), m5 i 7 k = hint (one) * hint (par i 0) * hint (par i 0) * hint (par i 3) * hint (par i 3) := monomial_eq rfl
lemma mono8 (i : ℕ) : ∑ k ∈ range (F + 1), m5 i 8 k = hint (one) * hint (one) * hint (one) * hint (par i 0) * hint (par i 0) := monomial_eq rfl
lemma mono9 (i : ℕ) : ∑ k ∈ range (F + 1), m5 i 9 k = hint (one) * hint (one) * hint (par i 0) * hint (par i 0) * hint (par i 3) := monomial_eq rfl
lemma mono10 (i : ℕ) : ∑ k ∈ range (F + 1), m5 i 10 k = hint (one) * hint (one) * hint (one) * hint (one) * hint (par i 1) := monomial_eq rfl
lemma mono11 (i : ℕ) : ∑ k ∈ range (F + 1), m5 i 11 k = hint (one) * hint (one) * hint (one) * hint (par i 1) * hint (par i 3) := monomial_eq rfl
lemma mono12 (i : ℕ) : ∑ k ∈ range (F + 1), m5 i 12 k = hint (par i 0) * hint (par i 0) * hint (par i 1) * hint (par i 1) * hint (row i 0 5) := monomial_eq rfl
lemma mono13 (i : ℕ) : ∑ k ∈ range (F + 1), m5 i 13 k = hint (par i 0) * hint (par i 0) * hint (par i 3) * hint (par i 3) * hint (row i 0 5) := monomial_eq rfl
lemma mono14 (i : ℕ) : ∑ k ∈ range (F + 1), m5 i 14 k = hint (one) * hint (par i 0) * hint (par i 0) * hint (par i 3) * hint (row i 0 4) := monomial_eq rfl
lemma mono15 (i : ℕ) : ∑ k ∈ range (F + 1), m5 i 15 k = hint (one) * hint (one) * hint (par i 0) * hint (par i 0) * hint (row i 0 5) := monomial_eq rfl
lemma mono16 (i : ℕ) : ∑ k ∈ range (F + 1), m5 i 16 k = hint (one) * hint (par i 0) * hint (par i 0) * hint (par i 5) * hint (par i 5) := monomial_eq rfl
lemma mono17 (i : ℕ) : ∑ k ∈ range (F + 1), m5 i 17 k = hint (one) * hint (par i 0) * hint (par i 0) * hint (par i 6) * hint (par i 6) := monomial_eq rfl
lemma mono18 (i : ℕ) : ∑ k ∈ range (F + 1), m5 i 18 k = hint (one) * hint (bound) * hint (par i 0) * hint (par i 1) * hint (par i 1) := monomial_eq rfl
lemma mono19 (i : ℕ) : ∑ k ∈ range (F + 1), m5 i 19 k = hint (one) * hint (one) * hint (one) * hint (bound) * hint (par i 0) := monomial_eq rfl
lemma mono20 (i : ℕ) : ∑ k ∈ range (F + 1), m5 i 20 k = hint (one) * hint (one) * hint (one) * hint (par i 0) * hint (par i 1) := monomial_eq rfl
lemma mono21 (i : ℕ) : ∑ k ∈ range (F + 1), m5 i 21 k = hint (one) * hint (one) * hint (one) * hint (par 0 0) * hint (par 0 1) := monomial_eq rfl
lemma mono22 (i : ℕ) : ∑ k ∈ range (F + 1), m5 i 22 k = hint (one) * hint (one) * hint (one) * hint (par 0 0) * hint (par 0 0) := monomial_eq rfl
lemma mono23 (i : ℕ) : ∑ k ∈ range (F + 1), m5 i 23 k = hint (one) * hint (one) * hint (one) * hint (one) * hint (par 0 2) := monomial_eq rfl
lemma mono24 (i : ℕ) : ∑ k ∈ range (F + 1), m5 i 24 k = hint (one) * hint (one) * hint (one) * hint (one) * hint (par i 4) := monomial_eq rfl
lemma mono25 (i : ℕ) : ∑ k ∈ range (F + 1), m5 i 25 k = hint (one) * hint (one) * hint (one) * hint (one) * hint (arg 5 0) := monomial_eq rfl
lemma mono26 (i : ℕ) : ∑ k ∈ range (F + 1), m5 i 26 k = hint (one) * hint (one) * hint (one) * hint (par i 1) * hint (arg 4 1) := monomial_eq rfl
lemma mono27 (i : ℕ) : ∑ k ∈ range (F + 1), m5 i 27 k = hint (one) * hint (one) * hint (one) * hint (par i 3) * hint (par i 4) := monomial_eq rfl
lemma mono28 (i : ℕ) : ∑ k ∈ range (F + 1), m5 i 28 k = hint (one) * hint (one) * hint (one) * hint (one) * hint (arg 5 1) := monomial_eq rfl
lemma mono29 (i : ℕ) : ∑ k ∈ range (F + 1), m5 i 29 k = hint (one) * hint (one) * hint (one) * hint (par i 3) * hint (arg 4 1) := monomial_eq rfl
lemma mono30 (i : ℕ) : ∑ k ∈ range (F + 1), m5 i 30 k = hint (one) * hint (one) * hint (one) * hint (one) * hint (arg 6 0) := monomial_eq rfl
lemma mono31 (i : ℕ) : ∑ k ∈ range (F + 1), m5 i 31 k = hint (one) * hint (one) * hint (one) * hint (one) * hint (arg 6 1) := monomial_eq rfl
lemma mono32 (i : ℕ) : ∑ k ∈ range (F + 1), m5 i 32 k = hint (one) * hint (one) * hint (par i 1) * hint (arg 4 1) * hint (row 5 0 2) := monomial_eq rfl
lemma mono33 (i : ℕ) : ∑ k ∈ range (F + 1), m5 i 33 k = hint (one) * hint (one) * hint (par i 3) * hint (par i 4) * hint (row 5 0 2) := monomial_eq rfl
lemma mono34 (i : ℕ) : ∑ k ∈ range (F + 1), m5 i 34 k = hint (one) * hint (one) * hint (one) * hint (par i 4) * hint (row 5 0 1) := monomial_eq rfl
lemma mono35 (i : ℕ) : ∑ k ∈ range (F + 1), m5 i 35 k = hint (one) * hint (one) * hint (one) * hint (one) * hint (par i 5) := monomial_eq rfl
lemma mono36 (i : ℕ) : ∑ k ∈ range (F + 1), m5 i 36 k = hint (one) * hint (one) * hint (one) * hint (arg 5 0) * hint (row 5 0 1) := monomial_eq rfl
lemma mono37 (i : ℕ) : ∑ k ∈ range (F + 1), m5 i 37 k = hint (one) * hint (one) * hint (one) * hint (arg 5 1) * hint (row 5 0 2) := monomial_eq rfl
lemma mono38 (i : ℕ) : ∑ k ∈ range (F + 1), m5 i 38 k = hint (one) * hint (one) * hint (one) * hint (one) * hint (row 5 0 1) := monomial_eq rfl

-- Left out here: 21 repetitive declarations (mono39, mono40, mono41, …, mono59).
lemma mono60 (i : ℕ) : ∑ k ∈ range (F + 1), m5 i 60 k = hint (one) * hint (one) * hint (one) * hint (par i 5) * hint (lastrow i 12) := monomial_eq rfl
lemma mono61 (i : ℕ) : ∑ k ∈ range (F + 1), m5 i 61 k = hint (one) * hint (one) * hint (par i 6) * hint (par i 7) * hint (lastrow i 13) := monomial_eq rfl
lemma mono62 (i : ℕ) : ∑ k ∈ range (F + 1), m5 i 62 k = hint (one) * hint (one) * hint (par i 6) * hint (par i 8) * hint (lastrow i 12) := monomial_eq rfl
lemma mono63 (i : ℕ) : ∑ k ∈ range (F + 1), m5 i 63 k = hint (one) * hint (one) * hint (one) * hint (par i 6) * hint (lastrow i 13) := monomial_eq rfl
lemma mono64 (i : ℕ) : ∑ k ∈ range (F + 1), m5 i 64 k = hint (one) * hint (one) * hint (par i 5) * hint (par i 7) * hint (lastrow i 13) := monomial_eq rfl
lemma mono65 (i : ℕ) : ∑ k ∈ range (F + 1), m5 i 65 k = hint (one) * hint (one) * hint (par i 5) * hint (par i 8) * hint (lastrow i 12) := monomial_eq rfl
lemma mono66 (i : ℕ) : ∑ k ∈ range (F + 1), m5 i 66 k = hint (one) * hint (one) * hint (one) * hint (par i 5) * hint (lastrow i 13) := monomial_eq rfl
lemma mono67 (i : ℕ) : ∑ k ∈ range (F + 1), m5 i 67 k = hint (one) * hint (one) * hint (par i 6) * hint (par i 7) * hint (lastrow i 12) := monomial_eq rfl
lemma mono68 (i : ℕ) : ∑ k ∈ range (F + 1), m5 i 68 k = hint (one) * hint (one) * hint (par i 6) * hint (par i 8) * hint (lastrow i 13) := monomial_eq rfl
lemma mono69 (i : ℕ) : ∑ k ∈ range (F + 1), m5 i 69 k = hint (one) * hint (one) * hint (one) * hint (par i 6) * hint (lastrow i 12) := monomial_eq rfl

macro "sum_limbs" h:term : tactic =>
  `(tactic| simp only [Finset.sum_add_distrib, ← Finset.mul_sum, $h:term, mono0, mono1, mono2, mono3, mono4, mono5, mono6, mono7, mono8, mono9, mono10, mono11, mono12, mono13, mono14, mono15, mono16, mono17, mono18, mono19, mono20, mono21, mono22, mono23, mono24, mono25, mono26, mono27, mono28, mono29, mono30, mono31, mono32, mono33, mono34, mono35, mono36, mono37, mono38, mono39, mono40, mono41, mono42, mono43, mono44, mono45, mono46, mono47, mono48, mono49, mono50, mono51, mono52, mono53, mono54, mono55, mono56, mono57, mono58, mono59, mono60, mono61, mono62, mono63, mono64, mono65, mono66, mono67, mono68, mono69])

end Engine
end

/-! ## The numerical facts give two solved points -/
noncomputable section
namespace TwoCentre
open Numerics Engine

lemma size_eq (a b : ℝ) : size a b = ‖(⟨a, b⟩ : ℂ)‖ := rfl

lemma size_of {z : ℂ} {a b : ℝ} (h : z.re = a) (k : z.im = b) : ‖z‖ = size a b := h ▸ k ▸ rfl

lemma within {x y a b e f : ℝ} (h : |x - a| ≤ e) (k : |y - b| ≤ f) : ‖(⟨x, y⟩ : ℂ) - ⟨a, b⟩‖ ≤ e + f :=
  (Complex.norm_le_abs_re_add_abs_im _).trans (add_le_add h k)

/-- Compares real or imaginary parts of polynomial expressions. -/
macro "by_parts" : tactic => `(tactic| (
  try simp only [sq, Complex.add_re, Complex.add_im, Complex.sub_re, Complex.sub_im, Complex.mul_re, Complex.mul_im, Complex.ofReal_re,
    Complex.ofReal_im, Complex.one_re, Complex.one_im, Complex.natCast_re, Complex.natCast_im, Complex.div_ofNat_re, Complex.div_ofNat_im,
    Complex.re_ofNat, Complex.im_ofNat, Complex.neg_re, Complex.neg_im, node_re, node_im, Nat.cast_add, Nat.cast_one, Nat.cast_zero, Nat.cast_ofNat,
    Numerics.first, Numerics.last, Numerics.N, Numerics.W]
  try ring1))

section
variable (unit : hint one = 1)
include unit

lemma fromone_eq (h s : ℕ) : fromone h s = hint h + (2 * s - 1) := by
  rw [fromone, Finset.sum_add_distrib, ← Finset.mul_sum, ← hint, ← hint, unit, mul_one]

lemma exp_step {r : ℕ} (hr : ¬r < 4) (n : ℕ) (v : Mat) :
    mmul 2 (base r n) v 0 = (n + 1) * v 0 ∧ (⟨mmul 2 (base r n) v 1, mmul 2 (base r n) v 2⟩ : ℂ) =
      (n + 1) * v 0 + ⟨hint (arg r 0), hint (arg r 1)⟩ * ⟨v 1, v 2⟩ := by
  have e : ∀ h, ∑ k ∈ Finset.range (F + 1), limb h k = hint h := fun _ => rfl
  simp only [rule0_0, rule0_1, rule0_2, rule0_3, rule0_4, rule0_5, rule0_6, rule0_7, rule0_8, rule0_9, rule0_10, rule0_11, rule0_12, rule0_13, rule1_0, rule1_1, rule1_2, rule1_3, rule2_0, rule2_1, rule2_2, rule2_3, rule2_4, base, factor, hr, show ¬r < 2 by omega, exponential, Nat.reduceLT, Nat.reduceEqDiff, Nat.reduceSub, ↓reduceIte,
    ← Finset.mul_sum, e, unit, Finset.sum_const_zero]
  --> ⊢ (↑n + 1) * 1 * v 0 = (↑n + 1) * v 0 ∧ { re := (↑n + 1) * 1 * v 0 + hint (arg r 0) * v 1 - hint (arg r 1) * v 2, im := 0 * v 0 + hint (arg r 0) * v 2 + hint (arg r 1) * v 1 } = …
  exact ⟨by ring, by apply Complex.ext <;> by_parts⟩

lemma angular_step {i : ℕ} (hi : i < 2) (n : ℕ) (v : Mat) :
    mmul 1 (base (2 + i) n) v 0 = (2 * n * (2 * n + 1) + (hint (par i 2) + 1 / 4 + hint (par i 0) ^ 2)) * v 0 -
      hint (par i 0) ^ 2 * (2 * n + 2) * (2 * n + 1) * v 2 ∧ mmul 1 (base (2 + i) n) v 2 = v 0 := by
  simp only [rule0_0, rule0_1, rule0_2, rule0_3, rule0_4, rule0_5, rule0_6, rule0_7, rule0_8, rule0_9, rule0_10, rule0_11, rule0_12, rule0_13, rule1_0, rule1_1, rule1_2, rule1_3, rule2_0, rule2_1, rule2_2, rule2_3, rule2_4, base, factor, show ¬2 + i < 2 by omega, show 2 + i < 4 by omega, Nat.add_sub_cancel_left, angular, Nat.reduceEqDiff, ↓reduceIte]
  --> ⊢ (∑ k ∈ Finset.range (F + 1), (1 * m5 i 8 k + 1 * m5 i 1 k + (4 * ↑n * ↑n + 2 * ↑n + 1 / 4) * m5 i 0 k)) * v 0 + (∑ k ∈ Finset.range (F + 1), (-4 * ↑n * ↑n - 6 * ↑n - 2) * m5 i 8 k) * v 2 = … ∧ (∑ k ∈ Finset.range (F + 1), 1 * m5 i 0 k) * v 0 + (∑ k ∈ Finset.range (F + 1), 0 * m5 i 0 k) * v 2 = v 0
  sum_limbs unit
  --> ⊢ (1 * (1 * 1 * 1 * hint (par i 0) * hint (par i 0)) + 1 * (1 * 1 * 1 * 1 * hint (par i 2)) + (4 * ↑n * ↑n + 2 * ↑n + 1 / 4) * (1 * 1 * 1 * 1 * 1)) * v 0 + (-4 * ↑n * ↑n - 6 * ↑n - 2) * (1 * 1 * 1 * hint (par i 0) * hint (par i 0)) * v 2 = … ∧ 1 * (1 * 1 * 1 * 1 * 1) * v 0 + 0 * (1 * 1 * 1 * 1 * 1) * v 2 = v 0
  constructor <;> ring

def pack (v : Mat) (e : ℕ) : ℂ := ⟨v (2 * e), v (2 * e + 1)⟩

lemma radial_step {i : ℕ} (hi : i < 2) (n : ℕ) {u v : Mat} (h : u = mmul 0 (base i n) v) :
    Column (hint (par i 0)) (hint (par i 1)) (hint (par i 2)) N W (node (hint (par i 3)) (n + 1)) (pack u 0) (pack u 2) (pack u 4) (pack v 0) (pack v 2) (pack v 4) ∧
    Column (hint (par i 0)) (hint (par i 1)) (hint (par i 2)) N W (node (hint (par i 3)) (n + 1)) (pack u 1) (pack u 3) (pack u 5) (pack v 1) (pack v 3) (pack v 5) ∧
    pack u 6 = W * (N + 1 / 2 - node (hint (par i 3)) (n + 1)) * (N + 1 / 2 + hint (par i 1) - node (hint (par i 3)) (n + 1)) * pack v 6 := by
  simp only [Column, pack, Nat.reduceMul, Nat.reduceAdd, h, rule0_0, rule0_1, rule0_2, rule0_3, rule0_4, rule0_5, rule0_6, rule0_7, rule0_8, rule0_9, rule0_10, rule0_11, rule0_12, rule0_13, rule1_0, rule1_1, rule1_2, rule1_3, rule2_0, rule2_1, rule2_2, rule2_3, rule2_4]
  simp only [base, factor, hi, radial, Nat.reduceEqDiff, ↓reduceIte]
  sum_limbs unit
  refine ⟨⟨?_, ?_, ?_⟩, ⟨?_, ?_, ?_⟩, ?_⟩ <;> apply Complex.ext <;> by_parts

end

lemma over_eq {z w : ℂ} {a b c d : ℝ} (ha : z.re = a) (hb : z.im = b) (hc : w.re = c) (hd : w.im = d) :
    (⟨Numerics.over a b c d 0, Numerics.over a b c d 1⟩ : ℂ) = z / w := by
  subst_vars
  --> ⊢ { re := «over» z.re z.im w.re w.im 0, im := «over» z.re z.im w.re w.im 1 } = z / w
  apply Complex.ext <;> simp [Numerics.over, times, Complex.div_re, Complex.div_im, Complex.normSq_apply] <;> ring

theorem solved (H : Facts) {i : ℕ} (hi : i < 2) :
    Solved (hint bound) (100 * (10 ^ 7 * eps)) (hint (par i 0)) (hint (par i 1)) (hint (par i 2)) (hint (par i 3)) := by
  obtain ⟨unit, -, ⟨N0, W0, WN, left, top⟩, ⟨g0, g1, -⟩, box, phase, rad, ang, ex, ⟨π0, π1, π2⟩, low, toom, cuts, runs, -⟩ := H
  --> unit : hint one = 1;  N0 : 1000 ≤ N;  W0 : 1 ≤ W;  WN : W ≤ N;  left : ↑N.factorial ≤ ↑W ^ N
  --> top : ↑N.factorial ^ 2 * Real.exp (Real.pi * ↑N / 2) ≤ ↑N ^ (2 * N);  g0 : 0 < gap
  --> g1 : gap ≤ 1 / 10 ^ 100
  --> box : ∀ i < 2, |hint (par i 0) - 1.86854| ≤ 1e-5 ∧ |hint (par i 1) - 1.44482| ≤ 1e-5 ∧ |hint (par i 2) + 2.38032| ≤ 1e-5 ∧ |hint (par i 3) - 1.07086| ≤ 1e-5 ∧ |floquet i 0| ≤ eps ∧ |parabola i 0| ≤ eps
  --> phase : ∀ i < 2, |modulus i 0| ≤ eps * ↑W ^ 2 ∧ |phaseim i 0| < eps * |phasere i 0| ∧ size (moved1re i 0) (moved1im i 0) ^ 2 ≤ eps ∧ size (moved2re i 0) (moved2im i 0) ^ 2 ≤ eps ∧ size (miss1re i 0) (miss1im i 0) ≤ eps * size (hint (par i 5)) (hint (par i 6)) ∧ size (miss2re i 0) (miss2im i 0) ≤ eps * size (hint (par i 7)) (hint (par i 8)) ∧ 2 ≤ size (hint (par i 7)) (hint (par i 8))
  --> ang : ∀ i < 2, 2 ≤ terms (2 + i) ∧ 0 < last (2 + i) 0 ∧ last (2 + i) 2 = 0 ∧ 4 ^ terms (2 + i) * last (2 + i) 0 ≤ eps ∧ |first (2 + i) 0| + err (2 + i) 0 0 ≤ eps ∧ 0.5 ≤ first (2 + i) 2 - err (2 + i) 0 2
  --> ex : ∀ r < 7, r < 4 ∨ size (last r 1) (last r 2) = 0 ∧ err r 0 0 + |fromone (row r 0 0) 0| ≤ eps ∧ slack r 1 ≤ eps * size (first r 1) (first r 2) ∧ 0 ≤ hint (arg r 0) ∧ 2 * size (hint (arg r 0)) (hint (arg r 1)) ≤ ↑(terms r) ∧ size (hint (arg r 0)) (hint (arg r 1)) ^ terms r / ↑(terms r).factorial * 2 ≤ eps
  --> π0 : hint (arg 4 0) = 0;  π1 : |hint (arg 4 1) - Real.pi| ≤ 1
  --> π2 : size (fromone (row 4 0 1) 1) (first 4 2) ≤ eps
  --> low : ∀ i < 2, |legendre i 10 0| + |legendre i 10 1| ≤ 1e-3 ∧ 1 ≤ |hint (par i 3) + ∑ n ∈ Finset.range 10, 2 * times (↑(n + 1)) (hint (par i 3)) (legendre i (n + 1) 0) (legendre i (n + 1) 1) 1|
  --> toom : ∀ b < 2 * T, ∀ e < P, ∑ p ∈ Finset.range P, IN b p * point p ^ e = if b = e then TOOM else 0
  --> cuts : ∀ r < 7, stages r ≤ 16 ∧ cut r 0 = 0 ∧ ∀ s < stages r, cut r s ≤ cut r (s + 1) ∧ cut r (s + 1) ≤ cut r s + 256
  --> runs : ∀ r < 7, run r = 1
  have ε0 : 0 ≤ eps := by unfold eps; /-> ⊢ 0 ≤ 10 ^ 30 * gap ^ 2 -/ positivity
  have ε1 : eps ≤ 1 / 10 ^ 60 := by unfold eps; grw [g1]; /-> ⊢ 10 ^ 30 * (1 / 10 ^ 100) ^ 2 ≤ 1 / 10 ^ 60 -/ norm_num
  have C := fun r hr => computed toom (runs r hr) (cuts r hr)
  --> C : ∀ r < 7, Computed r
  obtain ⟨b1, b2, b3, b4, fl, par⟩ := box i hi
  --> b1 : |hint (Numerics.par i 0) - 1.86854| ≤ 1e-5;  b2 : |hint (Numerics.par i 1) - 1.44482| ≤ 1e-5
  --> b3 : |hint (Numerics.par i 2) + 2.38032| ≤ 1e-5;  b4 : |hint (Numerics.par i 3) - 1.07086| ≤ 1e-5
  --> fl : |floquet i 0| ≤ eps;  par : |parabola i 0| ≤ eps
  have B := Box.mk b1 b2 b3 b4
  --> B : Box (hint (Numerics.par i 0)) (hint (Numerics.par i 1)) (hint (Numerics.par i 2)) (hint (Numerics.par i 3))
  have E : ∀ r < 7, ¬r < 4 → Near (6 * eps) ⟨«first» r 1, «first» r 2⟩ (Complex.exp ⟨hint (arg r 0), hint (arg r 1)⟩) := fun r h7 h4 => by
    --> r : ℕ;  h7 : r < 7;  h4 : ¬r < 4
    --> ⊢ Near (6 * eps) { re := first r 1, im := first r 2 } (Complex.exp { re := hint (arg r 0), im := hint (arg r 1) })
    obtain ⟨e1, e2, e3, e4, e5, e6⟩ := (ex r h7).resolve_left h4
    --> e1 : size (last r 1) (last r 2) = 0;  e2 : err r 0 0 + |fromone (row r 0 0) 0| ≤ eps
    --> e3 : slack r 1 ≤ eps * size (first r 1) (first r 2);  e4 : 0 ≤ hint (arg r 0)
    --> e5 : 2 * size (hint (arg r 0)) (hint (arg r 1)) ≤ ↑(terms r)
    --> e6 : size (hint (arg r 0)) (hint (arg r 1)) ^ terms r / ↑(terms r).factorial * 2 ≤ eps
    obtain ⟨v, v1, v2, v3⟩ := C r h7
    --> v : ℕ → Mat;  v1 : v (terms r) = last r
    --> v2 : ∀ n < terms r, v n = mmul (kind r) (base r n) (v (n + 1))
    --> v3 : ∀ c < entries (kind r), |v 0 c - first r c| ≤ err r 0 c
    rw [show kind r = 2 by unfold kind; omega] at v2 v3
    --> v2 : ∀ n < terms r, v n = mmul 2 (base r n) (v (n + 1))
    --> v3 : ∀ c < entries 2, |v 0 c - first r c| ≤ err r 0 c
    refine near_of_series (N := terms r) (Q := fun n => v n 0) (S := fun n => ⟨v n 1, v n 2⟩) ε0 (by linarith only [ε1]) (fun n hn => ?_)
      (by rw [v1]; exact norm_eq_zero.1 e1) ?_ ((within (v3 1 (by decide)) (v3 2 (by decide))).trans e3) e4 e5 e6
    --> n : ℕ;  hn : n < terms r
    --> ⊢ ↑(v n 0) = (↑n + 1) * ↑(v (n + 1) 0) ∧ { re := v n 1, im := v n 2 } = (↑n + 1) * ↑(v (n + 1) 0) + … * { re := v (n + 1) 1, im := v (n + 1) 2 }
    · rw [v2 n hn, (exp_step unit h4 n _).1]
      --> ⊢ ↑((↑n + 1) * v (n + 1) 0) = (↑n + 1) * ↑(v (n + 1) 0) ∧ { re := mmul 2 (base r n) (v (n + 1)) 1, im := mmul 2 (base r n) (v (n + 1)) 2 } = …
      exact ⟨by push_cast; rfl, (exp_step unit h4 n _).2⟩
    --> ⊢ ‖↑(v 0 0) - 1‖ ≤ eps
    · rw [fromone_eq unit, Nat.cast_zero, mul_zero, zero_sub, ← sub_eq_add_neg] at e2
      --> e2 : err r 0 0 + |hint (row r 0 0) - 1| ≤ eps
      exact_mod_cast (abs_sub_le _ _ _).trans ((add_le_add (v3 0 (by decide)) le_rfl).trans e2)
  refine ⟨B, ?_, ?_, le_of_eq_of_le (congrArg _ (by unfold parabola; sum_limbs unit; ring)) (par.trans (by linarith only [ε0]))⟩
  --> ⊢ ∃ X u u', RadSol (hint (Numerics.par i 0) * hint (Numerics.par i 1)) (hint (Numerics.par i 0) ^ 2) (hint (Numerics.par i 2) + 1 / 4 + hint (Numerics.par i 0) ^ 2) (100 * (10 ^ 7 * eps)) X u u'
  · obtain ⟨v, v1, v2, v3⟩ := C i (by omega)
    --> v : ℕ → Mat;  v1 : v (terms i) = last i
    --> v2 : ∀ n < terms i, v n = mmul (kind i) (base i n) (v (n + 1))
    --> v3 : ∀ c < entries (kind i), |v 0 c - first i c| ≤ err i 0 c
    obtain ⟨eN, l2, l4, l5, l0, l03, l13, l6, f0, f1, f2, f3, f4, f5, f6, small, r1, r2⟩ := rad i hi
    --> eN : terms i = N;  l2 : size (last i 4) (last i 5) = 0;  l4 : size (last i 8) (last i 9) = 0
    --> l5 : size (last i 10) (last i 11) = 0;  l0 : 0 < size (last i 0) (last i 1)
    --> l03 : size (last i 0) (last i 1) ≤ size (last i 6) (last i 7)
    --> l13 : size (last i 2) (last i 3) ≤ size (last i 6) (last i 7)
    --> l6 : 2 * ↑N ^ 20 * size (last i 0) (last i 1) ≤ eps * size (last i 12) (last i 13)
    --> f0 : slack i 0 + size (fromone (row i 0 0) 0) (first i 1) ≤ eps
    --> f1 : slack i 2 + size (first i 2) (first i 3) ≤ eps;  f2 : slack i 4 ≤ eps
    --> f3 : slack i 6 + size (first i 6) (first i 7) ≤ eps
    --> f4 : slack i 8 ≤ eps * size (first i 8) (first i 9)
    --> f5 : slack i 10 + size (first i 10) (first i 11) ≤ eps * size (first i 8) (first i 9)
    --> f6 : slack i 12 ≤ eps * size (first i 8) (first i 9);  small : size (first i 4) (first i 5) ≤ 1
    --> r1 : row i 0 12 = row i 0 8;  r2 : row i 0 13 = row i 0 9
    rw [show kind i = 0 by unfold kind; omega] at v2 v3
    --> v2 : ∀ n < terms i, v n = mmul 0 (base i n) (v (n + 1))
    --> v3 : ∀ c < entries 0, |v 0 c - first i c| ≤ err i 0 c
    rw [eN] at v1 v2
    --> v1 : v N = last i;  v2 : ∀ n < N, v n = mmul 0 (base i n) (v (n + 1))
    have w : ∀ e < 7, ‖pack (v 0) e - pack («first» i) e‖ ≤ slack i (2 * e) := fun e he =>
      within (v3 _ (show _ < 14 by omega)) (v3 _ (show _ < 14 by omega))
    have w0 := fun e he => (norm_le_norm_sub_add _ _).trans (add_le_add (w e he) le_rfl)
    --> w0 : ∀ e < 7, ‖pack (v 0) e‖ ≤ slack i (2 * e) + ‖pack (first i) e‖
    have same : pack («first» i) 6 = pack («first» i) 4 := congrArg₂ (fun a b => (⟨hint a, hint b⟩ : ℂ)) r1 r2
    rw [← size_of (z := pack («first» i) 0 - 1) (by rw [fromone_eq unit, pack]; by_parts) (by rw [pack]; by_parts)] at f0
    --> f0 : slack i 0 + ‖pack (first i) 0 - 1‖ ≤ eps
    have P : RadialProduct _ _ _ _ eps N W (fun n => pack (v n)) (pack («first» i) 4) (pack («first» i) 2) :=
      ⟨fun n hn => radial_step unit hi n (v2 n hn),
        by rw [v1]; /-> ⊢ pack (last i) 2 = 0 ∧ pack (last i) 4 = 0 ∧ pack (last i) 5 = 0 ∧ pack (last i) 0 ≠ 0 ∧ ‖pack (last i) 0‖ ≤ ‖pack (last i) 3‖ ∧ ‖pack (last i) 1‖ ≤ ‖pack (last i) 3‖ ∧ 2 * ↑N ^ 20 * ‖pack (last i) 0‖ ≤ eps * ‖pack (last i) 6‖ -/ exact ⟨norm_eq_zero.1 l2, norm_eq_zero.1 l4, norm_eq_zero.1 l5, norm_pos_iff.1 l0, l03, l13, l6⟩,
        ⟨(norm_sub_le_norm_sub_add_norm_sub _ _ _).trans ((add_le_add (w 0 (by omega)) le_rfl).trans f0), (w0 1 (by omega)).trans f1,
          (w 2 (by omega)).trans f2, (w0 3 (by omega)).trans f3, (w 4 (by omega)).trans f4, (w0 5 (by omega)).trans f5,
          (same ▸ w 6 (by omega)).trans f6⟩, small⟩
    --> P : RadialProduct (hint (Numerics.par i 0)) (hint (Numerics.par i 1)) (hint (Numerics.par i 2)) (hint (Numerics.par i 3)) eps N W (fun n => pack (v n)) (pack (first i) 4) (pack (first i) 2)
    obtain ⟨p1, p2, p3, p4, p5, p6, p7⟩ := phase i hi
    --> p1 : |modulus i 0| ≤ eps * ↑W ^ 2;  p2 : |phaseim i 0| < eps * |phasere i 0|
    --> p3 : size (moved1re i 0) (moved1im i 0) ^ 2 ≤ eps;  p4 : size (moved2re i 0) (moved2im i 0) ^ 2 ≤ eps
    --> p5 : size (miss1re i 0) (miss1im i 0) ≤ eps * size (hint (Numerics.par i 5)) (hint (Numerics.par i 6))
    --> p6 : size (miss2re i 0) (miss2im i 0) ≤ eps * size (hint (Numerics.par i 7)) (hint (Numerics.par i 8))
    --> p7 : 2 ≤ size (hint (Numerics.par i 7)) (hint (Numerics.par i 8))
    refine P.solution B ⟨N0, W0, WN, left, top⟩ ε0 ε1 ?_ (le_of_eq_of_le (congrArg _ (by unfold floquet pack; sum_limbs unit; by_parts)) fl)
      (h := fun n => ⟨legendre i n 0, legendre i n 1⟩) ?_ ?_ (fun n => ?_) ((Complex.norm_le_abs_re_add_abs_im _).trans (low i hi).1)
      ((low i hi).2.trans_eq (congrArg _ ?_))
    --> ⊢ ∃ r, r ≠ 0 ∧ Near (1000 * eps) (pack (v N) 6 * turn (hint (Numerics.par i 0)) (hint (Numerics.par i 1)) (hint (Numerics.par i 3)) W) ↑r
    · rw [v1]
      --> ⊢ ∃ r, r ≠ 0 ∧ Near (1000 * eps) (pack (last i) 6 * …) ↑r
      refine phase_real (ℓ := hint (Numerics.par i 4)) (E₁ := ⟨hint (Numerics.par i 5), hint (Numerics.par i 6)⟩)
        (E₂ := ⟨hint (Numerics.par i 7), hint (Numerics.par i 8)⟩) B W0 ε0 (by linarith only [ε1]) (π0 ▸ E 4 (by omega) (by omega))
        ((size_of ?_ ?_).trans_le π2) π1
        ((E 5 (by omega) (by omega)).moved (by linarith only [ε1]) ((congrArg (· ^ 2) (size_of ?_ ?_)).trans_le p3) ((size_of ?_ ?_).trans_le p5))
        (le_of_eq_of_le (congrArg _ ?_) p1)
        ((E 6 (by omega) (by omega)).moved (by linarith only [ε1]) ((congrArg (· ^ 2) (size_of ?_ ?_)).trans_le p4) ((size_of ?_ ?_).trans_le p6)) p7
        (lt_of_eq_of_lt (congrArg _ ?_) (p2.trans_eq (congrArg (eps * |·|) ?_)))
      --> ⊢ ({ re := first 4 1, im := first 4 2 } - -1).re = fromone (row 4 0 1) 1
      all_goals
        try simp only [fromone_eq unit, moved1re, moved1im, moved2re, moved2im, miss1re, miss1im, miss2re, miss2im, modulus, phasere, phaseim,
          pack, Complex.sq_norm, Complex.normSq_mk]
        try sum_limbs unit
        by_parts
    --> ⊢ { re := legendre i 0 0, im := legendre i 0 1 } = 1
    · rw [legendre, legendre.eq_1 i 0 1]; rfl
    --> ⊢ { re := legendre i 1 0, im := legendre i 1 1 } = ↑(hint (Numerics.par i 0)) * (node (hint (Numerics.par i 3)) 0 + 1 / 2 - ↑(hint (Numerics.par i 1))) * pack (first i) 2 / (node (hint (Numerics.par i 3)) 0 + 1 / 2)
    · rw [legendre, legendre.eq_1 i 1 1]
      simp only [Nat.reduceEqDiff, ↓reduceIte, ratio, times, pack]
      apply over_eq <;> by_parts
    --> n : ℕ  ⊢ (long)
    · rw [legendre, legendre.eq_1 i (n + 2) 1]
      simp only [show n + 2 ≠ 0 by omega, show n + 2 ≠ 1 by omega, Nat.reduceEqDiff, ↓reduceIte, advance, times, Nat.add_sub_cancel, show n + 2 - 1 = n + 1 from rfl]
      apply over_eq <;> by_parts
    --> ⊢ hint (Numerics.par i 3) + ∑ n ∈ Finset.range 10, 2 * times (↑(n + 1)) (hint (Numerics.par i 3)) (legendre i (n + 1) 0) (legendre i (n + 1) 1) 1 = (node (hint (Numerics.par i 3)) 0 * { re := legendre i 0 0, im := legendre i 0 1 } + ∑ n ∈ Finset.range 10, 2 * node (hint (Numerics.par i 3)) (n + 1) * { re := legendre i (n + 1) 0, im := legendre i (n + 1) 1 }).im
    · rw [Complex.add_im, Complex.im_sum, legendre, legendre.eq_1 i 0 1]
      simp only [Nat.reduceEqDiff, ↓reduceIte, times]
      --> ⊢ hint (Numerics.par i 3) + ∑ x ∈ Finset.range 10, 2 * (↑(x + 1) * legendre i (x + 1) 1 + hint (Numerics.par i 3) * legendre i (x + 1) 0) = (node (hint (Numerics.par i 3)) 0 * { re := 1, im := 0 }).im + ∑ i_1 ∈ Finset.range 10, (2 * node (hint (Numerics.par i 3)) (i_1 + 1) * { re := legendre i (i_1 + 1) 0, im := legendre i (i_1 + 1) 1 }).im
      exact congrArg₂ _ (by by_parts) (Finset.sum_congr rfl fun n _ => by by_parts)
  --> ⊢ ∃ Y w w', AngSol (hint (Numerics.par i 0) ^ 2) (hint (Numerics.par i 2) + 1 / 4 + hint (Numerics.par i 0) ^ 2) (100 * (10 ^ 7 * eps)) Y w w'
  · obtain ⟨v, v1, v2, v3⟩ := C (2 + i) (by omega)
    --> v : ℕ → Mat;  v1 : v (terms (2 + i)) = last (2 + i)
    --> v2 : ∀ n < terms (2 + i), v n = mmul (kind (2 + i)) (base (2 + i) n) (v (n + 1))
    --> v3 : ∀ c < entries (kind (2 + i)), |v 0 c - first (2 + i) c| ≤ err (2 + i) 0 c
    obtain ⟨a1, a2, a3, a4, a5, a6⟩ := ang i hi
    --> a1 : 2 ≤ terms (2 + i);  a2 : 0 < last (2 + i) 0;  a3 : last (2 + i) 2 = 0
    --> a4 : 4 ^ terms (2 + i) * last (2 + i) 0 ≤ eps;  a5 : |first (2 + i) 0| + err (2 + i) 0 0 ≤ eps
    --> a6 : 0.5 ≤ first (2 + i) 2 - err (2 + i) 0 2
    rw [show kind (2 + i) = 1 by unfold kind; omega] at v2 v3
    --> v2 : ∀ n < terms (2 + i), v n = mmul 1 (base (2 + i) n) (v (n + 1))
    --> v3 : ∀ c < entries 1, |v 0 c - first (2 + i) c| ≤ err (2 + i) 0 c
    rw [← v1] at a2 a3 a4
    --> a2 : 0 < v (terms (2 + i)) 0;  a3 : v (terms (2 + i)) 2 = 0
    --> a4 : 4 ^ terms (2 + i) * v (terms (2 + i)) 0 ≤ eps
    exact angular_solution (a := (v · 0)) (b := (v · 2)) B ε1 a1 (fun n hn => by rw [v2 n hn]; exact angular_step unit hi n _) a2 a3 a4
      (by linarith only [a5, v3 0 (by decide), abs_sub_abs_le_abs_sub (v 0 0) («first» (2 + i) 0)]) (by linarith only [a6, (abs_le.1 (v3 2 (by decide))).1])

theorem enclosure (H : Facts) {lo hi : ℝ} (h : lo + 10 ^ 86 * gap ^ 2 ≤ hint bound ∧ hint bound + 10 ^ 86 * gap ^ 2 ≤ hi) : Claim lo ∧ ¬Claim hi := by
  have S := solved H zero_lt_two; have S' := solved H one_lt_two
  --> S : Solved (hint bound) (100 * (10 ^ 7 * eps)) (hint (par 0 0)) (hint (par 0 1)) (hint (par 0 2)) (hint (par 0 3))
  --> S' : Solved (hint bound) (100 * (10 ^ 7 * eps)) (hint (par 1 0)) (hint (par 1 1)) (hint (par 1 2)) (hint (par 1 3))
  obtain ⟨unit, -, -, ⟨g0, g1, d0, d1, slope, hb⟩, -⟩ := H
  --> unit : hint one = 1;  g0 : 0 < gap;  g1 : gap ≤ 1 / 10 ^ 100;  d0 : gap / 2 ≤ stepR 1 0
  --> d1 : stepR 1 0 ≤ 2 * gap;  slope : |stepA 1 0 / stepR 1 0 - 0.8854| ≤ 1e-4
  --> hb : |hint bound - 0.80862| ≤ 1e-5
  have eR : stepR 1 0 = hint (par 1 0) * hint (par 1 1) - hint (par 0 0) * hint (par 0 1) := by unfold stepR; sum_limbs unit; /-> ⊢ 1 * (1 * 1 * 1 * hint (par 1 0) * hint (par 1 1)) + -1 * (1 * 1 * 1 * hint (par 0 0) * hint (par 0 1)) = … -/ ring
  have eA : stepA 1 0 = hint (par 1 2) + hint (par 1 0) ^ 2 - hint (par 0 2) - hint (par 0 0) ^ 2 := by unfold stepA; sum_limbs unit; /-> ⊢ 1 * (1 * 1 * 1 * hint (par 1 0) * hint (par 1 0)) + 1 * (1 * 1 * 1 * 1 * hint (par 1 2)) + -1 * (1 * 1 * 1 * hint (par 0 0) * hint (par 0 0)) + -1 * (1 * 1 * 1 * 1 * hint (par 0 2)) = … -/ ring
  rw [eR] at d0 d1 slope; rw [eA] at slope; rw [eps] at S S'
  --> S : Solved (hint bound) (100 * (10 ^ 7 * (10 ^ 30 * gap ^ 2))) (hint (par 0 0)) (hint (par 0 1)) (hint (par 0 2)) (hint (par 0 3))
  --> S' : Solved (hint bound) (100 * (10 ^ 7 * (10 ^ 30 * gap ^ 2))) (hint (par 1 0)) (hint (par 1 1)) (hint (par 1 2)) (hint (par 1 3))
  --> d0 : gap / 2 ≤ hint (par 1 0) * hint (par 1 1) - hint (par 0 0) * hint (par 0 1)
  --> d1 : hint (par 1 0) * hint (par 1 1) - hint (par 0 0) * hint (par 0 1) ≤ 2 * gap
  --> slope : |(hint (par 1 2) + hint (par 1 0) ^ 2 - hint (par 0 2) - hint (par 0 0) ^ 2) / (hint (par 1 0) * hint (par 1 1) - hint (par 0 0) * hint (par 0 1)) - 0.8854| ≤ 1e-4
  generalize gap = g at *
  --> g : ℝ;  h : lo + 10 ^ 86 * g ^ 2 ≤ hint bound ∧ hint bound + 10 ^ 86 * g ^ 2 ≤ hi
  --> S : Solved (hint bound) (100 * (10 ^ 7 * (10 ^ 30 * g ^ 2))) (hint (par 0 0)) (hint (par 0 1)) (hint (par 0 2)) (hint (par 0 3))
  --> S' : Solved (hint bound) (100 * (10 ^ 7 * (10 ^ 30 * g ^ 2))) (hint (par 1 0)) (hint (par 1 1)) (hint (par 1 2)) (hint (par 1 3))
  --> g0 : 0 < g;  g1 : g ≤ 1 / 10 ^ 100
  --> d0 : g / 2 ≤ hint (par 1 0) * hint (par 1 1) - hint (par 0 0) * hint (par 0 1)
  --> d1 : hint (par 1 0) * hint (par 1 1) - hint (par 0 0) * hint (par 0 1) ≤ 2 * g
  exact bracket (η := 10 ^ 40 * g) S S' hb (by positivity) (by linarith only [d0, g0]) (by linarith only [d1, g0]) (by nlinarith only [d0, g0])
    (by linarith only [g1]) slope (by linarith only [h.1]) (by linarith only [h.2])

def literalNat (k : ℕ) : ℕ :=
  if k = 0 then 7107612066442872869857029554302796513994871404499431446624683149660734962090964907452440350401… (a table of numbers)

def numerator (B n : ℕ) : ℕ := Nat.rec 0 (fun k r => r * B + literalNat k) n

lemma bound_eq (H : Facts) {a w : ℕ} (ha : a = 4800) (hw : BIG = 2 ^ w) : hint bound = (numerator (2 ^ w) (K + 1) : ℝ) / (2 ^ a * (2 ^ w) ^ K : ℕ) := by
  have lit : ∀ k < K + 1, coarse bound k * (2 ^ a * (2 ^ w) ^ k) = literalNat k := fun k hk => by
    --> k : ℕ;  hk : k < K + 1  ⊢ coarse bound k * (2 ^ a * (2 ^ w) ^ k) = ↑(literalNat k)
    rw [ha, ← hw, H.2.1 k hk]; /-> ⊢ literal k = ↑(literalNat k) -/ simp only [literal, literalNat, Nat.cast_ite, Nat.cast_ofNat, Nat.cast_zero]
  clear ha hw H
  have key : ∀ n ≤ K, (∑ k ∈ Finset.range (n + 1), coarse bound k) * (2 ^ a * (2 ^ w) ^ n) = numerator (2 ^ w) (n + 1) := fun n hn => by
    --> n : ℕ;  hn : n ≤ K
    --> ⊢ (∑ k ∈ Finset.range (n + 1), coarse bound k) * (2 ^ a * (2 ^ w) ^ n) = ↑(numerator (2 ^ w) (n + 1))
    induction n with
    --> hn : 0 ≤ K
    --> ⊢ (∑ k ∈ Finset.range (0 + 1), coarse bound k) * (2 ^ a * (2 ^ w) ^ 0) = ↑(numerator (2 ^ w) (0 + 1))
    | zero => rw [Finset.sum_range_one, lit 0 (by omega)]; /-> ⊢ ↑(literalNat 0) = ↑(numerator (2 ^ w) (0 + 1)) -/ exact congrArg _ (show _ = 0 * _ + literalNat 0 by rw [zero_mul, zero_add])
    | succ n ih =>
      --> ih : n ≤ K → (∑ k ∈ Finset.range (n + 1), coarse bound k) * (2 ^ a * (2 ^ w) ^ n) = ↑(numerator (2 ^ w) (n + 1))
      --> hn : n + 1 ≤ K
      --> ⊢ (∑ k ∈ Finset.range (n + 1 + 1), coarse bound k) * (2 ^ a * (2 ^ w) ^ (n + 1)) = ↑(numerator (2 ^ w) (n + 1 + 1))
      rw [show numerator (2 ^ w) (n + 1 + 1) = numerator (2 ^ w) (n + 1) * 2 ^ w + literalNat (n + 1) from rfl]
      --> ⊢ … = ↑(numerator (2 ^ w) (n + 1) * 2 ^ w + literalNat (n + 1))
      push_cast; rw [← ih (by omega), ← lit _ (by omega), Finset.sum_range_succ]; /-> ⊢ (∑ x ∈ Finset.range (n + 1), coarse bound x + coarse bound (n + 1)) * (2 ^ a * (2 ^ w) ^ (n + 1)) = (∑ k ∈ Finset.range (n + 1), coarse bound k) * (2 ^ a * (2 ^ w) ^ n) * 2 ^ w + coarse bound (n + 1) * (2 ^ a * (2 ^ w) ^ (n + 1)) -/ ring
  rw [eq_div_iff (by positivity), ← key K le_rfl, hint, ← sum_coarse]; push_cast; /-> ⊢ (∑ k ∈ Finset.range (K + 1), ∑ t ∈ Finset.range 3, limb bound (3 * k + t)) * (2 ^ a * (2 ^ w) ^ K) = (∑ k ∈ Finset.range (K + 1), coarse bound k) * (2 ^ a * (2 ^ w) ^ K) -/ rfl

theorem decimal_enclosure (H : Facts) {lo hi d : ℕ} (a w g : ℕ) (ha : a = 4800) (hw : BIG = 2 ^ w) (hg : gap = 1 / 2 ^ g)
    (h : (lo * (2 ^ g) ^ 2 + 10 ^ d * 10 ^ 86) * (2 ^ a * (2 ^ w) ^ K) ≤ numerator (2 ^ w) (K + 1) * (10 ^ d * (2 ^ g) ^ 2) ∧
      (numerator (2 ^ w) (K + 1) * (2 ^ g) ^ 2 + 2 ^ a * (2 ^ w) ^ K * 10 ^ 86) * 10 ^ d ≤ hi * (2 ^ a * (2 ^ w) ^ K * (2 ^ g) ^ 2)) :
    Claim (OfScientific.ofScientific lo true d) ∧ ¬Claim (OfScientific.ofScientific hi true d) := by
  have sci : ∀ m, (OfScientific.ofScientific m true d : ℝ) = m / 10 ^ d := fun m => by
    --> m : ℕ  ⊢ OfScientific.ofScientific m true d = ↑m / 10 ^ d
    rw [← Rat.cast_ofScientific, ← Rat.ofScientific_eq_ofScientific, Rat.ofScientific_true_def, Rat.mkRat_eq_div]; push_cast; /-> ⊢ ↑(OfNat.ofNat m) / 10 ^ OfNat.ofNat d = ↑m / 10 ^ d -/ rfl
  refine enclosure H ?_
  --> ⊢ OfScientific.ofScientific lo true d + 10 ^ 86 * gap ^ 2 ≤ hint bound ∧ hint bound + 10 ^ 86 * gap ^ 2 ≤ OfScientific.ofScientific hi true d
  rw [sci, sci, bound_eq H ha hw, hg, one_div_pow, mul_one_div]
  --> ⊢ ↑lo / 10 ^ d + 10 ^ 86 / (2 ^ g) ^ 2 ≤ ↑(numerator (2 ^ w) (K + 1)) / ↑(2 ^ a * (2 ^ w) ^ K) ∧ ↑(numerator (2 ^ w) (K + 1)) / ↑(2 ^ a * (2 ^ w) ^ K) + 10 ^ 86 / (2 ^ g) ^ 2 ≤ ↑hi / 10 ^ d
  clear ha hw hg H sci
  generalize numerator _ _ = B at h ⊢; generalize K = k at h ⊢
  --> B k : ℕ
  --> h : … * (2 ^ a * (2 ^ w) ^ k) ≤ B * (10 ^ d * (2 ^ g) ^ 2) ∧ (B * (2 ^ g) ^ 2 + 2 ^ a * (2 ^ w) ^ k * 10 ^ 86) * 10 ^ d ≤ hi * (2 ^ a * (2 ^ w) ^ k * (2 ^ g) ^ 2)
  --> ⊢ … ≤ ↑B / ↑(2 ^ a * (2 ^ w) ^ k) ∧ ↑B / ↑(2 ^ a * (2 ^ w) ^ k) + 10 ^ 86 / (2 ^ g) ^ 2 ≤ ↑hi / 10 ^ d
  rw [div_add_div _ _ (by positivity) (by positivity), div_add_div _ _ (by positivity) (by positivity),
    div_le_div_iff₀ (by positivity) (by positivity), div_le_div_iff₀ (by positivity) (by positivity)]
  --> ⊢ (↑lo * (2 ^ g) ^ 2 + 10 ^ d * 10 ^ 86) * ↑(2 ^ a * (2 ^ w) ^ k) ≤ ↑B * (10 ^ d * (2 ^ g) ^ 2) ∧ (↑B * (2 ^ g) ^ 2 + ↑(2 ^ a * (2 ^ w) ^ k) * 10 ^ 86) * 10 ^ d ≤ ↑hi * (↑(2 ^ a * (2 ^ w) ^ k) * (2 ^ g) ^ 2)
  exact_mod_cast h

end TwoCentre
end

theorem main : Facts → Claim (0.808620093320088452556021…(168171 characters)) ∧ ¬Claim (0.808620093320088452556021…(168171 characters)) :=
  fun H => TwoCentre.decimal_enclosure H 4800 7200 279465 rfl Numerics.BIG.eq_1 Numerics.gap.eq_1 (by decide +kernel)
```
